# LiHe₃²⁺: spin gap: bounds proved in Lean

## Problem

I want rigorous lower and upper bounds on a spin gap, in hartree, of LiHe₃²⁺ in a three-dimensional arrangement. It is the lowest energy among states with total spin 3/2, minus the lowest among states with total spin 1/2. The Hamiltonian is the nonrelativistic Coulomb one, with fixed point nuclei, and the energy includes their repulsion. The Lean file below gives their positions in bohr.

## Result

The exact value is between 0.4556568 and 0.9362608. The bounds differ by 51% of the upper one.

## The claim in Lean 4

```lean
import Mathlib

open MeasureTheory

abbrev Space := EuclideanSpace ℝ (Fin 3)

/-- `N` quantum particles: their masses, their potential energy, and a condition on their wave function. -/
structure Particles (N : ℕ) where
  mass : Fin N → ℝ
  potential : (Fin N → Space) → ℝ
  Allowed : ((Fin N → Space) → ℝ) → Prop

def Particles.IsState {N : ℕ} (S : Particles N) (ψ : (Fin N → Space) → ℝ) : Prop :=
  ContDiff ℝ (⊤ : ℕ∞) ψ ∧ HasCompactSupport ψ ∧ S.Allowed ψ ∧ ∫ x, ψ x ^ 2 = 1

noncomputable def kinetic {N : ℕ} (mass : Fin N → ℝ) (ψ : (Fin N → Space) → ℝ)
    (x : Fin N → Space) : ℝ :=
  ∑ i, ∑ k, fderiv ℝ ψ x (Pi.single i (EuclideanSpace.single k 1)) ^ 2 / (2 * mass i)

noncomputable def Particles.energy {N : ℕ} (S : Particles N) (ψ : (Fin N → Space) → ℝ) : ℝ :=
  ∫ x, (kinetic S.mass ψ x + S.potential x * ψ x ^ 2)

noncomputable def Particles.groundEnergy {N : ℕ} (S : Particles N) : ℝ :=
  sInf (S.energy '' {ψ | S.IsState ψ})

/-- The Pauli principle for electrons, of which the first `up` have spin up and the rest spin down. -/
def Pauli {N : ℕ} (up : ℕ) (ψ : (Fin N → Space) → ℝ) : Prop :=
  ∀ i j : Fin N, i ≠ j → (i.val < up ↔ j.val < up) → ∀ x, ψ (x ∘ Equiv.swap i j) = -ψ x

/-- The Coulomb energy of electrons at `x`, among nuclei given as (charge, position). -/
noncomputable def coulomb {N : ℕ} (nuclei : List (ℝ × Space)) (x : Fin N → Space) : ℝ :=
  ∑ i, ((∑ j ∈ Finset.Iio i, 1 / ‖x i - x j‖) - (nuclei.map fun n => n.1 / ‖x i - n.2‖).sum)

/-- The Coulomb repulsion of the nuclei, with each pair counted once. -/
noncomputable def nuclearRepulsion : List (ℝ × Space) → ℝ
  | [] => 0
  | n :: rest => (rest.map fun m => n.1 * m.1 / ‖n.2 - m.2‖).sum + nuclearRepulsion rest

/-- `N` electrons, `up` of them with spin up, among fixed nuclei. -/
noncomputable def molecule (N up : ℕ) (nuclei : List (ℝ × Space)) : Particles N where
  mass _ := 1
  potential x := coulomb nuclei x + nuclearRepulsion nuclei
  Allowed := Pauli up

/-- The same particles, with a further condition on their wave function. -/
def Particles.restrict {N : ℕ} (S : Particles N) (P : ((Fin N → Space) → ℝ) → Prop) : Particles N :=
  { S with Allowed := fun ψ => S.Allowed ψ ∧ P ψ }

/-- The same particles, with `V` added to their potential energy. -/
def Particles.perturb {N : ℕ} (S : Particles N) (V : (Fin N → Space) → ℝ) : Particles N :=
  { S with potential := fun x => S.potential x + V x }

/-- The energy levels, by the min-max principle. They are counted from 0, with multiplicity. -/
noncomputable def Particles.level {N : ℕ} (S : Particles N) (k : ℕ) : ℝ :=
  sInf {E | ∃ ψ : Fin (k + 1) → (Fin N → Space) → ℝ, ∀ c : Fin (k + 1) → ℝ, ∑ a, c a ^ 2 = 1 →
    S.IsState (∑ a, c a • ψ a) ∧ S.energy (∑ a, c a • ψ a) ≤ E}

noncomputable def mean {N : ℕ} (f ψ : (Fin N → Space) → ℝ) : ℝ :=
  ∫ x, f x * ψ x ^ 2

/-- The value of `A` in the ground state, or its least value if there are several: the lower limit of
`A ψ` as the energy of `ψ` tends to the lowest. -/
noncomputable def Particles.groundValue {N : ℕ} (S : Particles N) (A : ((Fin N → Space) → ℝ) → ℝ) : ℝ :=
  sSup {a | ∃ ε > 0, ∀ ψ, S.IsState ψ → S.energy ψ ≤ S.groundEnergy + ε → a ≤ A ψ}

/-- Fock's condition that the spin can't be raised. With `Pauli up`, it makes the total spin exactly `up - N / 2`. -/
def PureSpin {N : ℕ} (up : ℕ) (ψ : (Fin N → Space) → ℝ) : Prop :=
  ∀ j : Fin N, up ≤ j.val → ∀ x, ψ x = ∑ i : Fin N with i.val < up, ψ (x ∘ Equiv.swap i j)

noncomputable def nuclei : List (ℝ × Space) :=
  [(3, !₂[0.073, 0.015, -2.67]), (2, !₂[-0.251, 0.962, 0.308]), (2, !₂[0.174, 1.006, 2.377]),
   (2, !₂[-0.033, -1.99, 1.32])]

noncomputable def reference : Particles 7 :=
  (molecule 7 4 nuclei).restrict fun ψ =>
    PureSpin 4 ψ

noncomputable def states : Particles 7 :=
  (molecule 7 5 nuclei).restrict fun ψ =>
    PureSpin 5 ψ

noncomputable def quantity : ℝ :=
  states.groundEnergy - reference.groundEnergy

def Claim (bound : ℝ) : Prop :=
  bound ≤ quantity
```

## Numerical facts

These assertions were checked in ball arithmetic. The proof assumes them, as the proposition `Facts` about exact real numbers, with their definitions in the namespace `Numerics`. A body of `...` stands for an array in the certificate.

```python
# Left out here: 68 repetitive lines, which define qm_gauss_derivative, qm_gauss_coefficient, qm_boys_down, qm_hermite_coulomb, qm_expansion, qm_product, qm_overlap, qm_slopes, qm_triple, qm_oscillator.

def gs_cg(s: Real, d: Real) -> Real:
    return exp(-(d / s)) / sqrt(pi * s) ** 3

def gs_im(s: Real, d: Real) -> Real:
    return erf(sqrt(d / s)) / sqrt(d) if 0.00000000000123 < d else 2 / sqrt(pi * s) * boys(0, d / s)

def gs_m1(s: Real, d: Real) -> Real:
    return (d + s / 2) * gs_im(s, d) + s / sqrt(pi * s) * exp(-(d / s))

def gs_R(s: Real, d: Real) -> Real:
    iv = gs_im(s, d)
    m1 = (d + s / 2) * iv + s / sqrt(pi * s) * exp(-(d / s))
    return m1 * (1 + 0.0106 * d + 0.0265 * s) + s * (0.15 + s * (0.002475 - 0.0053 * iv)) + d * (0.1 + 0.00066 * d + 0.0033 * s)

def nZ(a: Nat) -> Real:
    return real(3) if a == 0 else real(2)

def nX(a: Nat, k: Nat) -> Real:
    return (0.073 if k == 0 else 0.015 if k == 1 else -2.67) if a == 0 else (-0.251 if k == 0 else 0.962 if k == 1 else 0.308) if a == 1 else (0.174 if k == 0 else 1.006 if k == 1 else 2.377) if a == 2 else (-0.033 if k == 0 else -1.99 if k == 1 else 1.32)

def cm_fl(k: Nat, x: Real, acc: Nat, st: Nat) -> Nat:
    return acc if k == 0 else cm_fl(k - 1, x, acc + st if real(acc + st) <= x else acc, st // 2)

def cm_lo(y: Real, z: Real) -> Real:
    return exp(min((y + z) / 2, min(y, z) + 0.9)) * (1 + y - min((y + z) / 2, min(y, z) + 0.9))

@table(27)
def cm_rs(i: Nat) -> Real:
    return 1000 / real(3) ** i

@table(27)
def cm_rw(i: Nat) -> Real:
    return 1.10081 / sqrt(pi * cm_rs(i))

def cm_r(i: Nat) -> Real:
    return 0.0001 * 1.001 ** i

assert 1 / cm_r(14000) <= 0.02683 and all(1 / cm_r(k) <= sum(cm_rw(i) * exp(-(1 / cm_rs(i)) * cm_r(k + 1) ** 2) for i in range(27)) + 0.02683 for k in range(14000))

a1_s = 1 / 0.0035
def a1_fl(x: Real) -> Nat:
    return 0 if x < 1 else cm_fl(27, x, 0, 67108864)
def a1_zz(n: Nat, r: Nat, o: Nat) -> Nat:
    return o + r * (n // 2) if n % 2 == 0 else o - r * ((n + 1) // 2)

def d_M() -> Nat: ...
def d_s0(p: Nat) -> Real: ...
def d_X(p: Nat, k: Nat) -> Real: ...
def d_nu() -> Nat: ...
def d_uq(i: Nat) -> Real: ...
def d_uX(i: Nat, k: Nat) -> Real: ...
def d_mt() -> Real: ...
def d_Ei(p: Nat, v: Nat) -> Nat: ...
def d_gam(p: Nat, c: Nat) -> Real: ...
@table(d_M())
def d_s(p: Nat) -> Real:
    return max(d_s0(p), 0.000000000001)
@table(d_M())
def d_w(p: Nat) -> Real:
    return sqrt(sqrt(2 * pi * d_s(p))) ** 3
@table(d_M(), d_M())
def d_S(p: Nat, q: Nat) -> Real:
    return d_w(p) * d_w(q) * gs_cg(d_s(p) + d_s(q), ((d_X(p, 0) - d_X(q, 0)) ** 2 + (d_X(p, 1) - d_X(q, 1)) ** 2 + (d_X(p, 2) - d_X(q, 2)) ** 2))
@table(d_M(), d_M())
def d_Ps(p: Nat, q: Nat) -> Real:
    return d_s(p) * d_s(q) / (d_s(p) + d_s(q))
@table(d_M(), d_M(), 3)
def d_PX(p: Nat, q: Nat, k: Nat) -> Real:
    return (d_s(q) * d_X(p, k) + d_s(p) * d_X(q, k)) / (d_s(p) + d_s(q))
@table(d_M(), d_M())
def d_E0(p: Nat, v: Nat) -> Real:
    return (real(d_Ei(p, v)) - 2147483648) / 1073741824
@table(4, d_M())
def d_E1(c: Nat, v: Nat) -> Real:
    return ((1 if c == v else 0) - sum(d_gam(p, c) * d_E0(p, v) for p in range(16))) / d_gam(c, c)
@table(d_M(), d_M())
def d_E(p: Nat, v: Nat) -> Real:
    return d_E0(p, v) + (d_E1(p, v) if p < 4 else 0)
@table(d_M(), d_M())
def d_EE(p: Nat, q: Nat) -> Real:
    return sum(d_E(p, v) * d_E(q, v) for v in range(d_M())) if q <= p else 0
assert 16 <= d_M() and all((0 < d_gam(p, c) ** 2) if p == c else d_gam(p, c) == 0 for p in range(4) for c in range(4))
assert psd(d_M(), lambda p, q: d_EE(max(p, q), min(p, q)) - d_S(p, q) - (0.00000000000000000001 if p == q else 0))

def d_eT() -> Real: ...
def d_eA() -> Real: ...
def d_e0() -> Real: ...
def d_kp() -> Real: ...
def d_kap() -> Nat: ...
def d_c0() -> Nat: ...
def d_ng() -> Nat: ...
def d_nc() -> Nat: ...
def d_ns() -> Nat: ...
def d_nt() -> Nat: ...
def d_nl() -> Nat: ...
def d_gr(k: Nat, i: Nat) -> Real: ...
def d_cc(j: Nat) -> Real: ...
def d_cs0(j: Nat) -> Real: ...
def d_cX(j: Nat, k: Nat) -> Real: ...
def d_ks0(j: Nat) -> Real: ...
def d_Ci(p: Nat, k: Nat) -> Nat: ...
def d_Cr(p: Nat) -> Real: ...
def d_Zl(j: Nat, v: Nat, k: Nat) -> Nat: ...
def d_Zh(j: Nat, v: Nat, k: Nat) -> Nat: ...
def d_Zr(j: Nat, k: Nat) -> Nat: ...
def d_Zc(j: Nat, v: Nat) -> Real: ...
def d_kl(j: Nat, k: Nat) -> Nat: ...
def d_kh(j: Nat, k: Nat) -> Nat: ...
def d_ksc(k: Nat) -> Real: ...
@table(3, d_ng() + 1)
def d_wd(k: Nat, i: Nat) -> Real:
    return max(d_gr(k, min(i + 1, d_ng())) - d_gr(k, i), d_gr(k, i) - d_gr(k, i - 1)) + 0.000000001
def d_zc(j: Nat) -> Real:
    return (1 + d_eA()) * nZ(j % 4) * cm_rw(j // 4)
def d_cs(j: Nat) -> Real:
    return max(d_cs0(j), 0.000000000001)
@table(d_nc() + d_nt())
def d_Gc(j: Nat) -> Real:
    return d_cc(j) if j < d_nc() else d_zc(d_ns() + (j - d_nc()))
@table(d_nc() + d_nt())
def d_Gs(j: Nat) -> Real:
    return d_cs(j) if j < d_nc() else cm_rs((d_ns() + (j - d_nc())) // 4)
@table(d_nc() + d_nt(), 3)
def d_GX(j: Nat, k: Nat) -> Real:
    return d_cX(j, k) if j < d_nc() else nX((d_ns() + (j - d_nc())) % 4, k)
@table(d_nc() + d_nt())
def d_Gw(j: Nat) -> Real:
    return sqrt(d_Gc(j) * sqrt(pi * d_Gs(j)) ** 3)
@table(d_nc() + d_nt())
def d_Ks(j: Nat) -> Real:
    return max(d_Gs(j), d_ks0(j))
@table(d_nc() + d_nu())
def d_Lc(j: Nat) -> Real:
    return d_cc(j) if j < d_nc() else 0.1 * d_uq(j - d_nc())
@table(d_nc() + d_nu())
def d_Ls(j: Nat) -> Real:
    return d_cs(j) if j < d_nc() else a1_s
@table(d_nc() + d_nu(), 3)
def d_LX(j: Nat, k: Nat) -> Real:
    return d_cX(j, k) if j < d_nc() else d_uX(j - d_nc(), k)
def d_ua(k: Nat, i: Nat, j: Nat) -> Real:
    return 262144 * (d_zc(j) if k == 0 else 1) * exp((d_wd(k, i) ** 2 / 4 - (d_gr(k, i) - nX(j % 4, k)) ** 2) / cm_rs(j // 4))
@table(3, d_ng() + 1, d_nc() + d_nt())
def d_ub(k: Nat, i: Nat, j: Nat) -> Real:
    return 262144 * (d_Gc(j) * d_Gs(j) / 2 if k == 0 else 1) * exp((d_wd(k, i) ** 2 / 4 - (d_gr(k, i) - d_GX(j, k)) ** 2) / d_Ks(j))
@table(3, d_ng() + 1, d_nc() + d_nu())
def d_ly(k: Nat, i: Nat, j: Nat) -> Real:
    return -((d_gr(k, i) - d_LX(j, k)) ** 2 / d_Ls(j))
@table(3, d_ng(), d_nc() + d_nu())
def d_la(k: Nat, i: Nat, j: Nat) -> Real:
    return 262144 * (d_Lc(j) if k == 0 else 1) * cm_lo(d_ly(k, i, j), d_ly(k, i + 1, j))
@table(3, d_ng(), d_nc() + d_nu())
def d_lb(k: Nat, i: Nat, j: Nat) -> Real:
    return 262144 * (d_Lc(j) if k == 0 else 1) * cm_lo(d_ly(k, i + 1, j), d_ly(k, i, j))
@table(3, d_ng() + 1, d_ns())
def d_Ua(k: Nat, i: Nat, j: Nat) -> Nat:
    return a1_fl(d_ua(k, i, j)) + 1
@table(3, d_ng() + 1, d_nc() + d_nt())
def d_Ub(k: Nat, i: Nat, j: Nat) -> Nat:
    return a1_fl(d_ub(k, i, j)) + 1
@table(3, d_ng() + 1, d_nc() + d_nu())
def d_La(k: Nat, i: Nat, j: Nat) -> Nat:
    return 0 if i == 0 or i == d_ng() else a1_fl(min(d_la(k, i, j), d_lb(k, i - 1, j)))
assert all(d_gr(k, i) < d_gr(k, i + 1) and (d_gr(k, i + 1) - d_gr(k, i) <= d_wd(k, i) and d_gr(k, i + 1) - d_gr(k, i) <= d_wd(k, i + 1)) for k in range(3) for i in range(d_ng()))
assert all(d_gr(k, 0) <= nX(j % 4, k) and (nX(j % 4, k) <= d_gr(k, d_ng()) and all(d_ua(k, i, j) <= d_Ua(k, i, j) for i in range(d_ng() + 1))) for j in range(d_ns()) for k in range(3))
assert all(d_gr(k, 0) <= d_GX(j, k) and (d_GX(j, k) <= d_gr(k, d_ng()) and all(d_ub(k, i, j) <= d_Ub(k, i, j) for i in range(d_ng() + 1))) for j in range(d_nc() + d_nt()) for k in range(3))
assert all(0 <= d_Lc(j) and all(d_La(k, i, j) <= d_la(k, i, j) and d_La(k, i + 1, j) <= d_lb(k, i, j) for k in range(3) for i in range(d_ng())) for j in range(d_nc() + d_nu()))
@table(d_ng() + 1, d_nc() + d_nu())
def d_La2(c: Nat, j: Nat) -> Nat:
    return d_La(2, c, j)
@table(d_ng() + 1, d_nc() + d_nt())
def d_Ub2(c: Nat, j: Nat) -> Nat:
    return d_Ub(2, c, j)
def d_ck1(a: Nat, b: Nat) -> Nat:
    @table(d_nc() + d_nu())
    def p(j: Nat) -> Nat:
        return d_La(0, a, j) * d_La(1, b, j)
    @table(d_ng() + 1)
    def s(c: Nat) -> Nat:
        return sum(d_Ua(0, a, j) * d_Ua(1, b, j) * d_Ua(2, c, j) for j in range(d_ns()))
    return 0 if all(s(c) <= d_c0() or s(c) <= d_c0() + sum(p(j) * d_La2(c, j) for j in range(d_nc() + d_nu())) for c in range(d_ng() + 1)) else 1
def d_ck2(a: Nat, b: Nat) -> Nat:
    @table(d_nc() + d_nt())
    def p(j: Nat) -> Nat:
        return d_Ub(0, a, j) * d_Ub(1, b, j)
    return 0 if all(sum(p(j) * d_Ub2(c, j) for j in range(d_nc() + d_nt())) <= d_kap() for c in range(d_ng() + 1)) else 1
assert all(d_ck1(a, b) == 0 for a in range(d_ng() + 1) for b in range(d_ng() + 1))
assert all(d_ck2(a, b) == 0 for a in range(d_ng() + 1) for b in range(d_ng() + 1))
assert 0 < d_eT() and (0 < d_eA() and (0 < d_e0() and (0 < d_kp() and (d_ns() + d_nt() == 108 and all(0 <= d_Gc(j) for j in range(d_nc() + d_nt()))))))
assert d_c0() / real(262144) ** 3 + (1 + d_eA()) * 9 * 0.02683 + d_e0() <= d_mt() and d_eT() + d_kp() + d_kap() / real(262144) ** 3 + 0.0036 * (1 + d_eA()) <= 0.5
@table(8, d_M(), d_M())
def d_Zi(j: Nat, v: Nat, k: Nat) -> Nat:
    return a1_zz(d_Zl(j, v, k) + 256 * d_Zh(j, v, k), d_Zr(j, k), 2097152)
@table(8, d_M())
def d_Zs(j: Nat, v: Nat) -> Nat:
    return sum(d_Zi(j, v, k) for k in range(d_M()))
@table(d_M())
def d_Cs(p: Nat) -> Nat:
    return sum(d_Ci(p, k) for k in range(d_M()))
@table(8, d_M(), d_M())
def d_Z(j: Nat, v: Nat, p: Nat) -> Real:
    return (real(sum(d_Ci(p, k) * d_Zi(j, v, k) for k in range(d_M())) + d_M() * 4503599627370496) - real(2097152 * d_Cs(p) + 2147483648 * d_Zs(j, v))) * d_Cr(p) * d_Zc(j, v)
@table(d_nc() + d_nt(), d_nl())
def d_kk(j: Nat, k: Nat) -> Real:
    return (real(a1_zz(d_kl(j, k) + 256 * d_kh(j, k), 1, 2097152)) - 2097152) * d_ksc(k)
@table(d_M(), d_M())
def d_D(p: Nat, q: Nat) -> Real:
    return d_w(p) * d_w(q) * gs_im(d_s(p) + d_s(q), ((d_X(p, 0) - d_X(q, 0)) ** 2 + (d_X(p, 1) - d_X(q, 1)) ** 2 + (d_X(p, 2) - d_X(q, 2)) ** 2)) / (4 * pi)
@table(d_nc() + d_nt(), d_M())
def d_GD(i: Nat, q: Nat) -> Real:
    return d_Gw(i) * d_w(q) * gs_im(d_Gs(i) + d_s(q), ((d_GX(i, 0) - d_X(q, 0)) ** 2 + (d_GX(i, 1) - d_X(q, 1)) ** 2 + (d_GX(i, 2) - d_X(q, 2)) ** 2)) / (4 * pi)
@table(d_nl(), d_M())
def d_Dl1(b: Nat, p: Nat) -> Real:
    return sum(d_D(p, q) * d_Z(7, b, q) for q in range(d_M()))
@table(d_nl(), d_nl())
def d_Dl(b: Nat, a: Nat) -> Real:
    return sum(d_Z(7, a, p) * d_Dl1(b, p) for p in range(d_M()))
@table(d_nc() + d_nt(), d_nl())
def d_Wm(i: Nat, k: Nat) -> Real:
    return 2 * sum(d_GD(i, p) * d_Z(7, k, p) for p in range(d_M())) - sum(d_kk(i, a) * d_Dl(k, a) for a in range(d_nl())) - d_kp() * d_kk(i, k)
def d_GG(i: Nat, j: Nat) -> Real:
    return d_Gw(i) * d_Gw(j) * gs_im(d_Gs(i) + d_Gs(j), ((d_GX(i, 0) - d_GX(j, 0)) ** 2 + (d_GX(i, 1) - d_GX(j, 1)) ** 2 + (d_GX(i, 2) - d_GX(j, 2)) ** 2)) / (4 * pi)
assert psd(d_nc() + d_nt(), lambda i, j: (d_kp() if i == j else 0) - (2 * d_GG(i, j) if j < i else d_GG(i, j) if j == i else 0) + sum(d_Wm(i, k) * d_kk(j, k) for k in range(d_nl())))
@table(d_M(), d_M())
def d_U0(p: Nat, q: Nat) -> Real:
    return sum(0.1 * d_uq(i) * (d_S(p, q) * (sqrt(pi * a1_s) ** 3 * gs_cg(d_Ps(p, q) + a1_s, ((d_PX(p, q, 0) - d_uX(i, 0)) ** 2 + (d_PX(p, q, 1) - d_uX(i, 1)) ** 2 + (d_PX(p, q, 2) - d_uX(i, 2)) ** 2)))) for i in range(d_nu()))
@table(d_M(), d_M())
def d_U1(p: Nat, q: Nat) -> Real:
    return d_U0(p, q) + d_mt() * d_S(p, q)
@table(d_nu(), d_nu())
def d_uu(i: Nat, j: Nat) -> Real:
    return 0.1 * d_uq(i) * (0.1 * d_uq(j)) * exp(-(((d_uX(i, 0) - d_uX(j, 0)) ** 2 + (d_uX(i, 1) - d_uX(j, 1)) ** 2 + (d_uX(i, 2) - d_uX(j, 2)) ** 2) / (2 * a1_s)))
@table(d_nu(), d_nu(), 3)
def d_um(i: Nat, j: Nat, k: Nat) -> Real:
    return (d_uX(i, k) + d_uX(j, k)) / 2
def d_U2(p: Nat, q: Nat) -> Real:
    return sum(d_uu(i, j) * (d_S(p, q) * (sqrt(pi * (a1_s / 2)) ** 3 * gs_cg(d_Ps(p, q) + a1_s / 2, ((d_PX(p, q, 0) - d_um(i, j, 0)) ** 2 + (d_PX(p, q, 1) - d_um(i, j, 1)) ** 2 + (d_PX(p, q, 2) - d_um(i, j, 2)) ** 2)))) for i in range(d_nu()) for j in range(d_nu())) + 2 * d_mt() * d_U0(p, q) + d_mt() ** 2 * d_S(p, q)
@table(7, d_M(), d_M())
def d_K(j: Nat, p: Nat, q: Nat) -> Real:
    return d_S(p, q) * gs_m1(d_Ps(p, q), ((d_PX(p, q, 0) - nX(j, 0)) ** 2 + (d_PX(p, q, 1) - nX(j, 1)) ** 2 + (d_PX(p, q, 2) - nX(j, 2)) ** 2)) / (d_eA() * nZ(j)) if j < 4 else d_D(p, q) / d_eT() if j == 4 else d_S(p, q) / d_e0() if j == 5 else (1 / d_eT() / 4 - 0.5) * (d_S(p, q) * (6 / (d_s(p) + d_s(q)) - 4 * ((d_X(p, 0) - d_X(q, 0)) ** 2 + (d_X(p, 1) - d_X(q, 1)) ** 2 + (d_X(p, 2) - d_X(q, 2)) ** 2) / (d_s(p) + d_s(q)) ** 2)) + (1 + 1 / d_eA()) * sum(nZ(a) * (d_S(p, q) * gs_im(d_Ps(p, q), ((d_PX(p, q, 0) - nX(a, 0)) ** 2 + (d_PX(p, q, 1) - nX(a, 1)) ** 2 + (d_PX(p, q, 2) - nX(a, 2)) ** 2))) for a in range(4)) + d_U2(p, q) / d_e0() - d_U1(p, q)
@table(d_M(), d_M())
def d_SY(v: Nat, p: Nat) -> Real:
    return sum(d_S(p, q) * d_Z(6, v, q) for q in range(d_M()))
@table(d_M(), 7, d_M())
def d_W(v: Nat, j: Nat, p: Nat) -> Real:
    return (0 if j == 6 else 2 * (d_E(p, v) - d_SY(v, p)) + (-(2 * d_SY(v, p) / d_eA()) if j < 4 else d_SY(v, p) / d_eT() if j == 4 else 2 * sum(d_U1(p, q) * d_Z(6, v, q) for q in range(d_M())) / d_e0())) - (d_K(j, p, p) * d_Z(j, v, p) + 2 * sum(d_K(j, p, q) * d_Z(j, v, q) for q in range(p)))
@table(d_M(), d_nl())
def d_lR(v: Nat, k: Nat) -> Real:
    return sum(d_Z(7, k, p) * (d_E(p, v) - d_SY(v, p)) for p in range(d_M()))
@table(d_M(), d_M())
def d_h0(v: Nat, u: Nat) -> Real:
    return sum(d_Z(j, v, p) * d_W(u, j, p) for j in range(7) for p in range(d_M())) - sum(d_lR(v, k) * d_lR(u, k) for k in range(d_nl()))
@table(d_M(), d_M())
def d_h(v: Nat, u: Nat) -> Real:
    return (d_h0(v, u) + d_h0(u, v)) / 2

def d_np() -> Nat: ...
def d_MF() -> Nat: ...
def d_MG() -> Nat: ...
def d_ni() -> Nat: ...
def d_P(i: Nat) -> Nat: ...
def d_Q(i: Nat) -> Nat: ...
def d_ix(p: Nat, q: Nat) -> Nat: ...
def d_Xi(a: Nat, b: Nat, i: Nat) -> Nat: ...
def d_FY(m: Nat, r: Nat) -> Real: ...
@table(d_ni(), d_ni(), d_np())
def d_Xs(a: Nat, b: Nat, i: Nat) -> Real:
    return (real(d_Xi(a, b, i)) - 32768) / 32768
def d_R4(p: Nat, q: Nat, r: Nat, s: Nat) -> Real:
    return d_S(p, r) * d_S(q, s) * gs_R(d_Ps(p, r) + d_Ps(q, s), ((d_PX(p, r, 0) - d_PX(q, s, 0)) ** 2 + (d_PX(p, r, 1) - d_PX(q, s, 1)) ** 2 + (d_PX(p, r, 2) - d_PX(q, s, 2)) ** 2))
@table(d_MF(), d_MF(), 16, 16)
def d_R5(q: Nat, s: Nat, p: Nat, r: Nat) -> Real:
    return d_R4(p, q, r, s) if r <= p and s <= q else 0
def d_R6(p: Nat, q: Nat, r: Nat, s: Nat) -> Real:
    return d_R5(max(q, s), min(q, s), max(p, r), min(p, r)) if max(p, r) < 16 and max(q, s) < d_MF() else d_R4(p, q, r, s)
@table(d_np(), d_np() + 1)
def d_R0(i: Nat, j: Nat) -> Real:
    return d_R6(d_P(i), d_Q(i), d_P(j), d_Q(j)) if j <= i else d_R6(d_P(i), d_Q(i), d_Q(j - 1), d_P(j - 1))
@table(d_np(), d_np() + 1)
def d_R1(i: Nat, j: Nat) -> Real:
    return d_R0(i, j) + d_R0(j, i + 1) if j <= i else d_R0(j - 1, i) - d_R0(i, j)
def d_Rs(t: Nat, i: Nat, j: Nat) -> Real:
    return d_R1(max(i, j), min(i, j)) if t == 0 else d_R1(min(i, j), max(i, j) + 1)
@table(d_ni(), d_ni(), d_np())
def d_Xp(a: Nat, b: Nat, j: Nat) -> Real:
    return (d_Xs(a, b, j) + d_Xs(b, a, j)) / 2 if a <= b else (d_Xs(a, b, j) - d_Xs(b, a, j)) / 2
@table(d_np(), d_ni(), d_ni())
def d_RT(i: Nat, a: Nat, b: Nat) -> Real:
    return sum(d_Xp(a, b, j) * d_R1(max(i, j), min(i, j)) for j in range(d_np())) if a <= b else sum(d_Xp(a, b, j) * d_R1(min(i, j), max(i, j) + 1) for j in range(d_np()))
@table(d_ni(), d_ni(), d_np())
def d_RF(a: Nat, b: Nat, i: Nat) -> Real:
    return d_RT(i, a, b) if a == b else (d_RT(i, a, b) - d_RT(i, b, a) if a < b else d_RT(i, b, a) + d_RT(i, a, b))
@table(16 * d_MF(), 2, 4 * d_MF())
def d_G1(i: Nat, t: Nat, m: Nat) -> Real:
    return sum(d_gam(p, m // d_MF()) * d_Rs(t, i, p * d_MF() + m % d_MF()) for p in range(16))
@table(4 * d_MF(), 2, 4 * d_MF())
def d_G2(a: Nat, t: Nat, b: Nat) -> Real:
    return sum(d_gam(p, a // d_MF()) * d_G1(p * d_MF() + a % d_MF(), t, b) for p in range(16))
@table(4 * d_MF(), 2, 4 * d_MG())
def d_G3(i: Nat, t: Nat, m: Nat) -> Real:
    return sum(d_FY(m, r) * d_G2(i, t, m // d_MG() * d_MF() + r) for r in range(d_MF()))
@table(4 * d_MG(), 2, 4 * d_MG())
def d_G4(b: Nat, t: Nat, a: Nat) -> Real:
    return sum(d_FY(a, r) * d_G3(a // d_MG() * d_MF() + r, t, b) for r in range(d_MF()))
@table(4 * d_MG(), d_M())
def d_FL(m: Nat, v: Nat) -> Real:
    return sum(d_FY(m, r) * d_E(r, v) for r in range(d_MF()))
@table(d_M(), 4, d_M())
def d_J0(v: Nat, c: Nat, w: Nat) -> Real:
    return sum(d_FL(c * d_MG() + k, v) * d_FL(c * d_MG() + k, w) for k in range(d_MG())) if w <= v else 0
@table(4, d_M(), d_M())
def d_J(c: Nat, v: Nat, w: Nat) -> Real:
    return d_J0(max(v, w), c, min(v, w))
@table(d_ni(), d_ni(), 4 * d_MF())
def d_RG(a: Nat, b: Nat, m: Nat) -> Real:
    return sum(d_gam(p, m // d_MF()) * d_RF(a, b, p * d_MF() + m % d_MF()) for p in range(16))
@table(4 * d_MG(), d_ni(), d_ni())
def d_RY(m: Nat, a: Nat, b: Nat) -> Real:
    return sum(d_FY(m, r) * d_RG(a, b, m // d_MG() * d_MF() + r) for r in range(d_MF()))
@table(d_M(), d_ni(), d_ni(), 4)
def d_Cc(v: Nat, a: Nat, b: Nat, c: Nat) -> Real:
    return sum(d_RY(c * d_MG() + k, a, b) * d_FL(c * d_MG() + k, v) for k in range(d_MG()))
@table(d_ni(), d_ni(), d_ni(), d_ni())
def d_RR(a: Nat, b: Nat, p: Nat, q: Nat) -> Real:
    return sum(d_Xs(a, b, i) * d_RF(p, q, i) for i in range(d_np()))
def d_e1(n: Nat, m: Nat, a: Nat, b: Nat, p: Nat, q: Nat) -> Real:
    return (-(d_RR(a, b, p, q) / 2) if p < n else 0) if q < m else (((d_J(p, b, q) if a == p else 0) - d_Cc(q, a, b, p)) if p < 4 else 0)
def d_X1(a: Nat, b: Nat, p: Nat, q: Nat) -> Nat:
    return d_Xi(a, b, d_ix(p, q)) if d_ix(p, q) < d_np() else 32768
@table(d_M(), d_ni(), d_ni(), d_M())
def d_Xd(p: Nat, a: Nat, b: Nat, q: Nat) -> Nat:
    return d_X1(a, b, p, q) + d_X1(b, a, q, p)
@table(d_M(), d_M())
def d_ET(v: Nat, p: Nat) -> Nat:
    return d_Ei(p, v)
@table(d_M())
def d_Es(v: Nat) -> Nat:
    return sum(d_ET(v, p) for p in range(d_M()))
@table(d_M(), d_ni(), d_ni())
def d_Xr(p: Nat, a: Nat, b: Nat) -> Nat:
    return sum(d_Xd(p, a, b, q) for q in range(d_M()))
@table(d_M(), d_ni(), d_ni(), d_M())
def d_Xe(p: Nat, a: Nat, b: Nat, w: Nat) -> Nat:
    return (sum(d_Xd(p, a, b, q) * d_ET(w, q) for q in range(d_M())) + (d_M() + 1) * 140737488355328 - (2147483648 * d_Xr(p, a, b) + 65536 * d_Es(w))) if a <= b else 1
@table(d_M(), d_ni(), d_ni(), d_M())
def d_Xlo(w: Nat, a: Nat, b: Nat, p: Nat) -> Nat:
    return d_Xe(p, a, b, w) % 16777216
@table(d_M(), d_ni(), d_ni(), d_M())
def d_Xhi(w: Nat, a: Nat, b: Nat, p: Nat) -> Nat:
    return d_Xe(p, a, b, w) // 16777216
def d_XE0(p: Nat, a: Nat, b: Nat, w: Nat) -> Real:
    return (real(d_Xe(p, a, b, w)) - 140737488355328) / 35184372088832
@table(d_M(), d_ni(), d_ni())
def d_Xc(w: Nat, a: Nat, b: Nat) -> Real:
    return 2 * sum(d_XE0(p, a, b, w) for p in range(d_M()))
@table(d_M(), d_ni(), d_ni(), 4)
def d_XE1(w: Nat, a: Nat, b: Nat, p: Nat) -> Real:
    return d_XE0(p, a, b, w)
@table(d_M(), d_ni(), d_ni(), 4)
def d_XE2(v: Nat, a: Nat, b: Nat, q: Nat) -> Real:
    return sum(d_E(p, v) * ((real(d_Xd(p, a, b, q)) - 65536) / 32768) for p in range(d_M()))
@table(d_M(), d_ni(), d_ni(), d_M())
def d_F0(v: Nat, a: Nat, b: Nat, w: Nat) -> Real:
    return ((real(sum(d_ET(v, p) * d_Xlo(w, a, b, p) for p in range(d_M()))) / 16777216 + real(sum(d_ET(v, p) * d_Xhi(w, a, b, p) for p in range(d_M()))) - 8388608 * real(d_Es(v))) / 2251799813685248 - d_Xc(w, a, b) + sum(d_E1(p, v) * d_XE1(w, a, b, p) + d_XE2(v, a, b, p) * d_E1(p, w) for p in range(4))) if a <= b else 0
def d_ff(n: Nat, m: Nat, a: Nat, b: Nat, p: Nat, q: Nat) -> Real:
    return (d_F0(p, a, b, q) if a <= b else d_F0(q, b, a, p)) + d_e1(n, m, a, b, p, q) + d_e1(m, n, b, a, q, p)
assert 16 * d_MF() <= d_np() and all(d_P(p * d_MF() + r) == p and d_Q(p * d_MF() + r) == r for p in range(16) for r in range(d_MF()))
assert all(d_P(i) < d_M() and d_Q(i) < d_M() and d_ix(d_P(i), d_Q(i)) == i for i in range(d_np()))
assert all(d_np() <= d_ix(p, q) or (d_P(d_ix(p, q)) == p and d_Q(d_ix(p, q)) == q) for p in range(d_M()) for q in range(d_M()))
assert all(0 < d_Xe(p, a, b, w) for p in range(d_M()) for a in range(d_ni()) for b in range(d_ni()) for w in range(d_M()))
assert all(psd(4 * d_MG(), lambda a, b: (1 if a == b else 0) - d_G4(b, t, a)) for t in range(2))

def b_sp(n: Nat, i: Nat) -> Nat:
    return 0 if i < n else 1
def b_ob(n: Nat, i: Nat) -> Nat:
    return i if i < n else i - n
def b_ns(n: Nat, s: Nat) -> Nat:
    return n if s == 0 else 4
@table(4096, 12)
def b_bit(I: Nat, i: Nat) -> Nat:
    return I // 2 ** i % 2
@table(4096, 12)
def b_pc(I: Nat, i: Nat) -> Nat:
    return sum(b_bit(I, j) for j in range(i))
@table(4096, 12)
def b_fl(I: Nat, i: Nat) -> Nat:
    return I + 2 ** i if b_bit(I, i) == 0 else I - 2 ** i
@table(4096, 12)
def b_sa(I: Nat, i: Nat) -> Real:
    return (-1) ** b_pc(I, i) if b_bit(I, i) == 0 else 0
@table(4096, 12)
def b_sc(I: Nat, i: Nat) -> Real:
    return 0 if b_bit(I, i) == 0 else (-1) ** b_pc(I, i)
def b_nn(n: Nat, I: Nat, s: Nat) -> Nat:
    return sum(b_bit(I, i) if b_sp(n, i) == s else 0 for i in range(n + 4))
assert all(b_fl(I, i) < 4096 and b_bit(b_fl(I, i), i) + b_bit(I, i) == 1 and all(j == i or b_bit(I, j) == b_bit(b_fl(I, i), j) for j in range(12)) for I in range(4096) for i in range(12))
assert all(b_bit(I, n) == 0 and b_bit(2 ** n + I, n) == 1 and all(b_bit(2 ** n + I, j) == b_bit(I, j) for j in range(n)) for n in range(12) for I in range(2 ** n))
assert all(b_fl(b_fl(I, i), i) == I and b_pc(b_fl(I, i), i) == b_pc(I, i) for I in range(4096) for i in range(12))

def d_up() -> Nat: ...
def d_NI() -> Nat: ...
def d_nL() -> Nat: ...
def d_nx() -> Nat: ...
def d_nT() -> Nat: ...
def d_nb() -> Nat: ...
def d_EL() -> Real: ...
def d_li(l: Nat) -> Nat: ...
def d_lj(l: Nat) -> Nat: ...
def d_lx(i: Nat, j: Nat) -> Nat: ...
def d_ai(l: Nat, s: Nat, p: Nat) -> Nat: ...
def d_ti(I: Nat, s: Nat) -> Nat: ...
def d_md(I: Nat, s: Nat, t: Nat) -> Nat: ...
def d_bb(I: Nat, s: Nat, t: Nat) -> Real: ...
def d_LA(I: Nat, s: Nat, l: Nat) -> Nat: ...
def d_ts(j: Nat) -> Nat: ...
def d_ky(j: Nat, c: Nat) -> Nat: ...
def d_De(j: Nat) -> Real: ...
def d_Di(j: Nat, v: Nat) -> Nat: ...
def d_na(j: Nat) -> Nat: ...
def d_ls(j: Nat, r: Nat) -> Nat: ...
def d_si(j: Nat, r: Nat) -> Nat: ...
def d_of(j: Nat) -> Nat: ...
def d_gb(k: Nat, z: Nat) -> Nat: ...
def d_ct(K: Nat) -> Nat: ...
def d_lk(K: Nat, r: Nat) -> Nat: ...
def d_rk(x: Nat) -> Nat: ...
def d_pl(I: Nat) -> Nat: ...
def d_sz(b: Nat) -> Nat: ...
def d_el(b: Nat, r: Nat) -> Nat: ...
def d_cn() -> Real:
    return sum(nZ(a) * nZ(b) / sqrt(sum((nX(a, k) - nX(b, k)) ** 2 for k in range(3))) for a in range(4) for b in range(a)) - 7 * (d_mt() + 0.05) - sum(d_uq(a) * (0.1 * exp(-0.0035 * ((d_uX(a, 0) - d_uX(b, 0)) ** 2 + (d_uX(a, 1) - d_uX(b, 1)) ** 2 + (d_uX(a, 2) - d_uX(b, 2)) ** 2))) * d_uq(b) for a in range(d_nu()) for b in range(d_nu())) / 2
@table(1)
def d_cE(z: Nat) -> Real:
    return d_cn() - d_EL()
def d_hs(s: Nat, p: Nat, t: Nat, q: Nat) -> Real:
    return d_h(p, q) if s == t else 0
def d_fm(l: Nat, s: Nat, p: Nat, t: Nat, q: Nat) -> Real:
    return d_ff(b_ns(d_ni(), s), b_ns(d_ni(), t), b_ob(d_ni(), d_li(l)), b_ob(d_ni(), d_lj(l)), p, q) if s == b_sp(d_ni(), d_li(l)) and t == b_sp(d_ni(), d_lj(l)) else 0
def d_Fa(l: Nat, s: Nat, p: Nat, t: Nat, q: Nat) -> Real:
    return d_fm(l, s, p, t, q) - d_fm(l, t, q, s, p)
def d_gl(l: Nat) -> Nat:
    return b_sp(d_ni(), d_li(l)) + b_sp(d_ni(), d_lj(l))
def d_xk(x: Nat) -> Nat:
    return (x - (d_nL() + (d_ni() + 4))) // d_nL()
def d_xl(x: Nat) -> Nat:
    return (x - (d_nL() + (d_ni() + 4))) % d_nL()
@table(d_nx(), 2, d_M())
def d_Sv(x: Nat, s: Nat, p: Nat) -> Real:
    return 0 if x < d_nL() else (d_hs(s, p, b_sp(d_ni(), x - d_nL()), b_ob(d_ni(), x - d_nL())) if x < d_nL() + (d_ni() + 4) else d_Fa(d_xl(x), s, p, b_sp(d_ni(), d_xk(x)), b_ob(d_ni(), d_xk(x))))
def d_zr() -> Real:
    return 0
@table(d_nx(), d_nx())
def d_g0(x: Nat, y: Nat) -> Real:
    return (2 * d_Fa(y, b_sp(d_ni(), d_li(x)), b_ob(d_ni(), d_li(x)), b_sp(d_ni(), d_lj(x)), b_ob(d_ni(), d_lj(x))) if y < d_nL() else 0) if x < d_nL() else ((0 if y < d_nL() else (d_hs(b_sp(d_ni(), x - d_nL()), b_ob(d_ni(), x - d_nL()), b_sp(d_ni(), y - d_nL()), b_ob(d_ni(), y - d_nL())) if y < d_nL() + (d_ni() + 4) else 0)) if x < d_nL() + (d_ni() + 4) else 0)
@table(d_nL(), 3, d_M())
def d_al(l: Nat, s: Nat, p: Nat) -> Real:
    return exp((real(d_ai(l, s, p)) - 100) / 12)
@table(d_nL(), 2, d_M(), d_M())
def d_Tt(l: Nat, s: Nat, p: Nat, q: Nat) -> Real:
    return d_al(l, s, p) / (d_al(l, s, p) + d_al(l, d_gl(l) - s, q)) * d_Fa(l, s, p, d_gl(l) - s, q)
@table(d_M(), 2, 2, d_nL(), d_nL())
def d_r0(p: Nat, s: Nat, t: Nat, l: Nat, k: Nat) -> Real:
    return sum(d_Tt(l, s, p, b_ns(d_ni(), t) + w) * d_Tt(k, s, p, b_ns(d_ni(), t) + w) for w in range((d_M() - b_ns(d_ni(), t)))) if k <= l and d_gl(l) == s + t and d_gl(k) == s + t else 0
@table(d_nT(), d_M())
def d_Dv(j: Nat, v: Nat) -> Real:
    return exp((real(d_Di(j, v)) - 128) / 12)
@table(d_nT(), d_M())
def d_iD(j: Nat, v: Nat) -> Real:
    return 1 / d_Dv(j, v)
def d_Wc(j: Nat, s: Nat, t: Nat, l: Nat, k: Nat) -> Real:
    return sum(d_r0(b_ns(d_ni(), s) + v, s, t, max(l, k), min(l, k)) * d_iD(j, v) for v in range((d_M() - b_ns(d_ni(), s)))) if d_gl(l) == s + t else 0
def d_lam(I: Nat, s: Nat, t: Nat, l: Nat) -> Real:
    return d_bb(I, s, t) * exp(-real(d_LA(I, s, l)) / 4)
def d_s2(I: Nat, l: Nat) -> Real:
    return b_sa(I, d_lj(l)) * b_sa(b_fl(I, d_lj(l)), d_li(l))
def d_t2(I: Nat, l: Nat) -> Nat:
    return b_fl(b_fl(I, d_lj(l)), d_li(l))
@table(d_NI(), d_nx())
def d_sg(I: Nat, x: Nat) -> Real:
    return d_s2(I, x) if x < d_nL() else (b_sa(I, x - d_nL()) if x < d_nL() + (d_ni() + 4) else b_sc(I, d_xk(x)) * d_s2(b_fl(I, d_xk(x)), d_xl(x)))
@table(d_NI(), d_nx())
def d_tg(I: Nat, x: Nat) -> Nat:
    return d_t2(I, x) if x < d_nL() else (b_fl(I, x - d_nL()) if x < d_nL() + (d_ni() + 4) else d_t2(b_fl(I, d_xk(x)), d_xl(x)))
@table(d_NI(), 2)
def d_nn(I: Nat, s: Nat) -> Nat:
    return b_nn(d_ni(), I, s)
def d_Ne(s: Nat) -> Nat:
    return d_up() if s == 0 else (7 - d_up() if s == 1 else 0)
def d_kr(I: Nat, s: Nat) -> Real:
    return real(d_Ne(s)) - real(d_nn(I, s))
@table(d_NI())
def d_vl(I: Nat) -> Nat:
    return 1 if d_nn(I, 0) <= d_Ne(0) and d_nn(I, 1) <= d_Ne(1) else 0
@table(d_NI(), 2)
def d_lv(I: Nat, s: Nat) -> Nat:
    return 1 if d_vl(I) == 1 and d_nn(I, s) < d_Ne(s) else 0
@table(d_nT(), d_nx())
def d_ps(j: Nat, x: Nat) -> Nat:
    return d_na(j) - sum(d_na(j) - r if d_ls(j, r) == x else 0 for r in range(d_na(j)))
@table(d_nT(), d_nx())
def d_sc(j: Nat, r: Nat) -> Real:
    return exp(-real(d_si(j, r)) / 8) if r < d_na(j) else 0
def d_Gt(j: Nat, r: Nat, s: Nat) -> Real:
    z = d_of(j) + max(r, s) * (max(r, s) + 1) // 2 + min(r, s)
    return (real(a1_zz(d_gb(0, z) + 256 * d_gb(1, z) + 65536 * d_gb(2, z), 1, 16777216)) - 16777216) * (d_sc(j, r) * d_sc(j, s))
def d_Ht(j: Nat, s: Nat, v: Nat, w: Nat) -> Real:
    return d_h(b_ns(d_ni(), s) + v, b_ns(d_ni(), s) + w) + sum(real(d_ky(j, c)) * d_J(c, b_ns(d_ni(), s) + v, b_ns(d_ni(), s) + w) for c in range(4))
def d_Gx(j: Nat, x: Nat, y: Nat) -> Real:
    return d_Gt(j, d_ps(j, x), d_ps(j, y)) if d_ps(j, x) < d_na(j) and d_ps(j, y) < d_na(j) else 0
def d_dc(I: Nat, s: Nat, t: Nat, l: Nat, k: Nat) -> Real:
    return d_Wc(d_ti(I, s), s, t, l, k) / d_bb(I, s, t) if d_md(I, s, t) == 0 else (d_Wc(d_ti(I, s), s, t, l, l) / d_lam(I, s, t, l) if l == k else 0)
def d_us(I: Nat, s: Nat, t: Nat) -> Real:
    return d_bb(I, s, t) * (d_kr(I, t) - (1 if s == t else d_zr())) if d_md(I, s, t) == 0 else sum(d_lam(I, s, t, l) if d_gl(l) == s + t and d_sg(I, l) != 0 else 0 for l in range(d_nL()))
def d_Ct(I: Nat, x: Nat, y: Nat) -> Real:
    return d_g0(x, y) - sum(d_Gx(d_ti(I, s), x, y) + ((d_dc(I, s, 0, x, y) + d_dc(I, s, 1, x, y) if y < d_nL() else 0) if x < d_nL() else 0) if d_lv(I, s) == 1 else 0 for s in range(2))
def d_M2(I: Nat, x: Nat, L: Nat, y: Nat) -> Real:
    return (0 if d_sg(I, y) == 0 else d_sg(I, y) * d_Ct(I, x, y)) if d_tg(I, y) == L else 0
def d_M1(I: Nat, x: Nat, L: Nat) -> Real:
    return 0 if d_sg(I, x) == 0 else d_sg(I, x) * sum(d_M2(I, x, L, d_lk(L + d_NI() - I, r)) for r in range(d_ct(L + d_NI() - I)))
def d_dg(I: Nat) -> Real:
    return d_cE(0) - sum(d_kr(I, s) * d_De(d_ti(I, s)) if d_lv(I, s) == 1 else 0 for s in range(2))
def d_bl(I: Nat) -> Nat:
    return d_nn(I, 0) * (8 - d_up()) + d_nn(I, 1)
@table(d_NI(), 420)
def d_Mb(I: Nat, r: Nat) -> Real:
    return sum(d_M1(d_tg(I, x), x, d_el(d_bl(I), r)) for x in range(d_nx())) if d_bl(I) < d_nb() and d_vl(I) == 1 and r < d_sz(d_bl(I)) else 0
assert 4 <= d_ni() and d_ni() <= 8 and 16 <= d_M() and d_up() <= 7 and d_NI() == 2 ** (d_ni() + 4) and d_nx() == d_nL() + (d_ni() + 4) + (d_ni() + 4) * d_nL()
assert all(d_li(l) < d_lj(l) and d_lj(l) < d_ni() + 4 and d_lx(d_li(l), d_lj(l)) == l for l in range(d_nL()))
assert all(d_lx(i, j) < d_nL() and d_li(d_lx(i, j)) == i and d_lj(d_lx(i, j)) == j for j in range(d_ni() + 4) for i in range(j))
assert all(d_tg(I, x) < d_NI() and d_tg(d_tg(I, x), x) == I and (d_sg(I, x) == 0 or (d_rk(x) < d_ct(d_tg(I, x) + d_NI() - I) and d_lk(d_tg(I, x) + d_NI() - I, d_rk(x)) == x)) for I in range(d_NI()) for x in range(d_nx()))
assert all(d_lk(K, r) < d_nx() and d_rk(d_lk(K, r)) == r for K in range(2 * d_NI()) for r in range(d_ct(K)))
assert all(d_vl(I) != 1 or (d_bl(I) < d_nb() and d_pl(I) < d_sz(d_bl(I)) and d_el(d_bl(I), d_pl(I)) == I) for I in range(d_NI()))
assert all(d_vl(d_el(b, r)) == 1 and d_bl(d_el(b, r)) == b and d_el(b, r) < d_NI() and d_pl(d_el(b, r)) == r for b in range(d_nb()) for r in range(d_sz(b)))
assert all(d_lv(I, s) != 1 or (d_ti(I, s) < d_nT() and d_ts(d_ti(I, s)) == s and all(d_ky(d_ti(I, s), c) == b_bit(I, c) + b_bit(I, d_ni() + c) for c in range(4)) and all(0 < d_bb(I, s, t) for t in range(2)) and d_us(I, s, 0) + d_us(I, s, 1) <= 1 and all(d_ps(d_ti(I, s), x) < d_na(d_ti(I, s)) or d_sg(I, x) == 0 or all(d_Sv(x, s, b_ns(d_ni(), s) + v) == 0 for v in range((d_M() - b_ns(d_ni(), s)))) for x in range(d_nx()))) for I in range(d_NI()) for s in range(2))
assert all(psd(d_sz(b), lambda r, s: d_Mb(d_el(b, r), s) + (d_dg(d_el(b, r)) if d_el(b, r) == d_el(b, s) else 0)) for b in range(d_nb()))
def d_TM(j: Nat, s: Nat, n: Nat, a: Nat, b: Nat) -> Real:
    return (d_Ht(j, s, a, b) + (d_De(j) - d_Dv(j, a) if a == b else 0) if b < n else 2 * d_Sv(d_ls(j, b - n), s, b_ns(d_ni(), s) + a)) if a < n else (0 if b < n else d_Gt(j, a - n, b - n))
assert all(0 <= d_De(j) and all(d_ls(j, r) < d_nx() and d_ps(j, d_ls(j, r)) == r for r in range(d_na(j))) and all(d_na(j) <= d_ps(j, x) or d_ls(j, d_ps(j, x)) == x for x in range(d_nx())) and psd((d_M() - b_ns(d_ni(), d_ts(j))) + d_na(j), lambda a, b: d_TM(j, d_ts(j), (d_M() - b_ns(d_ni(), d_ts(j))), a, b)) for j in range(d_nT()))

def q_M() -> Nat: ...
def q_s0(p: Nat) -> Real: ...
def q_X(p: Nat, k: Nat) -> Real: ...
def q_nu() -> Nat: ...
def q_uq(i: Nat) -> Real: ...
def q_uX(i: Nat, k: Nat) -> Real: ...
def q_mt() -> Real: ...
def q_Ei(p: Nat, v: Nat) -> Nat: ...
def q_gam(p: Nat, c: Nat) -> Real: ...
@table(q_M())
def q_s(p: Nat) -> Real:
    return max(q_s0(p), 0.000000000001)
@table(q_M())
def q_w(p: Nat) -> Real:
    return sqrt(sqrt(2 * pi * q_s(p))) ** 3
@table(q_M(), q_M())
def q_S(p: Nat, q: Nat) -> Real:
    return q_w(p) * q_w(q) * gs_cg(q_s(p) + q_s(q), ((q_X(p, 0) - q_X(q, 0)) ** 2 + (q_X(p, 1) - q_X(q, 1)) ** 2 + (q_X(p, 2) - q_X(q, 2)) ** 2))
@table(q_M(), q_M())
def q_Ps(p: Nat, q: Nat) -> Real:
    return q_s(p) * q_s(q) / (q_s(p) + q_s(q))
@table(q_M(), q_M(), 3)
def q_PX(p: Nat, q: Nat, k: Nat) -> Real:
    return (q_s(q) * q_X(p, k) + q_s(p) * q_X(q, k)) / (q_s(p) + q_s(q))
@table(q_M(), q_M())
def q_E0(p: Nat, v: Nat) -> Real:
    return (real(q_Ei(p, v)) - 2147483648) / 1073741824
@table(4, q_M())
def q_E1(c: Nat, v: Nat) -> Real:
    return ((1 if c == v else 0) - sum(q_gam(p, c) * q_E0(p, v) for p in range(16))) / q_gam(c, c)
@table(q_M(), q_M())
def q_E(p: Nat, v: Nat) -> Real:
    return q_E0(p, v) + (q_E1(p, v) if p < 4 else 0)
@table(q_M(), q_M())
def q_EE(p: Nat, q: Nat) -> Real:
    return sum(q_E(p, v) * q_E(q, v) for v in range(q_M())) if q <= p else 0
assert 16 <= q_M() and all((0 < q_gam(p, c) ** 2) if p == c else q_gam(p, c) == 0 for p in range(4) for c in range(4))
assert psd(q_M(), lambda p, q: q_EE(max(p, q), min(p, q)) - q_S(p, q) - (0.00000000000000000001 if p == q else 0))

def q_eT() -> Real: ...
def q_eA() -> Real: ...
def q_e0() -> Real: ...
def q_kp() -> Real: ...
def q_kap() -> Nat: ...
def q_c0() -> Nat: ...
def q_ng() -> Nat: ...
def q_nc() -> Nat: ...
def q_ns() -> Nat: ...
def q_nt() -> Nat: ...
def q_nl() -> Nat: ...
def q_gr(k: Nat, i: Nat) -> Real: ...
def q_cc(j: Nat) -> Real: ...
def q_cs0(j: Nat) -> Real: ...
def q_cX(j: Nat, k: Nat) -> Real: ...
def q_ks0(j: Nat) -> Real: ...
def q_Ci(p: Nat, k: Nat) -> Nat: ...
def q_Cr(p: Nat) -> Real: ...
def q_Zl(j: Nat, v: Nat, k: Nat) -> Nat: ...
def q_Zh(j: Nat, v: Nat, k: Nat) -> Nat: ...
def q_Zr(j: Nat, k: Nat) -> Nat: ...
def q_Zc(j: Nat, v: Nat) -> Real: ...
def q_kl(j: Nat, k: Nat) -> Nat: ...
def q_kh(j: Nat, k: Nat) -> Nat: ...
def q_ksc(k: Nat) -> Real: ...
@table(3, q_ng() + 1)
def q_wd(k: Nat, i: Nat) -> Real:
    return max(q_gr(k, min(i + 1, q_ng())) - q_gr(k, i), q_gr(k, i) - q_gr(k, i - 1)) + 0.000000001
def q_zc(j: Nat) -> Real:
    return (1 + q_eA()) * nZ(j % 4) * cm_rw(j // 4)
def q_cs(j: Nat) -> Real:
    return max(q_cs0(j), 0.000000000001)
@table(q_nc() + q_nt())
def q_Gc(j: Nat) -> Real:
    return q_cc(j) if j < q_nc() else q_zc(q_ns() + (j - q_nc()))
@table(q_nc() + q_nt())
def q_Gs(j: Nat) -> Real:
    return q_cs(j) if j < q_nc() else cm_rs((q_ns() + (j - q_nc())) // 4)
@table(q_nc() + q_nt(), 3)
def q_GX(j: Nat, k: Nat) -> Real:
    return q_cX(j, k) if j < q_nc() else nX((q_ns() + (j - q_nc())) % 4, k)
@table(q_nc() + q_nt())
def q_Gw(j: Nat) -> Real:
    return sqrt(q_Gc(j) * sqrt(pi * q_Gs(j)) ** 3)
@table(q_nc() + q_nt())
def q_Ks(j: Nat) -> Real:
    return max(q_Gs(j), q_ks0(j))
@table(q_nc() + q_nu())
def q_Lc(j: Nat) -> Real:
    return q_cc(j) if j < q_nc() else 0.1 * q_uq(j - q_nc())
@table(q_nc() + q_nu())
def q_Ls(j: Nat) -> Real:
    return q_cs(j) if j < q_nc() else a1_s
@table(q_nc() + q_nu(), 3)
def q_LX(j: Nat, k: Nat) -> Real:
    return q_cX(j, k) if j < q_nc() else q_uX(j - q_nc(), k)
def q_ua(k: Nat, i: Nat, j: Nat) -> Real:
    return 262144 * (q_zc(j) if k == 0 else 1) * exp((q_wd(k, i) ** 2 / 4 - (q_gr(k, i) - nX(j % 4, k)) ** 2) / cm_rs(j // 4))
@table(3, q_ng() + 1, q_nc() + q_nt())
def q_ub(k: Nat, i: Nat, j: Nat) -> Real:
    return 262144 * (q_Gc(j) * q_Gs(j) / 2 if k == 0 else 1) * exp((q_wd(k, i) ** 2 / 4 - (q_gr(k, i) - q_GX(j, k)) ** 2) / q_Ks(j))
@table(3, q_ng() + 1, q_nc() + q_nu())
def q_ly(k: Nat, i: Nat, j: Nat) -> Real:
    return -((q_gr(k, i) - q_LX(j, k)) ** 2 / q_Ls(j))
@table(3, q_ng(), q_nc() + q_nu())
def q_la(k: Nat, i: Nat, j: Nat) -> Real:
    return 262144 * (q_Lc(j) if k == 0 else 1) * cm_lo(q_ly(k, i, j), q_ly(k, i + 1, j))
@table(3, q_ng(), q_nc() + q_nu())
def q_lb(k: Nat, i: Nat, j: Nat) -> Real:
    return 262144 * (q_Lc(j) if k == 0 else 1) * cm_lo(q_ly(k, i + 1, j), q_ly(k, i, j))
@table(3, q_ng() + 1, q_ns())
def q_Ua(k: Nat, i: Nat, j: Nat) -> Nat:
    return a1_fl(q_ua(k, i, j)) + 1
@table(3, q_ng() + 1, q_nc() + q_nt())
def q_Ub(k: Nat, i: Nat, j: Nat) -> Nat:
    return a1_fl(q_ub(k, i, j)) + 1
@table(3, q_ng() + 1, q_nc() + q_nu())
def q_La(k: Nat, i: Nat, j: Nat) -> Nat:
    return 0 if i == 0 or i == q_ng() else a1_fl(min(q_la(k, i, j), q_lb(k, i - 1, j)))
assert all(q_gr(k, i) < q_gr(k, i + 1) and (q_gr(k, i + 1) - q_gr(k, i) <= q_wd(k, i) and q_gr(k, i + 1) - q_gr(k, i) <= q_wd(k, i + 1)) for k in range(3) for i in range(q_ng()))
assert all(q_gr(k, 0) <= nX(j % 4, k) and (nX(j % 4, k) <= q_gr(k, q_ng()) and all(q_ua(k, i, j) <= q_Ua(k, i, j) for i in range(q_ng() + 1))) for j in range(q_ns()) for k in range(3))
assert all(q_gr(k, 0) <= q_GX(j, k) and (q_GX(j, k) <= q_gr(k, q_ng()) and all(q_ub(k, i, j) <= q_Ub(k, i, j) for i in range(q_ng() + 1))) for j in range(q_nc() + q_nt()) for k in range(3))
assert all(0 <= q_Lc(j) and all(q_La(k, i, j) <= q_la(k, i, j) and q_La(k, i + 1, j) <= q_lb(k, i, j) for k in range(3) for i in range(q_ng())) for j in range(q_nc() + q_nu()))
@table(q_ng() + 1, q_nc() + q_nu())
def q_La2(c: Nat, j: Nat) -> Nat:
    return q_La(2, c, j)
@table(q_ng() + 1, q_nc() + q_nt())
def q_Ub2(c: Nat, j: Nat) -> Nat:
    return q_Ub(2, c, j)
def q_ck1(a: Nat, b: Nat) -> Nat:
    @table(q_nc() + q_nu())
    def p(j: Nat) -> Nat:
        return q_La(0, a, j) * q_La(1, b, j)
    @table(q_ng() + 1)
    def s(c: Nat) -> Nat:
        return sum(q_Ua(0, a, j) * q_Ua(1, b, j) * q_Ua(2, c, j) for j in range(q_ns()))
    return 0 if all(s(c) <= q_c0() or s(c) <= q_c0() + sum(p(j) * q_La2(c, j) for j in range(q_nc() + q_nu())) for c in range(q_ng() + 1)) else 1
def q_ck2(a: Nat, b: Nat) -> Nat:
    @table(q_nc() + q_nt())
    def p(j: Nat) -> Nat:
        return q_Ub(0, a, j) * q_Ub(1, b, j)
    return 0 if all(sum(p(j) * q_Ub2(c, j) for j in range(q_nc() + q_nt())) <= q_kap() for c in range(q_ng() + 1)) else 1
assert all(q_ck1(a, b) == 0 for a in range(q_ng() + 1) for b in range(q_ng() + 1))
assert all(q_ck2(a, b) == 0 for a in range(q_ng() + 1) for b in range(q_ng() + 1))
assert 0 < q_eT() and (0 < q_eA() and (0 < q_e0() and (0 < q_kp() and (q_ns() + q_nt() == 108 and all(0 <= q_Gc(j) for j in range(q_nc() + q_nt()))))))
assert q_c0() / real(262144) ** 3 + (1 + q_eA()) * 9 * 0.02683 + q_e0() <= q_mt() and q_eT() + q_kp() + q_kap() / real(262144) ** 3 + 0.0036 * (1 + q_eA()) <= 0.5
@table(8, q_M(), q_M())
def q_Zi(j: Nat, v: Nat, k: Nat) -> Nat:
    return a1_zz(q_Zl(j, v, k) + 256 * q_Zh(j, v, k), q_Zr(j, k), 2097152)
@table(8, q_M())
def q_Zs(j: Nat, v: Nat) -> Nat:
    return sum(q_Zi(j, v, k) for k in range(q_M()))
@table(q_M())
def q_Cs(p: Nat) -> Nat:
    return sum(q_Ci(p, k) for k in range(q_M()))
@table(8, q_M(), q_M())
def q_Z(j: Nat, v: Nat, p: Nat) -> Real:
    return (real(sum(q_Ci(p, k) * q_Zi(j, v, k) for k in range(q_M())) + q_M() * 4503599627370496) - real(2097152 * q_Cs(p) + 2147483648 * q_Zs(j, v))) * q_Cr(p) * q_Zc(j, v)
@table(q_nc() + q_nt(), q_nl())
def q_kk(j: Nat, k: Nat) -> Real:
    return (real(a1_zz(q_kl(j, k) + 256 * q_kh(j, k), 1, 2097152)) - 2097152) * q_ksc(k)
@table(q_M(), q_M())
def q_D(p: Nat, q: Nat) -> Real:
    return q_w(p) * q_w(q) * gs_im(q_s(p) + q_s(q), ((q_X(p, 0) - q_X(q, 0)) ** 2 + (q_X(p, 1) - q_X(q, 1)) ** 2 + (q_X(p, 2) - q_X(q, 2)) ** 2)) / (4 * pi)
@table(q_nc() + q_nt(), q_M())
def q_GD(i: Nat, q: Nat) -> Real:
    return q_Gw(i) * q_w(q) * gs_im(q_Gs(i) + q_s(q), ((q_GX(i, 0) - q_X(q, 0)) ** 2 + (q_GX(i, 1) - q_X(q, 1)) ** 2 + (q_GX(i, 2) - q_X(q, 2)) ** 2)) / (4 * pi)
@table(q_nl(), q_M())
def q_Dl1(b: Nat, p: Nat) -> Real:
    return sum(q_D(p, q) * q_Z(7, b, q) for q in range(q_M()))
@table(q_nl(), q_nl())
def q_Dl(b: Nat, a: Nat) -> Real:
    return sum(q_Z(7, a, p) * q_Dl1(b, p) for p in range(q_M()))
@table(q_nc() + q_nt(), q_nl())
def q_Wm(i: Nat, k: Nat) -> Real:
    return 2 * sum(q_GD(i, p) * q_Z(7, k, p) for p in range(q_M())) - sum(q_kk(i, a) * q_Dl(k, a) for a in range(q_nl())) - q_kp() * q_kk(i, k)
def q_GG(i: Nat, j: Nat) -> Real:
    return q_Gw(i) * q_Gw(j) * gs_im(q_Gs(i) + q_Gs(j), ((q_GX(i, 0) - q_GX(j, 0)) ** 2 + (q_GX(i, 1) - q_GX(j, 1)) ** 2 + (q_GX(i, 2) - q_GX(j, 2)) ** 2)) / (4 * pi)
assert psd(q_nc() + q_nt(), lambda i, j: (q_kp() if i == j else 0) - (2 * q_GG(i, j) if j < i else q_GG(i, j) if j == i else 0) + sum(q_Wm(i, k) * q_kk(j, k) for k in range(q_nl())))
@table(q_M(), q_M())
def q_U0(p: Nat, q: Nat) -> Real:
    return sum(0.1 * q_uq(i) * (q_S(p, q) * (sqrt(pi * a1_s) ** 3 * gs_cg(q_Ps(p, q) + a1_s, ((q_PX(p, q, 0) - q_uX(i, 0)) ** 2 + (q_PX(p, q, 1) - q_uX(i, 1)) ** 2 + (q_PX(p, q, 2) - q_uX(i, 2)) ** 2)))) for i in range(q_nu()))
@table(q_M(), q_M())
def q_U1(p: Nat, q: Nat) -> Real:
    return q_U0(p, q) + q_mt() * q_S(p, q)
@table(q_nu(), q_nu())
def q_uu(i: Nat, j: Nat) -> Real:
    return 0.1 * q_uq(i) * (0.1 * q_uq(j)) * exp(-(((q_uX(i, 0) - q_uX(j, 0)) ** 2 + (q_uX(i, 1) - q_uX(j, 1)) ** 2 + (q_uX(i, 2) - q_uX(j, 2)) ** 2) / (2 * a1_s)))
@table(q_nu(), q_nu(), 3)
def q_um(i: Nat, j: Nat, k: Nat) -> Real:
    return (q_uX(i, k) + q_uX(j, k)) / 2
def q_U2(p: Nat, q: Nat) -> Real:
    return sum(q_uu(i, j) * (q_S(p, q) * (sqrt(pi * (a1_s / 2)) ** 3 * gs_cg(q_Ps(p, q) + a1_s / 2, ((q_PX(p, q, 0) - q_um(i, j, 0)) ** 2 + (q_PX(p, q, 1) - q_um(i, j, 1)) ** 2 + (q_PX(p, q, 2) - q_um(i, j, 2)) ** 2)))) for i in range(q_nu()) for j in range(q_nu())) + 2 * q_mt() * q_U0(p, q) + q_mt() ** 2 * q_S(p, q)
@table(7, q_M(), q_M())
def q_K(j: Nat, p: Nat, q: Nat) -> Real:
    return q_S(p, q) * gs_m1(q_Ps(p, q), ((q_PX(p, q, 0) - nX(j, 0)) ** 2 + (q_PX(p, q, 1) - nX(j, 1)) ** 2 + (q_PX(p, q, 2) - nX(j, 2)) ** 2)) / (q_eA() * nZ(j)) if j < 4 else q_D(p, q) / q_eT() if j == 4 else q_S(p, q) / q_e0() if j == 5 else (1 / q_eT() / 4 - 0.5) * (q_S(p, q) * (6 / (q_s(p) + q_s(q)) - 4 * ((q_X(p, 0) - q_X(q, 0)) ** 2 + (q_X(p, 1) - q_X(q, 1)) ** 2 + (q_X(p, 2) - q_X(q, 2)) ** 2) / (q_s(p) + q_s(q)) ** 2)) + (1 + 1 / q_eA()) * sum(nZ(a) * (q_S(p, q) * gs_im(q_Ps(p, q), ((q_PX(p, q, 0) - nX(a, 0)) ** 2 + (q_PX(p, q, 1) - nX(a, 1)) ** 2 + (q_PX(p, q, 2) - nX(a, 2)) ** 2))) for a in range(4)) + q_U2(p, q) / q_e0() - q_U1(p, q)
@table(q_M(), q_M())
def q_SY(v: Nat, p: Nat) -> Real:
    return sum(q_S(p, q) * q_Z(6, v, q) for q in range(q_M()))
@table(q_M(), 7, q_M())
def q_W(v: Nat, j: Nat, p: Nat) -> Real:
    return (0 if j == 6 else 2 * (q_E(p, v) - q_SY(v, p)) + (-(2 * q_SY(v, p) / q_eA()) if j < 4 else q_SY(v, p) / q_eT() if j == 4 else 2 * sum(q_U1(p, q) * q_Z(6, v, q) for q in range(q_M())) / q_e0())) - (q_K(j, p, p) * q_Z(j, v, p) + 2 * sum(q_K(j, p, q) * q_Z(j, v, q) for q in range(p)))
@table(q_M(), q_nl())
def q_lR(v: Nat, k: Nat) -> Real:
    return sum(q_Z(7, k, p) * (q_E(p, v) - q_SY(v, p)) for p in range(q_M()))
@table(q_M(), q_M())
def q_h0(v: Nat, u: Nat) -> Real:
    return sum(q_Z(j, v, p) * q_W(u, j, p) for j in range(7) for p in range(q_M())) - sum(q_lR(v, k) * q_lR(u, k) for k in range(q_nl()))
@table(q_M(), q_M())
def q_h(v: Nat, u: Nat) -> Real:
    return (q_h0(v, u) + q_h0(u, v)) / 2

def q_np() -> Nat: ...
def q_MF() -> Nat: ...
def q_MG() -> Nat: ...
def q_ni() -> Nat: ...
def q_P(i: Nat) -> Nat: ...
def q_Q(i: Nat) -> Nat: ...
def q_ix(p: Nat, q: Nat) -> Nat: ...
def q_Xi(a: Nat, b: Nat, i: Nat) -> Nat: ...
def q_FY(m: Nat, r: Nat) -> Real: ...
@table(q_ni(), q_ni(), q_np())
def q_Xs(a: Nat, b: Nat, i: Nat) -> Real:
    return (real(q_Xi(a, b, i)) - 32768) / 32768
def q_R4(p: Nat, q: Nat, r: Nat, s: Nat) -> Real:
    return q_S(p, r) * q_S(q, s) * gs_R(q_Ps(p, r) + q_Ps(q, s), ((q_PX(p, r, 0) - q_PX(q, s, 0)) ** 2 + (q_PX(p, r, 1) - q_PX(q, s, 1)) ** 2 + (q_PX(p, r, 2) - q_PX(q, s, 2)) ** 2))
@table(q_MF(), q_MF(), 16, 16)
def q_R5(q: Nat, s: Nat, p: Nat, r: Nat) -> Real:
    return q_R4(p, q, r, s) if r <= p and s <= q else 0
def q_R6(p: Nat, q: Nat, r: Nat, s: Nat) -> Real:
    return q_R5(max(q, s), min(q, s), max(p, r), min(p, r)) if max(p, r) < 16 and max(q, s) < q_MF() else q_R4(p, q, r, s)
@table(q_np(), q_np() + 1)
def q_R0(i: Nat, j: Nat) -> Real:
    return q_R6(q_P(i), q_Q(i), q_P(j), q_Q(j)) if j <= i else q_R6(q_P(i), q_Q(i), q_Q(j - 1), q_P(j - 1))
@table(q_np(), q_np() + 1)
def q_R1(i: Nat, j: Nat) -> Real:
    return q_R0(i, j) + q_R0(j, i + 1) if j <= i else q_R0(j - 1, i) - q_R0(i, j)
def q_Rs(t: Nat, i: Nat, j: Nat) -> Real:
    return q_R1(max(i, j), min(i, j)) if t == 0 else q_R1(min(i, j), max(i, j) + 1)
@table(q_ni(), q_ni(), q_np())
def q_Xp(a: Nat, b: Nat, j: Nat) -> Real:
    return (q_Xs(a, b, j) + q_Xs(b, a, j)) / 2 if a <= b else (q_Xs(a, b, j) - q_Xs(b, a, j)) / 2
@table(q_np(), q_ni(), q_ni())
def q_RT(i: Nat, a: Nat, b: Nat) -> Real:
    return sum(q_Xp(a, b, j) * q_R1(max(i, j), min(i, j)) for j in range(q_np())) if a <= b else sum(q_Xp(a, b, j) * q_R1(min(i, j), max(i, j) + 1) for j in range(q_np()))
@table(q_ni(), q_ni(), q_np())
def q_RF(a: Nat, b: Nat, i: Nat) -> Real:
    return q_RT(i, a, b) if a == b else (q_RT(i, a, b) - q_RT(i, b, a) if a < b else q_RT(i, b, a) + q_RT(i, a, b))
@table(16 * q_MF(), 2, 4 * q_MF())
def q_G1(i: Nat, t: Nat, m: Nat) -> Real:
    return sum(q_gam(p, m // q_MF()) * q_Rs(t, i, p * q_MF() + m % q_MF()) for p in range(16))
@table(4 * q_MF(), 2, 4 * q_MF())
def q_G2(a: Nat, t: Nat, b: Nat) -> Real:
    return sum(q_gam(p, a // q_MF()) * q_G1(p * q_MF() + a % q_MF(), t, b) for p in range(16))
@table(4 * q_MF(), 2, 4 * q_MG())
def q_G3(i: Nat, t: Nat, m: Nat) -> Real:
    return sum(q_FY(m, r) * q_G2(i, t, m // q_MG() * q_MF() + r) for r in range(q_MF()))
@table(4 * q_MG(), 2, 4 * q_MG())
def q_G4(b: Nat, t: Nat, a: Nat) -> Real:
    return sum(q_FY(a, r) * q_G3(a // q_MG() * q_MF() + r, t, b) for r in range(q_MF()))
@table(4 * q_MG(), q_M())
def q_FL(m: Nat, v: Nat) -> Real:
    return sum(q_FY(m, r) * q_E(r, v) for r in range(q_MF()))
@table(q_M(), 4, q_M())
def q_J0(v: Nat, c: Nat, w: Nat) -> Real:
    return sum(q_FL(c * q_MG() + k, v) * q_FL(c * q_MG() + k, w) for k in range(q_MG())) if w <= v else 0
@table(4, q_M(), q_M())
def q_J(c: Nat, v: Nat, w: Nat) -> Real:
    return q_J0(max(v, w), c, min(v, w))
@table(q_ni(), q_ni(), 4 * q_MF())
def q_RG(a: Nat, b: Nat, m: Nat) -> Real:
    return sum(q_gam(p, m // q_MF()) * q_RF(a, b, p * q_MF() + m % q_MF()) for p in range(16))
@table(4 * q_MG(), q_ni(), q_ni())
def q_RY(m: Nat, a: Nat, b: Nat) -> Real:
    return sum(q_FY(m, r) * q_RG(a, b, m // q_MG() * q_MF() + r) for r in range(q_MF()))
@table(q_M(), q_ni(), q_ni(), 4)
def q_Cc(v: Nat, a: Nat, b: Nat, c: Nat) -> Real:
    return sum(q_RY(c * q_MG() + k, a, b) * q_FL(c * q_MG() + k, v) for k in range(q_MG()))
@table(q_ni(), q_ni(), q_ni(), q_ni())
def q_RR(a: Nat, b: Nat, p: Nat, q: Nat) -> Real:
    return sum(q_Xs(a, b, i) * q_RF(p, q, i) for i in range(q_np()))
def q_e1(n: Nat, m: Nat, a: Nat, b: Nat, p: Nat, q: Nat) -> Real:
    return (-(q_RR(a, b, p, q) / 2) if p < n else 0) if q < m else (((q_J(p, b, q) if a == p else 0) - q_Cc(q, a, b, p)) if p < 4 else 0)
def q_X1(a: Nat, b: Nat, p: Nat, q: Nat) -> Nat:
    return q_Xi(a, b, q_ix(p, q)) if q_ix(p, q) < q_np() else 32768
@table(q_M(), q_ni(), q_ni(), q_M())
def q_Xd(p: Nat, a: Nat, b: Nat, q: Nat) -> Nat:
    return q_X1(a, b, p, q) + q_X1(b, a, q, p)
@table(q_M(), q_M())
def q_ET(v: Nat, p: Nat) -> Nat:
    return q_Ei(p, v)
@table(q_M())
def q_Es(v: Nat) -> Nat:
    return sum(q_ET(v, p) for p in range(q_M()))
@table(q_M(), q_ni(), q_ni())
def q_Xr(p: Nat, a: Nat, b: Nat) -> Nat:
    return sum(q_Xd(p, a, b, q) for q in range(q_M()))
@table(q_M(), q_ni(), q_ni(), q_M())
def q_Xe(p: Nat, a: Nat, b: Nat, w: Nat) -> Nat:
    return (sum(q_Xd(p, a, b, q) * q_ET(w, q) for q in range(q_M())) + (q_M() + 1) * 140737488355328 - (2147483648 * q_Xr(p, a, b) + 65536 * q_Es(w))) if a <= b else 1
@table(q_M(), q_ni(), q_ni(), q_M())
def q_Xlo(w: Nat, a: Nat, b: Nat, p: Nat) -> Nat:
    return q_Xe(p, a, b, w) % 16777216
@table(q_M(), q_ni(), q_ni(), q_M())
def q_Xhi(w: Nat, a: Nat, b: Nat, p: Nat) -> Nat:
    return q_Xe(p, a, b, w) // 16777216
def q_XE0(p: Nat, a: Nat, b: Nat, w: Nat) -> Real:
    return (real(q_Xe(p, a, b, w)) - 140737488355328) / 35184372088832
@table(q_M(), q_ni(), q_ni())
def q_Xc(w: Nat, a: Nat, b: Nat) -> Real:
    return 2 * sum(q_XE0(p, a, b, w) for p in range(q_M()))
@table(q_M(), q_ni(), q_ni(), 4)
def q_XE1(w: Nat, a: Nat, b: Nat, p: Nat) -> Real:
    return q_XE0(p, a, b, w)
@table(q_M(), q_ni(), q_ni(), 4)
def q_XE2(v: Nat, a: Nat, b: Nat, q: Nat) -> Real:
    return sum(q_E(p, v) * ((real(q_Xd(p, a, b, q)) - 65536) / 32768) for p in range(q_M()))
@table(q_M(), q_ni(), q_ni(), q_M())
def q_F0(v: Nat, a: Nat, b: Nat, w: Nat) -> Real:
    return ((real(sum(q_ET(v, p) * q_Xlo(w, a, b, p) for p in range(q_M()))) / 16777216 + real(sum(q_ET(v, p) * q_Xhi(w, a, b, p) for p in range(q_M()))) - 8388608 * real(q_Es(v))) / 2251799813685248 - q_Xc(w, a, b) + sum(q_E1(p, v) * q_XE1(w, a, b, p) + q_XE2(v, a, b, p) * q_E1(p, w) for p in range(4))) if a <= b else 0
def q_ff(n: Nat, m: Nat, a: Nat, b: Nat, p: Nat, q: Nat) -> Real:
    return (q_F0(p, a, b, q) if a <= b else q_F0(q, b, a, p)) + q_e1(n, m, a, b, p, q) + q_e1(m, n, b, a, q, p)
assert 16 * q_MF() <= q_np() and all(q_P(p * q_MF() + r) == p and q_Q(p * q_MF() + r) == r for p in range(16) for r in range(q_MF()))
assert all(q_P(i) < q_M() and q_Q(i) < q_M() and q_ix(q_P(i), q_Q(i)) == i for i in range(q_np()))
assert all(q_np() <= q_ix(p, q) or (q_P(q_ix(p, q)) == p and q_Q(q_ix(p, q)) == q) for p in range(q_M()) for q in range(q_M()))
assert all(0 < q_Xe(p, a, b, w) for p in range(q_M()) for a in range(q_ni()) for b in range(q_ni()) for w in range(q_M()))
assert all(psd(4 * q_MG(), lambda a, b: (1 if a == b else 0) - q_G4(b, t, a)) for t in range(2))

def q_up() -> Nat: ...
def q_NI() -> Nat: ...
def q_nL() -> Nat: ...
def q_nx() -> Nat: ...
def q_nT() -> Nat: ...
def q_nb() -> Nat: ...
def q_EL() -> Real: ...
def q_li(l: Nat) -> Nat: ...
def q_lj(l: Nat) -> Nat: ...
def q_lx(i: Nat, j: Nat) -> Nat: ...
def q_ai(l: Nat, s: Nat, p: Nat) -> Nat: ...
def q_ti(I: Nat, s: Nat) -> Nat: ...
def q_md(I: Nat, s: Nat, t: Nat) -> Nat: ...
def q_bb(I: Nat, s: Nat, t: Nat) -> Real: ...
def q_LA(I: Nat, s: Nat, l: Nat) -> Nat: ...
def q_ts(j: Nat) -> Nat: ...
def q_ky(j: Nat, c: Nat) -> Nat: ...
def q_De(j: Nat) -> Real: ...
def q_Di(j: Nat, v: Nat) -> Nat: ...
def q_na(j: Nat) -> Nat: ...
def q_ls(j: Nat, r: Nat) -> Nat: ...
def q_si(j: Nat, r: Nat) -> Nat: ...
def q_of(j: Nat) -> Nat: ...
def q_gb(k: Nat, z: Nat) -> Nat: ...
def q_ct(K: Nat) -> Nat: ...
def q_lk(K: Nat, r: Nat) -> Nat: ...
def q_rk(x: Nat) -> Nat: ...
def q_pl(I: Nat) -> Nat: ...
def q_sz(b: Nat) -> Nat: ...
def q_el(b: Nat, r: Nat) -> Nat: ...
def q_cn() -> Real:
    return sum(nZ(a) * nZ(b) / sqrt(sum((nX(a, k) - nX(b, k)) ** 2 for k in range(3))) for a in range(4) for b in range(a)) - 7 * (q_mt() + 0.05) - sum(q_uq(a) * (0.1 * exp(-0.0035 * ((q_uX(a, 0) - q_uX(b, 0)) ** 2 + (q_uX(a, 1) - q_uX(b, 1)) ** 2 + (q_uX(a, 2) - q_uX(b, 2)) ** 2))) * q_uq(b) for a in range(q_nu()) for b in range(q_nu())) / 2
@table(1)
def q_cE(z: Nat) -> Real:
    return q_cn() - q_EL()
def q_hs(s: Nat, p: Nat, t: Nat, q: Nat) -> Real:
    return q_h(p, q) if s == t else 0
def q_fm(l: Nat, s: Nat, p: Nat, t: Nat, q: Nat) -> Real:
    return q_ff(b_ns(q_ni(), s), b_ns(q_ni(), t), b_ob(q_ni(), q_li(l)), b_ob(q_ni(), q_lj(l)), p, q) if s == b_sp(q_ni(), q_li(l)) and t == b_sp(q_ni(), q_lj(l)) else 0
def q_Fa(l: Nat, s: Nat, p: Nat, t: Nat, q: Nat) -> Real:
    return q_fm(l, s, p, t, q) - q_fm(l, t, q, s, p)
def q_gl(l: Nat) -> Nat:
    return b_sp(q_ni(), q_li(l)) + b_sp(q_ni(), q_lj(l))
def q_xk(x: Nat) -> Nat:
    return (x - (q_nL() + (q_ni() + 4))) // q_nL()
def q_xl(x: Nat) -> Nat:
    return (x - (q_nL() + (q_ni() + 4))) % q_nL()
@table(q_nx(), 2, q_M())
def q_Sv(x: Nat, s: Nat, p: Nat) -> Real:
    return 0 if x < q_nL() else (q_hs(s, p, b_sp(q_ni(), x - q_nL()), b_ob(q_ni(), x - q_nL())) if x < q_nL() + (q_ni() + 4) else q_Fa(q_xl(x), s, p, b_sp(q_ni(), q_xk(x)), b_ob(q_ni(), q_xk(x))))
def q_zr() -> Real:
    return 0
@table(q_nx(), q_nx())
def q_g0(x: Nat, y: Nat) -> Real:
    return (2 * q_Fa(y, b_sp(q_ni(), q_li(x)), b_ob(q_ni(), q_li(x)), b_sp(q_ni(), q_lj(x)), b_ob(q_ni(), q_lj(x))) if y < q_nL() else 0) if x < q_nL() else ((0 if y < q_nL() else (q_hs(b_sp(q_ni(), x - q_nL()), b_ob(q_ni(), x - q_nL()), b_sp(q_ni(), y - q_nL()), b_ob(q_ni(), y - q_nL())) if y < q_nL() + (q_ni() + 4) else 0)) if x < q_nL() + (q_ni() + 4) else 0)
@table(q_nL(), 3, q_M())
def q_al(l: Nat, s: Nat, p: Nat) -> Real:
    return exp((real(q_ai(l, s, p)) - 100) / 12)
@table(q_nL(), 2, q_M(), q_M())
def q_Tt(l: Nat, s: Nat, p: Nat, q: Nat) -> Real:
    return q_al(l, s, p) / (q_al(l, s, p) + q_al(l, q_gl(l) - s, q)) * q_Fa(l, s, p, q_gl(l) - s, q)
@table(q_M(), 2, 2, q_nL(), q_nL())
def q_r0(p: Nat, s: Nat, t: Nat, l: Nat, k: Nat) -> Real:
    return sum(q_Tt(l, s, p, b_ns(q_ni(), t) + w) * q_Tt(k, s, p, b_ns(q_ni(), t) + w) for w in range((q_M() - b_ns(q_ni(), t)))) if k <= l and q_gl(l) == s + t and q_gl(k) == s + t else 0
@table(q_nT(), q_M())
def q_Dv(j: Nat, v: Nat) -> Real:
    return exp((real(q_Di(j, v)) - 128) / 12)
@table(q_nT(), q_M())
def q_iD(j: Nat, v: Nat) -> Real:
    return 1 / q_Dv(j, v)
def q_Wc(j: Nat, s: Nat, t: Nat, l: Nat, k: Nat) -> Real:
    return sum(q_r0(b_ns(q_ni(), s) + v, s, t, max(l, k), min(l, k)) * q_iD(j, v) for v in range((q_M() - b_ns(q_ni(), s)))) if q_gl(l) == s + t else 0
def q_lam(I: Nat, s: Nat, t: Nat, l: Nat) -> Real:
    return q_bb(I, s, t) * exp(-real(q_LA(I, s, l)) / 4)
def q_s2(I: Nat, l: Nat) -> Real:
    return b_sa(I, q_lj(l)) * b_sa(b_fl(I, q_lj(l)), q_li(l))
def q_t2(I: Nat, l: Nat) -> Nat:
    return b_fl(b_fl(I, q_lj(l)), q_li(l))
@table(q_NI(), q_nx())
def q_sg(I: Nat, x: Nat) -> Real:
    return q_s2(I, x) if x < q_nL() else (b_sa(I, x - q_nL()) if x < q_nL() + (q_ni() + 4) else b_sc(I, q_xk(x)) * q_s2(b_fl(I, q_xk(x)), q_xl(x)))
@table(q_NI(), q_nx())
def q_tg(I: Nat, x: Nat) -> Nat:
    return q_t2(I, x) if x < q_nL() else (b_fl(I, x - q_nL()) if x < q_nL() + (q_ni() + 4) else q_t2(b_fl(I, q_xk(x)), q_xl(x)))
@table(q_NI(), 2)
def q_nn(I: Nat, s: Nat) -> Nat:
    return b_nn(q_ni(), I, s)
def q_Ne(s: Nat) -> Nat:
    return q_up() if s == 0 else (7 - q_up() if s == 1 else 0)
def q_kr(I: Nat, s: Nat) -> Real:
    return real(q_Ne(s)) - real(q_nn(I, s))
@table(q_NI())
def q_vl(I: Nat) -> Nat:
    return 1 if q_nn(I, 0) <= q_Ne(0) and q_nn(I, 1) <= q_Ne(1) else 0
@table(q_NI(), 2)
def q_lv(I: Nat, s: Nat) -> Nat:
    return 1 if q_vl(I) == 1 and q_nn(I, s) < q_Ne(s) else 0
@table(q_nT(), q_nx())
def q_ps(j: Nat, x: Nat) -> Nat:
    return q_na(j) - sum(q_na(j) - r if q_ls(j, r) == x else 0 for r in range(q_na(j)))
@table(q_nT(), q_nx())
def q_sc(j: Nat, r: Nat) -> Real:
    return exp(-real(q_si(j, r)) / 8) if r < q_na(j) else 0
def q_Gt(j: Nat, r: Nat, s: Nat) -> Real:
    z = q_of(j) + max(r, s) * (max(r, s) + 1) // 2 + min(r, s)
    return (real(a1_zz(q_gb(0, z) + 256 * q_gb(1, z) + 65536 * q_gb(2, z), 1, 16777216)) - 16777216) * (q_sc(j, r) * q_sc(j, s))
def q_Ht(j: Nat, s: Nat, v: Nat, w: Nat) -> Real:
    return q_h(b_ns(q_ni(), s) + v, b_ns(q_ni(), s) + w) + sum(real(q_ky(j, c)) * q_J(c, b_ns(q_ni(), s) + v, b_ns(q_ni(), s) + w) for c in range(4))
def q_Gx(j: Nat, x: Nat, y: Nat) -> Real:
    return q_Gt(j, q_ps(j, x), q_ps(j, y)) if q_ps(j, x) < q_na(j) and q_ps(j, y) < q_na(j) else 0
def q_dc(I: Nat, s: Nat, t: Nat, l: Nat, k: Nat) -> Real:
    return q_Wc(q_ti(I, s), s, t, l, k) / q_bb(I, s, t) if q_md(I, s, t) == 0 else (q_Wc(q_ti(I, s), s, t, l, l) / q_lam(I, s, t, l) if l == k else 0)
def q_us(I: Nat, s: Nat, t: Nat) -> Real:
    return q_bb(I, s, t) * (q_kr(I, t) - (1 if s == t else q_zr())) if q_md(I, s, t) == 0 else sum(q_lam(I, s, t, l) if q_gl(l) == s + t and q_sg(I, l) != 0 else 0 for l in range(q_nL()))
def q_Ct(I: Nat, x: Nat, y: Nat) -> Real:
    return q_g0(x, y) - sum(q_Gx(q_ti(I, s), x, y) + ((q_dc(I, s, 0, x, y) + q_dc(I, s, 1, x, y) if y < q_nL() else 0) if x < q_nL() else 0) if q_lv(I, s) == 1 else 0 for s in range(2))
def q_M2(I: Nat, x: Nat, L: Nat, y: Nat) -> Real:
    return (0 if q_sg(I, y) == 0 else q_sg(I, y) * q_Ct(I, x, y)) if q_tg(I, y) == L else 0
def q_M1(I: Nat, x: Nat, L: Nat) -> Real:
    return 0 if q_sg(I, x) == 0 else q_sg(I, x) * sum(q_M2(I, x, L, q_lk(L + q_NI() - I, r)) for r in range(q_ct(L + q_NI() - I)))
def q_dg(I: Nat) -> Real:
    return q_cE(0) - sum(q_kr(I, s) * q_De(q_ti(I, s)) if q_lv(I, s) == 1 else 0 for s in range(2))
def q_bl(I: Nat) -> Nat:
    return q_nn(I, 0) * (8 - q_up()) + q_nn(I, 1)
@table(q_NI(), 420)
def q_Mb(I: Nat, r: Nat) -> Real:
    return sum(q_M1(q_tg(I, x), x, q_el(q_bl(I), r)) for x in range(q_nx())) if q_bl(I) < q_nb() and q_vl(I) == 1 and r < q_sz(q_bl(I)) else 0
assert 4 <= q_ni() and q_ni() <= 8 and 16 <= q_M() and q_up() <= 7 and q_NI() == 2 ** (q_ni() + 4) and q_nx() == q_nL() + (q_ni() + 4) + (q_ni() + 4) * q_nL()
assert all(q_li(l) < q_lj(l) and q_lj(l) < q_ni() + 4 and q_lx(q_li(l), q_lj(l)) == l for l in range(q_nL()))
assert all(q_lx(i, j) < q_nL() and q_li(q_lx(i, j)) == i and q_lj(q_lx(i, j)) == j for j in range(q_ni() + 4) for i in range(j))
assert all(q_tg(I, x) < q_NI() and q_tg(q_tg(I, x), x) == I and (q_sg(I, x) == 0 or (q_rk(x) < q_ct(q_tg(I, x) + q_NI() - I) and q_lk(q_tg(I, x) + q_NI() - I, q_rk(x)) == x)) for I in range(q_NI()) for x in range(q_nx()))
assert all(q_lk(K, r) < q_nx() and q_rk(q_lk(K, r)) == r for K in range(2 * q_NI()) for r in range(q_ct(K)))
assert all(q_vl(I) != 1 or (q_bl(I) < q_nb() and q_pl(I) < q_sz(q_bl(I)) and q_el(q_bl(I), q_pl(I)) == I) for I in range(q_NI()))
assert all(q_vl(q_el(b, r)) == 1 and q_bl(q_el(b, r)) == b and q_el(b, r) < q_NI() and q_pl(q_el(b, r)) == r for b in range(q_nb()) for r in range(q_sz(b)))
assert all(q_lv(I, s) != 1 or (q_ti(I, s) < q_nT() and q_ts(q_ti(I, s)) == s and all(q_ky(q_ti(I, s), c) == b_bit(I, c) + b_bit(I, q_ni() + c) for c in range(4)) and all(0 < q_bb(I, s, t) for t in range(2)) and q_us(I, s, 0) + q_us(I, s, 1) <= 1 and all(q_ps(q_ti(I, s), x) < q_na(q_ti(I, s)) or q_sg(I, x) == 0 or all(q_Sv(x, s, b_ns(q_ni(), s) + v) == 0 for v in range((q_M() - b_ns(q_ni(), s)))) for x in range(q_nx()))) for I in range(q_NI()) for s in range(2))
assert all(psd(q_sz(b), lambda r, s: q_Mb(q_el(b, r), s) + (q_dg(q_el(b, r)) if q_el(b, r) == q_el(b, s) else 0)) for b in range(q_nb()))
def q_TM(j: Nat, s: Nat, n: Nat, a: Nat, b: Nat) -> Real:
    return (q_Ht(j, s, a, b) + (q_De(j) - q_Dv(j, a) if a == b else 0) if b < n else 2 * q_Sv(q_ls(j, b - n), s, b_ns(q_ni(), s) + a)) if a < n else (0 if b < n else q_Gt(j, a - n, b - n))
assert all(0 <= q_De(j) and all(q_ls(j, r) < q_nx() and q_ps(j, q_ls(j, r)) == r for r in range(q_na(j))) and all(q_na(j) <= q_ps(j, x) or q_ls(j, q_ps(j, x)) == x for x in range(q_nx())) and psd((q_M() - b_ns(q_ni(), q_ts(j))) + q_na(j), lambda a, b: q_TM(j, q_ts(j), (q_M() - b_ns(q_ni(), q_ts(j))), a, b)) for j in range(q_nT()))

def y_ti(p: Nat, q: Nat) -> Nat:
    return p * (p + 1) // 2 + q if q <= p else q * (q + 1) // 2 + p

def y_sw(up: Nat, s: Nat, i: Nat) -> Nat:
    return (i + up if i + up < 7 and s // 2 ** i % 2 == 1 else i) if i < up else (i - up if s // 2 ** (i - up) % 2 == 1 else i)

def y_i(m: Nat) -> Nat:
    return 1 if m < 1 else 2 if m < 3 else 3 if m < 6 else 4 if m < 10 else 5 if m < 15 else 6

def y_j(m: Nat) -> Nat:
    return m - y_i(m) * (y_i(m) - 1) // 2

def y_sk(m: Nat, k: Nat) -> Nat:
    return k if k < y_j(m) else k + 1 if k + 1 < y_i(m) else k + 2

def y_cmp(a: Nat, b: Nat) -> Real:
    return real(1) if a < b else -real(1) if b < a else real(0)

def d_yup() -> Nat: ...
def d_yP() -> Nat: ...
def d_yn() -> Nat: ...
def d_yK() -> Nat: ...
def d_yD() -> Nat: ...
def d_yE() -> Real: ...
def d_ys0(p: Nat) -> Real: ...
def d_yX(p: Nat, k: Nat) -> Real: ...
def d_yC(i: Nat, p: Nat) -> Real: ...
def d_yp(m: Nat) -> Nat: ...
def d_yq(m: Nat) -> Nat: ...
def d_yc(k: Nat) -> Real: ...
def d_ya(k: Nat, i: Nat) -> Nat: ...
def d_yix(t: Nat) -> Nat: ...
def d_yd(d: Nat, i: Nat) -> Nat: ...
def d_ylo(d: Nat) -> Nat: ...
def d_yln(d: Nat) -> Nat: ...
def d_yo0(x: Nat) -> Nat: ...
def d_yo1(x: Nat) -> Nat: ...
def d_yo2(x: Nat) -> Nat: ...
def d_yrk(x: Nat) -> Nat: ...
def d_yle(x: Nat) -> Nat: ...
def d_yo(x: Nat) -> Nat:
    return d_yo0(x) + 21 * (d_yo1(x) + 256 * d_yo2(x))
@table(d_yP())
def d_ys(p: Nat) -> Real:
    return max(d_ys0(p), 0.000000000001)
@table(d_yP())
def d_yw(p: Nat) -> Real:
    return sqrt(sqrt(2 * pi * d_ys(p))) ** 3
@table(d_yP(), d_yP())
def d_yS(p: Nat, q: Nat) -> Real:
    return d_yw(p) * d_yw(q) * gs_cg(d_ys(p) + d_ys(q), ((d_yX(p, 0) - d_yX(q, 0)) ** 2 + (d_yX(p, 1) - d_yX(q, 1)) ** 2 + (d_yX(p, 2) - d_yX(q, 2)) ** 2))
@table(d_yP(), d_yP())
def d_yPs(p: Nat, q: Nat) -> Real:
    return d_ys(p) * d_ys(q) / (d_ys(p) + d_ys(q))
@table(d_yP(), d_yP(), 3)
def d_yPX(p: Nat, q: Nat, k: Nat) -> Real:
    return (d_ys(q) * d_yX(p, k) + d_ys(p) * d_yX(q, k)) / (d_ys(p) + d_ys(q))
@table(d_yP(), d_yP())
def d_yH(p: Nat, q: Nat) -> Real:
    return d_yS(p, q) * (6 / (d_ys(p) + d_ys(q)) - 4 * ((d_yX(p, 0) - d_yX(q, 0)) ** 2 + (d_yX(p, 1) - d_yX(q, 1)) ** 2 + (d_yX(p, 2) - d_yX(q, 2)) ** 2) / (d_ys(p) + d_ys(q)) ** 2) / 2 - sum(nZ(a) * (d_yS(p, q) * gs_im(d_yPs(p, q), ((d_yPX(p, q, 0) - nX(a, 0)) ** 2 + (d_yPX(p, q, 1) - nX(a, 1)) ** 2 + (d_yPX(p, q, 2) - nX(a, 2)) ** 2))) for a in range(4))
@table(d_yn(), d_yP())
def d_ySC(i: Nat, p: Nat) -> Real:
    return sum(d_yS(p, q) * d_yC(i, q) for q in range(d_yP()))
@table(d_yn(), d_yn())
def d_yW(i: Nat, j: Nat) -> Real:
    return sum(d_yC(j, p) * d_ySC(i, p) for p in range(d_yP())) - sum(d_yW(k, j) * d_yW(k, i) / d_yW(k, k) for k in range(i))
@table(d_yn(), d_yP())
def d_yU(i: Nat, p: Nat) -> Real:
    return (d_yC(i, p) - sum(d_yW(k, i) / sqrt(d_yW(k, k)) * d_yU(k, p) for k in range(i))) / sqrt(d_yW(i, i))
@table(d_yn(), d_yP())
def d_yh1(j: Nat, p: Nat) -> Real:
    return sum(d_yH(p, q) * d_yU(j, q) for q in range(d_yP()))
@table(d_yn(), d_yn())
def d_yh(i: Nat, j: Nat) -> Real:
    return sum(d_yU(i, p) * d_yh1(j, p) for p in range(d_yP())) / 3
@table(y_ti(d_yP(), 0), y_ti(d_yP(), 0))
def d_yg0(m: Nat, l: Nat) -> Real:
    return d_yS(d_yp(m), d_yq(m)) * d_yS(d_yp(l), d_yq(l)) * gs_im(d_yPs(d_yp(m), d_yq(m)) + d_yPs(d_yp(l), d_yq(l)), ((d_yPX(d_yp(m), d_yq(m), 0) - d_yPX(d_yp(l), d_yq(l), 0)) ** 2 + (d_yPX(d_yp(m), d_yq(m), 1) - d_yPX(d_yp(l), d_yq(l), 1)) ** 2 + (d_yPX(d_yp(m), d_yq(m), 2) - d_yPX(d_yp(l), d_yq(l), 2)) ** 2)) if l <= m else real(0)
def d_yg(m: Nat, l: Nat) -> Real:
    return d_yg0(m, l) if l <= m else d_yg0(l, m)
@table(y_ti(d_yP(), 0), d_yn(), d_yP())
def d_yg1(m: Nat, l: Nat, r: Nat) -> Real:
    return sum(d_yU(l, s) * d_yg(m, y_ti(r, s)) for s in range(d_yP()))
@table(y_ti(d_yP(), 0), y_ti(d_yn(), 0))
def d_yg2(m: Nat, K: Nat) -> Real:
    return sum(d_yU(d_yp(K), r) * d_yg1(m, d_yq(K), r) for r in range(d_yP()))
@table(y_ti(d_yn(), 0), d_yn(), d_yP())
def d_yg3(K: Nat, j: Nat, p: Nat) -> Real:
    return sum(d_yU(j, q) * d_yg2(y_ti(p, q), K) for q in range(d_yP()))
@table(y_ti(d_yn(), 0), y_ti(d_yn(), 0))
def d_yg4(K: Nat, I: Nat) -> Real:
    return sum(d_yU(d_yp(I), p) * d_yg3(K, d_yq(I), p) for p in range(d_yP()))
@table(1)
def d_ycn(z: Nat) -> Real:
    return (sum(nZ(a) * nZ(b) / sqrt(sum((nX(a, k) - nX(b, k)) ** 2 for k in range(3))) for a in range(4) for b in range(a)) - d_yE()) / 21
def d_yg5(p: Nat, q: Nat, r: Nat, s: Nat) -> Real:
    return d_yg4(y_ti(r // 2, s // 2), y_ti(p // 2, q // 2))
def d_yG(p: Nat, q: Nat, r: Nat, s: Nat) -> Real:
    return ((d_yg5(p, q, r, s) + d_yh(p // 2, q // 2) + d_ycn(0) if p == q else d_yg5(p, q, r, s) + d_yh(p // 2, q // 2)) if r == s else d_yg5(p, q, r, s)) if p % 2 == q % 2 and r % 2 == s % 2 else real(0)
@table(d_yK() * 8, 7)
def d_yA(t: Nat, i: Nat) -> Nat:
    return 2 * d_ya(t // 8, y_sw(d_yup(), t % 8, i)) + (0 if i < d_yup() else 1)
def d_yt(t: Nat) -> Real:
    return d_yc(t // 8) * prod(y_cmp(d_yA(t, j), d_yA(t, i)) for i in range(7) for j in range(i))
@table(d_yD())
def d_ycd(d: Nat) -> Real:
    return sum(d_yt(d_ylo(d) + r) if d_yix(d_ylo(d) + r) == d else real(0) for r in range(d_yln(d)))
def d_ye(e: Nat, k: Nat) -> Nat:
    return d_yd(e // 21, y_sk(e % 21, k))
@table(d_yD() * 21)
def d_yk(x: Nat) -> Nat:
    return d_ye(d_yo(x), 0) + 256 * (d_ye(d_yo(x), 1) + 256 * (d_ye(d_yo(x), 2) + 256 * (d_ye(d_yo(x), 3) + 256 * d_ye(d_yo(x), 4))))
@table(d_yD() * 21)
def d_yI(x: Nat) -> Nat:
    return d_yd(d_yo(x) // 21, y_i(d_yo(x) % 21))
@table(d_yD() * 21)
def d_yJ(x: Nat) -> Nat:
    return d_yd(d_yo(x) // 21, y_j(d_yo(x) % 21))
@table(d_yD() * 21)
def d_yv(x: Nat) -> Real:
    return d_ycd(d_yo(x) // 21) * (-real(1)) ** (y_i(d_yo(x) % 21) + y_j(d_yo(x) % 21))
def d_yG4(p: Nat, q: Nat, r: Nat, s: Nat) -> Real:
    return d_yG(p, q, r, s) - d_yG(p, s, r, q) - d_yG(r, q, p, s) + d_yG(r, s, p, q)
def d_yf(x: Nat, y: Nat) -> Real:
    return d_yv(y) * d_yG4(d_yI(x), d_yI(y), d_yJ(x), d_yJ(y)) if d_yk(y) == d_yk(x) else real(0)
def d_yl(x: Nat) -> Nat:
    return x - d_yrk(x)
assert d_yn() <= d_yP() and d_yP() <= 128 and all(0 < d_yW(i, i) for i in range(d_yn())) and all(d_yp(y_ti(p, q)) == p and d_yq(y_ti(p, q)) == q or d_yp(y_ti(p, q)) == q and d_yq(y_ti(p, q)) == p for p in range(d_yP()) for q in range(d_yP()))
assert all(d_ylo(d) + d_yln(d) <= d_yK() * 8 and all(d_yd(d, i) < 2 * d_yn() and all(d_yd(d, j) < d_yd(d, i) for j in range(i)) for i in range(7)) for d in range(d_yD()))
assert all(d_yix(t) < d_yD() and d_ylo(d_yix(t)) <= t and t < d_ylo(d_yix(t)) + d_yln(d_yix(t)) and all(d_yA(t, i) < 2 * d_yn() and prod(0 if d_yd(d_yix(t), j) == d_yA(t, i) else 1 for j in range(7)) == 0 and prod(0 if d_yA(t, j) == d_yd(d_yix(t), i) else 1 for j in range(7)) == 0 for i in range(7)) for t in range(d_yK() * 8))
assert all(d_yo(x) < d_yD() * 21 and d_yl(x) + d_yle(x) <= d_yD() * 21 and (d_yl(x) == 0 or d_yk(d_yl(x) - 1) < d_yk(x)) and (d_yl(x) + d_yle(x) == d_yD() * 21 or d_yk(x) < d_yk(d_yl(x) + d_yle(x))) and (x + 1 == d_yD() * 21 or d_yk(x) < d_yk(x + 1) or d_yk(x) == d_yk(x + 1) and d_yo(x) < d_yo(x + 1)) for x in range(d_yD() * 21))
assert sum(d_yv(x) * sum(d_yf(x, d_yl(x) + r) for r in range(d_yle(x))) for x in range(d_yD() * 21)) < 0

def q_yup() -> Nat: ...
def q_yP() -> Nat: ...
def q_yn() -> Nat: ...
def q_yK() -> Nat: ...
def q_yD() -> Nat: ...
def q_yE() -> Real: ...
def q_ys0(p: Nat) -> Real: ...
def q_yX(p: Nat, k: Nat) -> Real: ...
def q_yC(i: Nat, p: Nat) -> Real: ...
def q_yp(m: Nat) -> Nat: ...
def q_yq(m: Nat) -> Nat: ...
def q_yc(k: Nat) -> Real: ...
def q_ya(k: Nat, i: Nat) -> Nat: ...
def q_yix(t: Nat) -> Nat: ...
def q_yd(d: Nat, i: Nat) -> Nat: ...
def q_ylo(d: Nat) -> Nat: ...
def q_yln(d: Nat) -> Nat: ...
def q_yo0(x: Nat) -> Nat: ...
def q_yo1(x: Nat) -> Nat: ...
def q_yo2(x: Nat) -> Nat: ...
def q_yrk(x: Nat) -> Nat: ...
def q_yle(x: Nat) -> Nat: ...
def q_yo(x: Nat) -> Nat:
    return q_yo0(x) + 21 * (q_yo1(x) + 256 * q_yo2(x))
@table(q_yP())
def q_ys(p: Nat) -> Real:
    return max(q_ys0(p), 0.000000000001)
@table(q_yP())
def q_yw(p: Nat) -> Real:
    return sqrt(sqrt(2 * pi * q_ys(p))) ** 3
@table(q_yP(), q_yP())
def q_yS(p: Nat, q: Nat) -> Real:
    return q_yw(p) * q_yw(q) * gs_cg(q_ys(p) + q_ys(q), ((q_yX(p, 0) - q_yX(q, 0)) ** 2 + (q_yX(p, 1) - q_yX(q, 1)) ** 2 + (q_yX(p, 2) - q_yX(q, 2)) ** 2))
@table(q_yP(), q_yP())
def q_yPs(p: Nat, q: Nat) -> Real:
    return q_ys(p) * q_ys(q) / (q_ys(p) + q_ys(q))
@table(q_yP(), q_yP(), 3)
def q_yPX(p: Nat, q: Nat, k: Nat) -> Real:
    return (q_ys(q) * q_yX(p, k) + q_ys(p) * q_yX(q, k)) / (q_ys(p) + q_ys(q))
@table(q_yP(), q_yP())
def q_yH(p: Nat, q: Nat) -> Real:
    return q_yS(p, q) * (6 / (q_ys(p) + q_ys(q)) - 4 * ((q_yX(p, 0) - q_yX(q, 0)) ** 2 + (q_yX(p, 1) - q_yX(q, 1)) ** 2 + (q_yX(p, 2) - q_yX(q, 2)) ** 2) / (q_ys(p) + q_ys(q)) ** 2) / 2 - sum(nZ(a) * (q_yS(p, q) * gs_im(q_yPs(p, q), ((q_yPX(p, q, 0) - nX(a, 0)) ** 2 + (q_yPX(p, q, 1) - nX(a, 1)) ** 2 + (q_yPX(p, q, 2) - nX(a, 2)) ** 2))) for a in range(4))
@table(q_yn(), q_yP())
def q_ySC(i: Nat, p: Nat) -> Real:
    return sum(q_yS(p, q) * q_yC(i, q) for q in range(q_yP()))
@table(q_yn(), q_yn())
def q_yW(i: Nat, j: Nat) -> Real:
    return sum(q_yC(j, p) * q_ySC(i, p) for p in range(q_yP())) - sum(q_yW(k, j) * q_yW(k, i) / q_yW(k, k) for k in range(i))
@table(q_yn(), q_yP())
def q_yU(i: Nat, p: Nat) -> Real:
    return (q_yC(i, p) - sum(q_yW(k, i) / sqrt(q_yW(k, k)) * q_yU(k, p) for k in range(i))) / sqrt(q_yW(i, i))
@table(q_yn(), q_yP())
def q_yh1(j: Nat, p: Nat) -> Real:
    return sum(q_yH(p, q) * q_yU(j, q) for q in range(q_yP()))
@table(q_yn(), q_yn())
def q_yh(i: Nat, j: Nat) -> Real:
    return sum(q_yU(i, p) * q_yh1(j, p) for p in range(q_yP())) / 3
@table(y_ti(q_yP(), 0), y_ti(q_yP(), 0))
def q_yg0(m: Nat, l: Nat) -> Real:
    return q_yS(q_yp(m), q_yq(m)) * q_yS(q_yp(l), q_yq(l)) * gs_im(q_yPs(q_yp(m), q_yq(m)) + q_yPs(q_yp(l), q_yq(l)), ((q_yPX(q_yp(m), q_yq(m), 0) - q_yPX(q_yp(l), q_yq(l), 0)) ** 2 + (q_yPX(q_yp(m), q_yq(m), 1) - q_yPX(q_yp(l), q_yq(l), 1)) ** 2 + (q_yPX(q_yp(m), q_yq(m), 2) - q_yPX(q_yp(l), q_yq(l), 2)) ** 2)) if l <= m else real(0)
def q_yg(m: Nat, l: Nat) -> Real:
    return q_yg0(m, l) if l <= m else q_yg0(l, m)
@table(y_ti(q_yP(), 0), q_yn(), q_yP())
def q_yg1(m: Nat, l: Nat, r: Nat) -> Real:
    return sum(q_yU(l, s) * q_yg(m, y_ti(r, s)) for s in range(q_yP()))
@table(y_ti(q_yP(), 0), y_ti(q_yn(), 0))
def q_yg2(m: Nat, K: Nat) -> Real:
    return sum(q_yU(q_yp(K), r) * q_yg1(m, q_yq(K), r) for r in range(q_yP()))
@table(y_ti(q_yn(), 0), q_yn(), q_yP())
def q_yg3(K: Nat, j: Nat, p: Nat) -> Real:
    return sum(q_yU(j, q) * q_yg2(y_ti(p, q), K) for q in range(q_yP()))
@table(y_ti(q_yn(), 0), y_ti(q_yn(), 0))
def q_yg4(K: Nat, I: Nat) -> Real:
    return sum(q_yU(q_yp(I), p) * q_yg3(K, q_yq(I), p) for p in range(q_yP()))
@table(1)
def q_ycn(z: Nat) -> Real:
    return (sum(nZ(a) * nZ(b) / sqrt(sum((nX(a, k) - nX(b, k)) ** 2 for k in range(3))) for a in range(4) for b in range(a)) - q_yE()) / 21
def q_yg5(p: Nat, q: Nat, r: Nat, s: Nat) -> Real:
    return q_yg4(y_ti(r // 2, s // 2), y_ti(p // 2, q // 2))
def q_yG(p: Nat, q: Nat, r: Nat, s: Nat) -> Real:
    return ((q_yg5(p, q, r, s) + q_yh(p // 2, q // 2) + q_ycn(0) if p == q else q_yg5(p, q, r, s) + q_yh(p // 2, q // 2)) if r == s else q_yg5(p, q, r, s)) if p % 2 == q % 2 and r % 2 == s % 2 else real(0)
@table(q_yK() * 8, 7)
def q_yA(t: Nat, i: Nat) -> Nat:
    return 2 * q_ya(t // 8, y_sw(q_yup(), t % 8, i)) + (0 if i < q_yup() else 1)
def q_yt(t: Nat) -> Real:
    return q_yc(t // 8) * prod(y_cmp(q_yA(t, j), q_yA(t, i)) for i in range(7) for j in range(i))
@table(q_yD())
def q_ycd(d: Nat) -> Real:
    return sum(q_yt(q_ylo(d) + r) if q_yix(q_ylo(d) + r) == d else real(0) for r in range(q_yln(d)))
def q_ye(e: Nat, k: Nat) -> Nat:
    return q_yd(e // 21, y_sk(e % 21, k))
@table(q_yD() * 21)
def q_yk(x: Nat) -> Nat:
    return q_ye(q_yo(x), 0) + 256 * (q_ye(q_yo(x), 1) + 256 * (q_ye(q_yo(x), 2) + 256 * (q_ye(q_yo(x), 3) + 256 * q_ye(q_yo(x), 4))))
@table(q_yD() * 21)
def q_yI(x: Nat) -> Nat:
    return q_yd(q_yo(x) // 21, y_i(q_yo(x) % 21))
@table(q_yD() * 21)
def q_yJ(x: Nat) -> Nat:
    return q_yd(q_yo(x) // 21, y_j(q_yo(x) % 21))
@table(q_yD() * 21)
def q_yv(x: Nat) -> Real:
    return q_ycd(q_yo(x) // 21) * (-real(1)) ** (y_i(q_yo(x) % 21) + y_j(q_yo(x) % 21))
def q_yG4(p: Nat, q: Nat, r: Nat, s: Nat) -> Real:
    return q_yG(p, q, r, s) - q_yG(p, s, r, q) - q_yG(r, q, p, s) + q_yG(r, s, p, q)
def q_yf(x: Nat, y: Nat) -> Real:
    return q_yv(y) * q_yG4(q_yI(x), q_yI(y), q_yJ(x), q_yJ(y)) if q_yk(y) == q_yk(x) else real(0)
def q_yl(x: Nat) -> Nat:
    return x - q_yrk(x)
assert q_yn() <= q_yP() and q_yP() <= 128 and all(0 < q_yW(i, i) for i in range(q_yn())) and all(q_yp(y_ti(p, q)) == p and q_yq(y_ti(p, q)) == q or q_yp(y_ti(p, q)) == q and q_yq(y_ti(p, q)) == p for p in range(q_yP()) for q in range(q_yP()))
assert all(q_ylo(d) + q_yln(d) <= q_yK() * 8 and all(q_yd(d, i) < 2 * q_yn() and all(q_yd(d, j) < q_yd(d, i) for j in range(i)) for i in range(7)) for d in range(q_yD()))
assert all(q_yix(t) < q_yD() and q_ylo(q_yix(t)) <= t and t < q_ylo(q_yix(t)) + q_yln(q_yix(t)) and all(q_yA(t, i) < 2 * q_yn() and prod(0 if q_yd(q_yix(t), j) == q_yA(t, i) else 1 for j in range(7)) == 0 and prod(0 if q_yA(t, j) == q_yd(q_yix(t), i) else 1 for j in range(7)) == 0 for i in range(7)) for t in range(q_yK() * 8))
assert all(q_yo(x) < q_yD() * 21 and q_yl(x) + q_yle(x) <= q_yD() * 21 and (q_yl(x) == 0 or q_yk(q_yl(x) - 1) < q_yk(x)) and (q_yl(x) + q_yle(x) == q_yD() * 21 or q_yk(x) < q_yk(q_yl(x) + q_yle(x))) and (x + 1 == q_yD() * 21 or q_yk(x) < q_yk(x + 1) or q_yk(x) == q_yk(x + 1) and q_yo(x) < q_yo(x + 1)) for x in range(q_yD() * 21))
assert sum(q_yv(x) * sum(q_yf(x, q_yl(x) + r) for r in range(q_yle(x))) for x in range(q_yD() * 21)) < 0

assert d_up() == 4 and q_up() == 5 and d_yup() == 4 and q_yup() == 5 and 0.4556568 <= q_EL() - d_yE() and q_yE() - d_EL() <= 0.9362608
```

The certificate's arrays, by value or by size: d_M = 416; d_s0: 416; d_X: 416 × 3; d_nu = 4; d_uq = [2.0, 1.74, 1.26, 2.0]; d_uX = [[0.073, 0.015, -2.67], [-0.251, 0.962, 0.308], [0.174, 1.006, 2.377], [-0.033, -1.99, 1.32]]; d_mt = 1.05; d_Ei: 416 × 416; d_gam: 16 × 4; d_eT = 0.03824289022302926; d_eA = 0.04; d_e0 = 0.0196; d_kp = 0.19671032700204547; d_kap = 4707194446145599; d_c0 = 14038101925747838; d_ng = 149; d_nc = 1628; d_ns = 45; d_nt = 63; d_nl = 89; d_gr: 3 × 150; d_cc: 1628; d_cs0: 1628; d_cX: 1628 × 3; d_ks0: 1691; d_Ci: 416 × 416; d_Cr: 416; d_kl: 1691 × 89; d_kh: 1691 × 89; d_ksc: 89; d_Zl: 8 × 416 × 416; d_Zh: 8 × 416 × 416; d_Zr: 8 × 416; d_Zc: 8 × 416; d_np = 3800; d_MF = 148; d_MG = 144; d_ni = 4; d_P: 3800; d_Q: 3800; d_ix: 416 × 416; d_Xi: 4 × 4 × 3800; d_FY: 576 × 148; d_up = 4; d_NI = 256; d_nL = 28; d_nx = 260; d_nT = 156; d_nb = 20; d_EL = -15.0788426946537; d_li = [0, 0, 1, 0, 1, 2, 0, 1, 2, 3, 0, 1, 2, 3, 0, 1, 2, 3, 0, 1, 2, 3, 4, 4, 5, 4, 5, 6]; d_lj = [1, 2, 2, 3, 3, 3, 4, 4, 4, 4, 5, 5, 5, 5, 6, 6, 6, 6, 7, 7, 7, 7, 5, 6, 6, 7, 7, 7]; d_lx: 8 × 8; d_ai: 28 × 3 × 416; d_ti: 256 × 2; d_md: 256 × 2 × 2; d_bb: 256 × 2 × 2; d_LA: 256 × 2 × 28; d_ts: 156; d_ky: 156 × 4; d_De: 156; d_Di: 156 × 416; d_na: 156; d_ls: 156 × 80; d_si: 156 × 80; d_of: 157; d_gb: 3 × 94790; d_ct: 512; d_lk: 512 × 8; d_rk: 260; d_pl: 256; d_sz = [1, 4, 6, 4, 4, 16, 24, 16, 6, 24, 36, 24, 4, 16, 24, 16, 1, 4, 6, 4]; d_el: 20 × 420; q_M = 442; q_s0: 442; q_X: 442 × 3; q_nu = 5; q_uq = [2.0, 1.6, 1.4, 1.0, 1.0]; q_uX: 5 × 3; q_mt = 0.56; ….

## Proof

Comments that start with `-->` or `/->` are Lean's own output: what is new in the first goal and its hypotheses before the next tactic, apart from very long entries. In them, … is a subterm that hasn't changed since that goal or hypothesis was last shown.

```lean
-- Left out here: 1266 repetitive declarations (Config, unit, unitOf, …, admits_confined).
section
noncomputable section
namespace QM
open Finset Real
open Numerics (psd boys gs_cg gs_im gs_m1 gs_R qm_product qm_expansion qm_overlap qm_slopes)

def cld (s : ℝ) (P x : Space) : ℝ := exp (-(1 / s) * ‖x - P‖ ^ 2) / √(π * s) ^ 3

variable {s t : ℝ} {P Q C : Space}

@[fun_prop] theorem trial_cld (hs : 0 < s) : Trial fun x => cld s P x := by
  unfold cld; /-> ⊢ Trial fun x => rexp (-(1 / s) * ‖x - P‖ ^ 2) / √(π * s) ^ 3 -/ fun_prop (disch := positivity)
@[fun_prop] theorem rapid_cld (hs : 0 < s) : Rapid fun x => cld s P x := (trial_cld hs).rapid

theorem nsq3 (x y : Space) : ‖x - y‖ ^ 2 = (x 0 - y 0) ^ 2 + (x 1 - y 1) ^ 2 + (x 2 - y 2) ^ 2 := by
  simp [EuclideanSpace.norm_sq_eq, Fin.sum_univ_three]

theorem cld_gto (x : Space) : cld s P x = gto (1 / s) P 0 x / √(π * s) ^ 3 := by simp [cld, gto]

theorem cld_cg (x : Space) : cld s P x = gs_cg s (‖x - P‖ ^ 2) := by
  unfold cld gs_cg; congr 2; /-> ⊢ -(1 / s) * ‖x - P‖ ^ 2 = -(‖x - P‖ ^ 2 / s) -/ ring

theorem cld_mul (hs : 0 < s) (ht : 0 < t) {R : Space} (hR : ∀ k, R k = (t * P k + s * Q k) / (s + t)) (x : Space) :
    cld s P x * cld t Q x = gs_cg (s + t) (‖P - Q‖ ^ 2) * cld (s * t / (s + t)) R x := by
  unfold cld gs_cg
  --> ⊢ rexp (-(1 / s) * ‖x - P‖ ^ 2) / √(π * s) ^ 3 * (rexp (-(1 / t) * ‖x - Q‖ ^ 2) / √(π * t) ^ 3) = rexp (-(‖P - Q‖ ^ 2 / (s + t))) / √(π * (s + t)) ^ 3 * (rexp (-(1 / (s * t / (s + t))) * ‖x - R‖ ^ 2) / √(π * (s * t / (s + t))) ^ 3)
  rw [div_mul_div_comm, div_mul_div_comm, ← exp_add, ← exp_add, ← mul_pow, ← mul_pow, ← sqrt_mul (by positivity), ← sqrt_mul (by positivity)]
  --> ⊢ rexp (-(1 / s) * ‖x - P‖ ^ 2 + -(1 / t) * ‖x - Q‖ ^ 2) / √(π * s * (π * t)) ^ 3 = rexp (-(‖P - Q‖ ^ 2 / (s + t)) + -(1 / (s * t / (s + t))) * ‖x - R‖ ^ 2) / √(π * (s + t) * (π * (s * t / (s + t)))) ^ 3
  congr 2
  --> ⊢ -(1 / s) * ‖x - P‖ ^ 2 + -(1 / t) * ‖x - Q‖ ^ 2 = -(‖P - Q‖ ^ 2 / (s + t)) + …
  · simp only [nsq3, hR]; field_simp; ring
  --> ⊢ √(π * s * (π * t)) = √(π * (s + t) * (π * (s * t / (s + t))))
  · congr 1; /-> ⊢ π * s * (π * t) = π * (s + t) * (π * (s * t / (s + t))) -/ field_simp

theorem gs_im_eq (hs : 0 < s) (d : ℝ) : gs_im s d = 2 / √(π * s) * boys 0 (d / s) := by
  unfold gs_im
  --> ⊢ (if 123e-14 < d then Numerics.erf √(d / s) / √d else 2 / √(π * s) * boys 0 (d / s)) = 2 / √(π * s) * boys 0 (d / s)
  split_ifs with h
  --> h : 123e-14 < d  ⊢ Numerics.erf √(d / s) / √d = 2 / √(π * s) * boys 0 (d / s)
  · have hd : 0 < d := lt_trans (by norm_num) h
    have := (softCoulomb_eq_erf (1 / √s) (r := √d) (by positivity)).symm.trans (softCoulomb_eq_boys _ _)
    --> this : Numerics.erf (1 / √s * √d) / √d = 2 * (1 / √s) / √π * boys 0 ((1 / √s) ^ 2 * √d ^ 2)
    rw [sqrt_div hd.le, sqrt_mul pi_pos.le]
    --> ⊢ Numerics.erf (√d / √s) / √d = 2 / (√π * √s) * boys 0 (d / s)
    rw [div_pow, sq_sqrt hs.le, sq_sqrt hd.le] at this
    --> this : Numerics.erf (1 / √s * √d) / √d = 2 * (1 / √s) / √π * boys 0 (1 ^ 2 / s * d)
    convert this using 2 <;> ring_nf
  --> h : ¬123e-14 < d  ⊢ 2 / √(π * s) * boys 0 (d / s) = 2 / √(π * s) * boys 0 (d / s)
  · simp

def Avg (K : Space → ℝ) (F : ℝ → ℝ → ℝ) : Prop :=
  Weight K ∧ ∀ s, 0 < s → ∀ P C : Space, ∫ x, K (x - C) * cld s P x = F s (‖P - C‖ ^ 2)

def mono3 (C : Space) (i j k : ℕ) (x : Space) : ℝ := (x 0 - C 0) ^ i * (x 1 - C 1) ^ j * (x 2 - C 2) ^ k

theorem mono3_gto (i j k : ℕ) (x : Space) : mono3 C i j k x = gto 0 C ![i, j, k] x := by
  simp [mono3, gto, Fin.prod_univ_three]

theorem qm_product_zero' (hs : 0 < s) (A B : ℝ) (i t : ℕ) :
    qm_product 0 A i (1 / s) B 0 t = qm_expansion i 0 t (s / 2) (B - A) 0 := by
  simp [qm_product]; congr 1; /-> ⊢ s⁻¹ * (B - A) * s = B - A -/ field_simp

theorem mono_ov (hs : 0 < s) (i j k : ℕ) : ∫ x, 1 * (mono3 C i j k x * cld s P x) =
    qm_expansion i 0 0 (s / 2) (P 0 - C 0) 0 * qm_expansion j 0 0 (s / 2) (P 1 - C 1) 0 * qm_expansion k 0 0 (s / 2) (P 2 - C 2) 0 := by
  simp only [one_mul, mono3_gto, cld_gto, ← mul_div_assoc, integral_div]
  --> ⊢ (∫ (a : Space), gto 0 C ![i, j, k] a * gto (1 / s) P 0 a) / √(π * s) ^ 3 = …
  rw [gto_overlap (by positivity)]
  --> ⊢ (∏ k_1, qm_overlap 0 (C.ofLp k_1) (![i, j, k] k_1) (1 / s) (P.ofLp k_1) (0 k_1)) / √(π * s) ^ 3 = …
  have : π / (0 + 1 / s) = π * s := by simp
  simp only [Fin.prod_univ_three, qm_overlap, Pi.zero_apply, qm_product_zero' hs, this, Matrix.cons_val]
  --> ⊢ … * √(π * s) * (… * √(π * s)) * (… * √(π * s)) / √(π * s) ^ 3 = qm_expansion i 0 0 (s / 2) (P.ofLp 0 - C.ofLp 0) 0 * qm_expansion j 0 0 (s / 2) (P.ofLp 1 - C.ofLp 1) 0 * qm_expansion k 0 0 (s / 2) (P.ofLp 2 - C.ofLp 2) 0
  field_simp

theorem mono_cl (hs : 0 < s) (i j k : ℕ) : ∫ x, 1 / ‖x - C‖ * (mono3 C i j k x * cld s P x) = 2 / √(π * s) *
    ∑ t ∈ range (i + 1), qm_expansion i 0 t (s / 2) (P 0 - C 0) 0 * ∑ u ∈ range (j + 1), qm_expansion j 0 u (s / 2) (P 1 - C 1) 0 *
    ∑ v ∈ range (k + 1), qm_expansion k 0 v (s / 2) (P 2 - C 2) 0 * hermiteCoulomb 0 (1 / s) ![t, u, v] (P - C) := by
  simp only [mono3_gto, cld_gto, ← mul_div_assoc, integral_div]
  --> ⊢ (∫ (a : Space), 1 / ‖a - C‖ * (gto 0 C ![i, j, k] a * gto (1 / s) P 0 a)) / √(π * s) ^ 3 = 2 / √(π * s) * ∑ x ∈ range (i + 1), qm_expansion i 0 x (s / 2) (P.ofLp 0 - C.ofLp 0) 0 * ∑ x_1 ∈ range (j + 1), qm_expansion j 0 x_1 (s / 2) (P.ofLp 1 - C.ofLp 1) 0 * ∑ x_2 ∈ range (k + 1), qm_expansion k 0 x_2 (s / 2) (P.ofLp 2 - C.ofLp 2) 0 * hermiteCoulomb 0 (1 / s) ![x, x_1, x_2] (P - C)
  rw [gto_coulomb (by positivity)]
  --> ⊢ (2 * π / (0 + 1 / s) * hermiteSum 0 C ![i, j, k] (1 / s) P 0 fun t => hermiteCoulomb 0 (0 + 1 / s) t (productCentre 0 C (1 / s) P - C)) / √(π * s) ^ 3 = …
  have : productCentre 0 C (1 / s) P = P := by ext k; simp [productCentre]; /-> k : Fin 3  ⊢ s⁻¹ * P.ofLp k * s = P.ofLp k -/ field_simp
  simp only [hermiteSum, Pi.zero_apply, qm_product_zero' hs, this, Matrix.cons_val, add_zero, zero_add]
  --> ⊢ (2 * π / (1 / s) * …) / √(π * s) ^ 3 = 2 / √(π * s) * ∑ x ∈ range (i + 1), qm_expansion i 0 x (s / 2) (P.ofLp 0 - C.ofLp 0) 0 * ∑ x_1 ∈ range (j + 1), qm_expansion j 0 x_1 (s / 2) (P.ofLp 1 - C.ofLp 1) 0 * ∑ x_2 ∈ range (k + 1), qm_expansion k 0 x_2 (s / 2) (P.ofLp 2 - C.ofLp 2) 0 * hermiteCoulomb 0 (1 / s) ![x, x_1, x_2] (P - C)
  rw [mul_div_right_comm]; congr 1
  --> ⊢ 2 * π / (1 / s) / √(π * s) ^ 3 = 2 / √(π * s)
  rw [pow_succ, sq_sqrt (by positivity)]; /-> ⊢ 2 * π / (1 / s) / (π * s * √(π * s)) = 2 / √(π * s) -/ field_simp

theorem mono_split (hs : 0 < s) {W : Space → ℝ} (hW : Weight W) (a b c : ℝ) :
    let I := fun i j k => ∫ x, W x * (mono3 C i j k x * cld s P x)
    ∫ x, W x * ((a + b * ‖x - C‖ ^ 2 + c * (‖x - C‖ ^ 2) ^ 2) * cld s P x) = a * I 0 0 0 + b * I 2 0 0 + b * I 0 2 0 + b * I 0 0 2 +
      c * I 4 0 0 + c * I 0 4 0 + c * I 0 0 4 + 2 * c * I 2 2 0 + 2 * c * I 2 0 2 + 2 * c * I 0 2 2 := by
  have h (a : ℝ) (i j k : ℕ) : Integrable fun x => a * (W x * (mono3 C i j k x * cld s P x)) := by
    unfold mono3; /-> ⊢ Integrable (fun x => a * (W x * ((x.ofLp 0 - C.ofLp 0) ^ i * (x.ofLp 1 - C.ofLp 1) ^ j * (x.ofLp 2 - C.ofLp 2) ^ k * cld s P x))) volume -/ fun_prop (disch := positivity)
  simp only [← integral_const_mul]
  repeat rw [← integral_add (by repeat first | exact h _ _ _ _ | apply Integrable.add) (h _ _ _ _)]
  congr 1; ext x; simp only [nsq3, mono3]; /-> x : Space  ⊢ (long) -/ ring

theorem qe0 (t : ℕ) (h u : ℝ) : qm_expansion 0 0 t h u 0 = if t = 0 then 1 else 0 := by
  rw [qm_expansion]; /-> ⊢ (if 0 + 0 < t then 0 else if 0 > 0 then (if t = 0 then 0 else h * qm_expansion (0 - 1) 0 (t - 1) h u 0) + u * qm_expansion (0 - 1) 0 t h u 0 + ↑(t + 1) * qm_expansion (0 - 1) 0 (t + 1) h u 0 else if 0 > 0 then (if t = 0 then 0 else h * qm_expansion 0 (0 - 1) (t - 1) h u 0) + 0 * qm_expansion 0 (0 - 1) t h u 0 + ↑(t + 1) * qm_expansion 0 (0 - 1) (t + 1) h u 0 else 1) = if t = 0 then 1 else 0 -/ rcases t with _ | t <;> simp
theorem qe1 (i t : ℕ) (h u : ℝ) : qm_expansion (i + 1) 0 t h u 0 = if i + 1 < t then 0 else
    (if t = 0 then 0 else h * qm_expansion i 0 (t - 1) h u 0) + u * qm_expansion i 0 t h u 0 + (t + 1) * qm_expansion i 0 (t + 1) h u 0 := by
  rw [qm_expansion]; /-> ⊢ (if i + 1 + 0 < t then 0 else if i + 1 > 0 then (if t = 0 then 0 else h * qm_expansion (i + 1 - 1) 0 (t - 1) h u 0) + u * qm_expansion (i + 1 - 1) 0 t h u 0 + ↑(t + 1) * qm_expansion (i + 1 - 1) 0 (t + 1) h u 0 else if 0 > 0 then (if t = 0 then 0 else h * qm_expansion (i + 1) (0 - 1) (t - 1) h u 0) + 0 * qm_expansion (i + 1) (0 - 1) t h u 0 + ↑(t + 1) * qm_expansion (i + 1) (0 - 1) (t + 1) h u 0 else 1) = … -/ simp

theorem mom_even (hs : 0 < s) (a b c : ℝ) : ∫ x, 1 * ((a + b * ‖x - C‖ ^ 2 + c * (‖x - C‖ ^ 2) ^ 2) * cld s P x) =
    a + b * (‖P - C‖ ^ 2 + 3 / 2 * s) + c * ((‖P - C‖ ^ 2) ^ 2 + 5 * s * ‖P - C‖ ^ 2 + 15 / 4 * s ^ 2) := by
  rw [mono_split hs (by fun_prop)]
  simp only [mono_ov hs, nsq3]
  simp [qe0, qe1]; ring

set_option maxHeartbeats 1000000 in
theorem mom_odd (hs : 0 < s) (a b c : ℝ) : ∫ x, 1 / ‖x - C‖ * ((a + b * ‖x - C‖ ^ 2 + c * (‖x - C‖ ^ 2) ^ 2) * cld s P x) =
    (a - c * s ^ 2 / 2) * gs_im s (‖P - C‖ ^ 2) + (b + c * (‖P - C‖ ^ 2 + 5 / 2 * s)) * gs_m1 s (‖P - C‖ ^ 2) := by
  rw [mono_split hs (by fun_prop)]
  simp only [mono_cl hs, nsq3, gs_m1, gs_im_eq hs, sum_range_succ, sum_range_zero]
  simp only [hermiteCoulomb_succ_x, hermiteCoulomb_succ_y, hermiteCoulomb_succ_z, hermiteCoulomb_zero, Nat.reduceSub, Nat.reduceAdd, PiLp.sub_apply, one_div_mul_eq_div]
  generalize P 0 - C 0 = x; generalize P 1 - C 1 = y; generalize P 2 - C 2 = z
  --> x y z : ℝ  ⊢ (long)
  have h (n : ℕ) (x : ℝ) : boys n x = (2 * x * boys (n + 1) x + exp (-x)) / (2 * n + 1) := by
    rw [← boys_succ]; /-> ⊢ boys n x = (2 * ↑n + 1) * boys n x / (2 * ↑n + 1) -/ field_simp
  rw [h 0, h 1, h 2, h 3]
  generalize exp _ = e; generalize boys _ _ = f
  --> e f : ℝ  ⊢ (long)
  have : 0 < √(π * s) := by positivity
  generalize √(π * s) = r at *
  --> r : ℝ;  this : 0 < r  ⊢ (long)
  simp [qe0, qe1]; field_simp; ring

theorem int_cld (hs : 0 < s) : ∫ x, cld s P x = 1 := by simpa using mom_even (C := 0) (P := P) hs 1 0 0

theorem avg_im : Avg (fun x => 1 / ‖x‖) gs_im :=
  ⟨by fun_prop, fun s hs P C => by simpa using mom_odd (C := C) (P := P) hs 1 0 0⟩

theorem avg_m1 : Avg (fun x => ‖x‖) gs_m1 :=
  ⟨by fun_prop, fun s hs P C => by simpa [sq, ← mul_assoc] using mom_odd (C := C) (P := P) hs 0 1 0⟩

def Rp (r : ℝ) : ℝ := r + 0.1 * r ^ 2 + 0.0106 * r ^ 3 + 0.00066 * r ^ 4

theorem avg_R : Avg (fun x => Rp ‖x‖) gs_R := by
  refine ⟨by unfold Rp; fun_prop, fun s hs P C => ?_⟩
  --> s : ℝ;  hs : 0 < s;  P C : Space
  --> ⊢ ∫ (x : Space), (fun x => Rp ‖x‖) (x - C) * cld s P x = gs_R s (‖P - C‖ ^ 2)
  have := congrArg₂ (· + ·) (mom_odd (C := C) (P := P) hs 0 1 0.0106) (mom_even (C := C) (P := P) hs 0 0.1 0.00066)
  --> this : (∫ (x : Space), 1 / ‖x - C‖ * ((0 + 1 * ‖x - C‖ ^ 2 + 106e-4 * (‖x - C‖ ^ 2) ^ 2) * cld s P x)) + ∫ (x : Space), 1 * ((0 + 0.1 * ‖x - C‖ ^ 2 + 66e-5 * (‖x - C‖ ^ 2) ^ 2) * cld s P x) = (0 - 106e-4 * s ^ 2 / 2) * gs_im s (‖P - C‖ ^ 2) + (1 + 106e-4 * (‖P - C‖ ^ 2 + 5 / 2 * s)) * gs_m1 s (‖P - C‖ ^ 2) + (0 + 0.1 * (‖P - C‖ ^ 2 + 3 / 2 * s) + 66e-5 * ((‖P - C‖ ^ 2) ^ 2 + 5 * s * ‖P - C‖ ^ 2 + 15 / 4 * s ^ 2))
  beta_reduce at this
  rw [← integral_add (by fun_prop (disch := positivity)) (by fun_prop (disch := positivity))] at this
  --> this : ∫ (a : Space), 1 / ‖a - C‖ * ((0 + 1 * ‖a - C‖ ^ 2 + 106e-4 * (‖a - C‖ ^ 2) ^ 2) * cld s P a) + 1 * ((0 + 0.1 * ‖a - C‖ ^ 2 + 66e-5 * (‖a - C‖ ^ 2) ^ 2) * cld s P a) = …
  convert this using 1
  --> ⊢ … = ∫ (a : Space), 1 / ‖a - C‖ * ((0 + 1 * ‖a - C‖ ^ 2 + 106e-4 * (‖a - C‖ ^ 2) ^ 2) * cld s P a) + 1 * ((0 + 0.1 * ‖a - C‖ ^ 2 + 66e-5 * (‖a - C‖ ^ 2) ^ 2) * cld s P a)
  · congr 1; ext x; simp only [Rp]
    --> x : Space
    --> ⊢ (‖x - C‖ + 0.1 * ‖x - C‖ ^ 2 + 106e-4 * ‖x - C‖ ^ 3 + 66e-5 * ‖x - C‖ ^ 4) * cld s P x = 1 / ‖x - C‖ * ((0 + 1 * ‖x - C‖ ^ 2 + 106e-4 * (‖x - C‖ ^ 2) ^ 2) * cld s P x) + 1 * ((0 + 0.1 * ‖x - C‖ ^ 2 + 66e-5 * (‖x - C‖ ^ 2) ^ 2) * cld s P x)
    by_cases h : ‖x - C‖ = 0
    --> h : ‖x - C‖ = 0
    · simp [h]
    --> h : ¬‖x - C‖ = 0
    · field_simp; /-> ⊢ ‖x - C‖ ^ 2 * (1 + ‖x - C‖ * 0.1 + ‖x - C‖ ^ 2 * 106e-4 + ‖x - C‖ ^ 3 * 66e-5) * cld s P x = cld s P x * (0 + ‖x - C‖ ^ 2 + ‖x - C‖ ^ 4 * 106e-4 + ‖x - C‖ * (0 + ‖x - C‖ ^ 2 * 0.1 + ‖x - C‖ ^ 4 * 66e-5)) -/ ring
  --> ⊢ gs_R s (‖P - C‖ ^ 2) = (0 - 106e-4 * s ^ 2 / 2) * gs_im s (‖P - C‖ ^ 2) + (1 + 106e-4 * (‖P - C‖ ^ 2 + 5 / 2 * s)) * gs_m1 s (‖P - C‖ ^ 2) + (0 + 0.1 * (‖P - C‖ ^ 2 + 3 / 2 * s) + 66e-5 * ((‖P - C‖ ^ 2) ^ 2 + 5 * s * ‖P - C‖ ^ 2 + 15 / 4 * s ^ 2))
  · simp only [gs_R, gs_m1]; norm_num; ring

theorem Avg.two {K F} (h : Avg K F) (hs : 0 < s) (ht : 0 < t) :
    ∫ x, ∫ y, cld s P x * cld t Q y * K (x - y) = F (s + t) (‖P - Q‖ ^ 2) := by
  have e (s : ℝ) (P x : Space) : cld s P x = hermiteGauss (1 / s) 0 (P - x) / √(π * s) ^ 3 := by
    rw [hermiteGauss_zero, cld, norm_sub_rev]
  rw [← h.2 _ (add_pos hs ht)]
  --> ⊢ ∫ (x : Space) (y : Space), cld s P x * cld t Q y * K (x - y) = ∫ (x : Space), K (x - Q) * cld (s + t) P x
  simp only [e, div_mul_div_comm, div_mul_eq_mul_div, ← mul_div_assoc, integral_div]
  --> ⊢ (∫ (a : Space) (a_1 : Space), hermiteGauss (1 / s) 0 (P - a) * hermiteGauss (1 / t) 0 (Q - a_1) * K (a - a_1)) / √(π * s) ^ 3 / √(π * t) ^ 3 = (∫ (a : Space), K (a - Q) * hermiteGauss (1 / (s + t)) 0 (P - a)) / √(π * (s + t)) ^ 3
  rw [hermiteGauss_interaction (by positivity) (by positivity) h.1]
  --> ⊢ ((-1) ^ (0 0 + 0 1 + 0 2) * √(π / (1 / s + 1 / t)) ^ 3 * ∫ (x : Space), K (x - Q) * hermiteGauss (1 / s * (1 / t) / (1 / s + 1 / t)) (0 + 0) (P - x)) / √(π * s) ^ 3 / √(π * t) ^ 3 = …
  have h1 : 1 / s * (1 / t) / (1 / s + 1 / t) = 1 / (s + t) := by field_simp; /-> ⊢ s + t = t + s -/ ring
  have h2 : √(π / (1 / s + 1 / t)) = √(π * s) * √(π * t) / √(π * (s + t)) := by
    rw [← sqrt_mul (by positivity), ← sqrt_div (by positivity)]; congr 1; field_simp; ring
  simp only [h1, h2, Pi.zero_apply, add_zero]; /-> ⊢ ((-1) ^ 0 * (√(π * s) * √(π * t) / √(π * (s + t))) ^ 3 * ∫ (x : Space), K (x - Q) * hermiteGauss (1 / (s + t)) 0 (P - x)) / √(π * s) ^ 3 / √(π * t) ^ 3 = … -/ field_simp

theorem hasDerivAt_boys' (k : ℕ) (s : ℝ) : HasDerivAt (Numerics.boys k) (-Numerics.boys (k + 1) s) s := …  -- left out, as it's proved elsewhere

@[fun_prop] theorem diff_boys (k : ℕ) : Differentiable ℝ (boys k) := fun x => (hasDerivAt_boys' k x).differentiableAt

theorem tempered_boys (hs : 0 < s) (k : ℕ) : Tempered fun x : Space => boys k (‖x - P‖ ^ 2 / s) := by
  have h1 : LipschitzOnWith ‖boys (k + 1) 0‖₊ (boys k) (Set.Ici 0) := by
    refine (convex_Ici 0).lipschitzOnWith_of_nnnorm_hasDerivWithin_le (fun x _ => (hasDerivAt_boys' k x).hasDerivWithinAt) fun x hx => ?_
    --> x : ℝ;  hx : x ∈ Set.Ici 0  ⊢ ‖-boys (k + 1) x‖₊ ≤ ‖boys (k + 1) 0‖₊
    rw [nnnorm_neg, ← NNReal.coe_le_coe, coe_nnnorm, coe_nnnorm, norm_of_nonneg (boys_nonneg _ _), norm_of_nonneg (boys_nonneg _ _)]
    --> ⊢ boys (k + 1) x ≤ boys (k + 1) 0
    exact boys_antitone _ hx
  have h2 : LipschitzWith _ (boys k ∘ fun x : ℝ => ‖x‖) :=
    lipschitzOnWith_univ.1 (h1.comp lipschitzWith_one_norm.lipschitzOnWith fun x _ => norm_nonneg x)
  --> h2 : LipschitzWith (‖boys (k + 1) 0‖₊ * 1) (boys k ∘ fun x => ‖x‖)
  have h3 : Tempered fun x : Space => ‖x - P‖ ^ 2 / s := by fun_prop
  convert (Tempered.of_lipschitz h2).comp h3 using 2 with x
  --> x : Space  ⊢ boys k (‖x - P‖ ^ 2 / s) = (boys k ∘ fun x => ‖x‖) (‖x - P‖ ^ 2 / s)
  exact (congrArg (boys k) (abs_of_nonneg (by positivity))).symm

structure Pot (z φ : Space → ℝ) (D : Fin 3 → Space → ℝ) : Prop where
  z0 : Trial z
  t0 : Tempered φ
  t1 : ∀ k, Tempered (D k)
  d0 : Differentiable ℝ φ
  d1 : ∀ k, Differentiable ℝ (D k)
  e1 : ∀ k x, pd (unit k) φ x = D k x
  e2 : ∀ x, ∑ k, pd (unit k) (D k) x = -z x
  bd : ∃ C, ∀ x, |φ x| * ‖x‖ ≤ C

theorem pot_cld (hs : 0 < s) : ∃ D, Pot (cld s P) (fun x => gs_im s (‖x - P‖ ^ 2) / (4 * π)) D := by
  have t0 := tempered_boys (P := P) hs 0
  --> t0 : Tempered fun x => boys 0 (‖x - P‖ ^ 2 / s)
  have t1 := tempered_boys (P := P) hs 1
  --> t1 : Tempered fun x => boys 1 (‖x - P‖ ^ 2 / s)
  have e (n k x) : pd (unit k) (fun x : Space => boys n (‖x - P‖ ^ 2 / s)) x = -boys (n + 1) (‖x - P‖ ^ 2 / s) * (2 * (x k - P k) / s) := by
    rw [pd_comp (f := fun x : Space => ‖x - P‖ ^ 2 / s) (hasDerivAt_boys' _ _) (by simp only [nsq3]; fun_prop), pd_div_const, pd_norm_sq]
  have d (n) : Differentiable ℝ fun x : Space => boys n (‖x - P‖ ^ 2 / s) := by simp only [nsq3]; /-> ⊢ Differentiable ℝ fun x => boys n (((x.ofLp 0 - P.ofLp 0) ^ 2 + (x.ofLp 1 - P.ofLp 1) ^ 2 + (x.ofLp 2 - P.ofLp 2) ^ 2) / s) -/ fun_prop
  have d0 := d 0; have d1 := d 1
  --> d0 : Differentiable ℝ fun x => boys 0 (‖x - P‖ ^ 2 / s)
  --> d1 : Differentiable ℝ fun x => boys 1 (‖x - P‖ ^ 2 / s)
  have bd : ∃ C, ∀ x : Space, |gs_im s (‖x - P‖ ^ 2) / (4 * π)| * ‖x‖ ≤ C := by
    refine ⟨(1 + 2 / √(π * s) * boys 0 0 * ‖P‖) / (4 * π), fun x => ?_⟩
    --> x : Space  ⊢ |gs_im s (‖x - P‖ ^ 2) / (4 * π)| * ‖x‖ ≤ (1 + 2 / √(π * s) * boys 0 0 * ‖P‖) / (4 * π)
    have h0 : 0 ≤ gs_im s (‖x - P‖ ^ 2) := by rw [gs_im_eq hs]; /-> ⊢ 0 ≤ 2 / √(π * s) * boys 0 (‖x - P‖ ^ 2 / s) -/ exact mul_nonneg (by positivity) (boys_nonneg _ _)
    have h1 : gs_im s (‖x - P‖ ^ 2) ≤ 2 / √(π * s) * boys 0 0 := by
      rw [gs_im_eq hs]; /-> ⊢ 2 / √(π * s) * boys 0 (‖x - P‖ ^ 2 / s) ≤ 2 / √(π * s) * boys 0 0 -/ exact mul_le_mul_of_nonneg_left (boys_antitone _ (by positivity)) (by positivity)
    have h2 : gs_im s (‖x - P‖ ^ 2) * ‖x - P‖ ≤ 1 := by
      rcases (norm_nonneg (x - P)).eq_or_lt with h | h
      --> h : 0 = ‖x - P‖
      · simp [← h]
      --> h : 0 < ‖x - P‖
      rw [← le_div_iff₀ h]; refine le_of_eq_of_le ?_ (softCoulomb_le (1 / √s) h)
      --> ⊢ gs_im s (‖x - P‖ ^ 2) = softCoulomb (1 / √s) ‖x - P‖
      rw [softCoulomb_eq_boys, gs_im_eq hs, div_pow, sq_sqrt hs.le, sqrt_mul pi_pos.le]; /-> ⊢ 2 / (√π * √s) * boys 0 (‖x - P‖ ^ 2 / s) = 2 * (1 / √s) / √π * boys 0 (1 ^ 2 / s * ‖x - P‖ ^ 2) -/ ring_nf
    rw [abs_of_nonneg (by positivity), div_mul_eq_mul_div]; gcongr
    --> ⊢ gs_im s (‖x - P‖ ^ 2) * ‖x‖ ≤ 1 + 2 / √(π * s) * boys 0 0 * ‖P‖
    nlinarith [norm_le_norm_sub_add x P, norm_nonneg P]
  have e0 : (fun x : Space => gs_im s (‖x - P‖ ^ 2) / (4 * π)) = fun x => 2 / √(π * s) / (4 * π) * boys 0 (‖x - P‖ ^ 2 / s) := by
    ext x; rw [gs_im_eq hs]; /-> x : Space  ⊢ 2 / √(π * s) * boys 0 (‖x - P‖ ^ 2 / s) / (4 * π) = 2 / √(π * s) / (4 * π) * boys 0 (‖x - P‖ ^ 2 / s) -/ ring
  refine ⟨fun k x => -(1 / √(π * s) / π / s) * (boys 1 (‖x - P‖ ^ 2 / s) * (x k - P k)), trial_cld hs, ?_, ?_, ?_, ?_, ?_, ?_, bd⟩
  --> ⊢ Tempered fun x => gs_im s (‖x - P‖ ^ 2) / (4 * π)
  · rw [e0]; /-> ⊢ Tempered fun x => 2 / √(π * s) / (4 * π) * boys 0 (‖x - P‖ ^ 2 / s) -/ exact (Tempered.const _).mul t0
  --> ⊢ ∀ (k : Fin 3), Tempered fun x => -(1 / √(π * s) / π / s) * (boys 1 (‖x - P‖ ^ 2 / s) * (x.ofLp k - P.ofLp k))
  · exact fun k => (Tempered.const _).mul (t1.mul (by fun_prop))
  --> ⊢ Differentiable ℝ fun x => gs_im s (‖x - P‖ ^ 2) / (4 * π)
  · rw [e0]; /-> ⊢ Differentiable ℝ fun x => 2 / √(π * s) / (4 * π) * boys 0 (‖x - P‖ ^ 2 / s) -/ exact d0.const_mul _
  --> ⊢ ∀ (k : Fin 3), Differentiable ℝ fun x => -(1 / √(π * s) / π / s) * (boys 1 (‖x - P‖ ^ 2 / s) * (x.ofLp k - P.ofLp k))
  · exact fun k => (d1.fun_mul (by fun_prop)).const_mul _
  --> ⊢ ∀ (k : Fin 3) (x : Space), pd (unit k) … x = -(1 / √(π * s) / π / s) * (boys 1 (‖x - P‖ ^ 2 / s) * (x.ofLp k - P.ofLp k))
  · intro k x; rw [e0, pd_const_mul, e]; /-> k : Fin 3;  x : Space  ⊢ 2 / √(π * s) / (4 * π) * (-boys (0 + 1) (‖x - P‖ ^ 2 / s) * (2 * (x.ofLp k - P.ofLp k) / s)) = … -/ ring
  --> ⊢ ∀ (x : Space), ∑ k, pd (unit k) (fun x => -(1 / √(π * s) / π / s) * (boys 1 (‖x - P‖ ^ 2 / s) * (x.ofLp k - P.ofLp k))) x = -cld s P x
  · intro x
    --> x : Space
    have (k : Fin 3) : pd (unit k) (fun x : Space => x k - P k) x = 1 := by
      rw [pd_sub (by fun_prop) (by fun_prop), pd_coord, pd_const]; /-> ⊢ (if k = k then 1 else 0) - 0 = 1 -/ simp
    simp only [pd_const_mul]
    --> ⊢ ∑ x_1, -(1 / √(π * s) / π / s) * pd (unit x_1) (fun y => boys 1 (‖y - P‖ ^ 2 / s) * (y.ofLp x_1 - P.ofLp x_1)) x = -cld s P x
    simp only [fun k => pd_mul (v := unit k) (g := fun x : Space => x k - P k) (d1 x) (by fun_prop), e, this, Fin.sum_univ_three, cld_cg, gs_cg]
    rw [eq_sub_of_add_eq' (boys_succ 1 _).symm, pow_succ (√(π * s)), sq_sqrt (by positivity)]
    generalize boys 1 _ = a; generalize boys (1 + 1) _ = b
    --> a b : ℝ
    --> ⊢ -(1 / √(π * s) / π / s) * (-b * (2 * (x.ofLp 0 - P.ofLp 0) / s) * (x.ofLp 0 - P.ofLp 0) + a * 1) + -(1 / √(π * s) / π / s) * (-b * (2 * (x.ofLp 1 - P.ofLp 1) / s) * (x.ofLp 1 - P.ofLp 1) + a * 1) + -(1 / √(π * s) / π / s) * (-b * (2 * (x.ofLp 2 - P.ofLp 2) / s) * (x.ofLp 2 - P.ofLp 2) + a * 1) = -(((2 * ↑1 + 1) * a - 2 * (‖x - P‖ ^ 2 / s) * b) / (π * s * √(π * s)))
    rw [nsq3]; field_simp; /-> ⊢ -(-(b * 2 * (x.ofLp 0 - P.ofLp 0) ^ 2) + s * a) + -(-(b * 2 * (x.ofLp 1 - P.ofLp 1) ^ 2) + s * a) + -(-(b * 2 * (x.ofLp 2 - P.ofLp 2) ^ 2) + s * a) = -(s * a * (2 * ↑1 + 1) - b * 2 * ((x.ofLp 0 - P.ofLp 0) ^ 2 + (x.ofLp 1 - P.ofLp 1) ^ 2 + (x.ofLp 2 - P.ofLp 2) ^ 2)) -/ ring

theorem Pot.add {z φ D z' φ' D'} (h : Pot z φ D) (g : Pot z' φ' D') (c : ℝ) :
    Pot (fun x => z x + c * z' x) (fun x => φ x + c * φ' x) fun k x => D k x + c * D' k x := by
  obtain ⟨a1, a2, a3, a4, a5, a6, a7, C, a8⟩ := h
  --> a1 : Trial z;  a2 : Tempered φ;  a3 : ∀ (k : Fin 3), Tempered (D k);  a4 : Differentiable ℝ φ
  --> a5 : ∀ (k : Fin 3), Differentiable ℝ (D k);  a6 : ∀ (k : Fin 3) (x : Space), pd (unit k) φ x = D k x
  --> a7 : ∀ (x : Space), ∑ k, pd (unit k) (D k) x = -z x;  C : ℝ;  a8 : ∀ (x : Space), |φ x| * ‖x‖ ≤ C
  obtain ⟨b1, b2, b3, b4, b5, b6, b7, C', b8⟩ := g
  --> b1 : Trial z';  b2 : Tempered φ';  b3 : ∀ (k : Fin 3), Tempered (D' k);  b4 : Differentiable ℝ φ'
  --> b5 : ∀ (k : Fin 3), Differentiable ℝ (D' k)
  --> b6 : ∀ (k : Fin 3) (x : Space), pd (unit k) φ' x = D' k x
  --> b7 : ∀ (x : Space), ∑ k, pd (unit k) (D' k) x = -z' x;  C' : ℝ;  b8 : ∀ (x : Space), |φ' x| * ‖x‖ ≤ C'
  refine ⟨by fun_prop, by fun_prop, fun k => by fun_prop, by fun_prop, fun k => by fun_prop, fun k x => ?_, fun x => ?_, C + |c| * C', fun x => ?_⟩
  --> k : Fin 3;  x : Space  ⊢ pd (unit k) (fun x => φ x + c * φ' x) x = D k x + c * D' k x
  · rw [pd_add (by fun_prop) (by fun_prop), pd_const_mul, a6, b6]
  --> x : Space  ⊢ ∑ k, pd (unit k) (fun x => D k x + c * D' k x) x = -(z x + c * z' x)
  · simp (disch := fun_prop) only [pd_add, pd_const_mul, sum_add_distrib, ← mul_sum, a7, b7]; /-> ⊢ -z x + c * -z' x = -(z x + c * z' x) -/ ring
  --> x : Space  ⊢ |φ x + c * φ' x| * ‖x‖ ≤ C + |c| * C'
  · have := abs_add_le (φ x) (c * φ' x); rw [abs_mul] at this
    --> this : |φ x + c * φ' x| ≤ |φ x| + |c| * |φ' x|
    nlinarith [a8 x, b8 x, norm_nonneg x, abs_nonneg c]

theorem Pot.le {z φ D} (h : Pot z φ D) {u : Space → ℝ} (hu : Trial u) :
    2 * ∫ x, z x * u x ≤ (∫ x, gradSq u x) + ∫ x, φ x * z x := by
  obtain ⟨a1, a2, a3, a4, a5, a6, a7, C, a8⟩ := h
  --> a1 : Trial z;  a2 : Tempered φ;  a3 : ∀ (k : Fin 3), Tempered (D k);  a4 : Differentiable ℝ φ
  --> a5 : ∀ (k : Fin 3), Differentiable ℝ (D k);  a6 : ∀ (k : Fin 3) (x : Space), pd (unit k) φ x = D k x
  --> a7 : ∀ (x : Space), ∑ k, pd (unit k) (D k) x = -z x;  C : ℝ;  a8 : ∀ (x : Space), |φ x| * ‖x‖ ≤ C
  have hG : Integrable fun x : Space => |‖x‖ ^ 2 * (2 * (z x * u x) - φ x * z x)| + |4 * (∑ k, x k * D k x) * u x| :=
    (Integrable.abs (by fun_prop)).add (Integrable.abs (by fun_prop))
  generalize hG' : (fun x : Space => |‖x‖ ^ 2 * (2 * (z x * u x) - φ x * z x)| + |4 * (∑ k, x k * D k x) * u x|) = G at hG
  --> G : Space → ℝ
  --> hG' : (fun x => |‖x‖ ^ 2 * (2 * (z x * u x) - φ x * z x)| + |(4 * ∑ k, x.ofLp k * D k x) * u x|) = G
  --> hG : Integrable G volume
  have key (ε : ℝ) (hε : 0 < ε) : 2 * ∫ x, z x * u x ≤ (∫ x, gradSq u x) + (∫ x, φ x * z x) + ε * (∫ x, G x) + 2 * C ^ 2 * √π ^ 3 * √ε := by
    obtain ⟨η, hη⟩ : ∃ η : Space → ℝ, η = fun x => exp (-ε * ‖x - 0‖ ^ 2) := ⟨_, rfl⟩
    have tη : Trial η := by rw [hη]; /-> ⊢ Trial fun x => rexp (-ε * ‖x - 0‖ ^ 2) -/ fun_prop (disch := positivity)
    have dη : Differentiable ℝ η := by rw [hη]; simp only [nsq3]; /-> ⊢ Differentiable ℝ fun x => rexp (-ε * ((x.ofLp 0 - WithLp.ofLp 0 0) ^ 2 + (x.ofLp 1 - WithLp.ofLp 0 1) ^ 2 + (x.ofLp 2 - WithLp.ofLp 0 2) ^ 2)) -/ fun_prop
    have pη (k x) : pd (unit k) η x = -2 * ε * x k * η x := by
      rw [hη, pd_exp (by simp only [nsq3]; fun_prop), pd_const_mul, pd_norm_sq]; simp; /-> ⊢ rexp (-(ε * ‖x‖ ^ 2)) * (ε * (2 * x.ofLp k)) = 2 * ε * x.ofLp k * rexp (-(ε * ‖x‖ ^ 2)) -/ ring
    have iη : 2 * C ^ 2 * ε ^ 2 * ∫ x, η x = 2 * C ^ 2 * √π ^ 3 * √ε := by
      have := int_cld (P := 0) (one_div_pos.2 hε)
      --> this : ∫ (x : Space), cld (1 / ε) 0 x = 1
      simp only [cld, one_div_one_div, integral_div] at this
      --> this : (∫ (a : Space), rexp (-ε * ‖a - 0‖ ^ 2)) / √(π * (1 / ε)) ^ 3 = 1
      rw [hη, eq_of_div_eq_one this, mul_one_div, sqrt_div pi_pos.le]
      --> ⊢ 2 * C ^ 2 * ε ^ 2 * (√π / √ε) ^ 3 = 2 * C ^ 2 * √π ^ 3 * √ε
      nth_rw 1 [← sq_sqrt hε.le]; /-> ⊢ 2 * C ^ 2 * (√ε ^ 2) ^ 2 * (√π / √ε) ^ 3 = 2 * C ^ 2 * √π ^ 3 * √ε -/ field_simp
    have tu := hu.tempered
    --> tu : Tempered u
    let W (k : Fin 3) (x : Space) := (D k x * (2 * u x - φ x) - ε * (x k * (φ x * φ x))) * η x
    have tW (k) : Trial (W k) := tη.tempered_mul (by fun_prop)
    have iW : ∫ x, ∑ k, pd (unit k) (W k) x = 0 := by
      rw [integral_finsetSum _ fun k _ => by have := tW k; fun_prop]; /-> ⊢ ∑ i, ∫ (a : Space), pd (unit i) (W i) a = 0 -/ simp [fun k => integral_pd (tW k)]
    have jW : Integrable fun x => ∑ k, pd (unit k) (W k) x := integrable_finsetSum _ fun k _ => by have := tW k; /-> k : Fin 3;  x✝ : k ∈ univ;  this : Trial (W k)  ⊢ Integrable (pd (unit k) (W k)) volume -/ fun_prop
    have : ∫ x, (2 * (z x * u x) + ∑ k, pd (unit k) (W k) x) ≤ ∫ x, (gradSq u x + φ x * z x + ε * G x + 2 * C ^ 2 * ε ^ 2 * η x) := by
      refine integral_mono_ae (Integrable.add (by fun_prop) jW) (by fun_prop) ?_
      --> ⊢ (fun x => …) ≤ᵐ[volume] fun x => …
      filter_upwards [hu.ae_differentiableAt] with x hx
      --> x : Space;  hx : DifferentiableAt ℝ u x
      --> ⊢ 2 * (z x * u x) + ∑ k, pd (unit k) (W k) x ≤ gradSq u x + φ x * z x + ε * G x + 2 * C ^ 2 * ε ^ 2 * η x
      have e0 : 0 < η x := by rw [hη]; /-> ⊢ 0 < (fun x => rexp (-ε * ‖x - 0‖ ^ 2)) x -/ positivity
      have e1 : η x ≤ 1 := by rw [hη]; simp; /-> ⊢ 0 ≤ ε * ‖x‖ ^ 2 -/ positivity
      have e2 : 1 - η x ≤ ε * ‖x‖ ^ 2 := by rw [hη]; simp only [sub_zero]; /-> ⊢ 1 - rexp (-ε * ‖x‖ ^ 2) ≤ ε * ‖x‖ ^ 2 -/ linarith [add_one_le_exp (-ε * ‖x‖ ^ 2)]
      have n3 := nsq3 x 0; simp at n3
      --> n3 : ‖x‖ ^ 2 = x.ofLp 0 ^ 2 + x.ofLp 1 ^ 2 + x.ofLp 2 ^ 2
      have f1 : ∑ k, pd (unit k) (W k) x = -η x * (2 * (z x * u x) - φ x * z x) + η x * (gradSq u x - ∑ k, (pd (unit k) u x - D k x) ^ 2)
          - ε * (η x * (4 * (∑ k, x k * D k x) * u x)) - 3 * ε * φ x ^ 2 * η x + 2 * ε ^ 2 * η x * (φ x ^ 2 * ‖x‖ ^ 2) := by
        rw [← neg_neg (z x), ← a7, n3]
        --> ⊢ ∑ k, pd (unit k) (W k) x = -η x * (2 * ((-∑ k, pd (unit k) (D k) x) * u x) - φ x * -∑ k, pd (unit k) (D k) x) + … - … - 3 * ε * φ x ^ 2 * η x + 2 * ε ^ 2 * η x * (φ x ^ 2 * (x.ofLp 0 ^ 2 + x.ofLp 1 ^ 2 + x.ofLp 2 ^ 2))
        simp (disch := fun_prop) only [W, pd_mul, pd_sub, pd_const, pd_coord, pη, a6, gradSq, Fin.sum_univ_three, if_true]; ring
      have f2 : φ x ^ 2 * ‖x‖ ^ 2 ≤ C ^ 2 := by
        rw [← sq_abs (φ x), ← mul_pow]; /-> ⊢ (|φ x| * ‖x‖) ^ 2 ≤ C ^ 2 -/ exact pow_le_pow_left₀ (by positivity) (a8 x) 2
      have f3 : 0 ≤ gradSq u x := by unfold gradSq; /-> ⊢ 0 ≤ ∑ k, pd (unit k) u x ^ 2 -/ positivity
      have f4 : 0 ≤ η x * ∑ k, (pd (unit k) u x - D k x) ^ 2 + 3 * ε * φ x ^ 2 * η x := by positivity
      have f5 (y : ℝ) : (1 - η x) * y ≤ ε * |‖x‖ ^ 2 * y| := by
        rw [abs_mul, abs_sq]; /-> ⊢ (1 - η x) * y ≤ ε * (‖x‖ ^ 2 * |y|) -/ nlinarith [le_abs_self y, abs_nonneg y]
      have f6 (y : ℝ) : -(η x * y) ≤ |y| := by nlinarith [neg_abs_le y, abs_nonneg y]
      rw [f1, ← hG']
      --> ⊢ 2 * (z x * u x) + (-η x * (2 * (z x * u x) - φ x * z x) + η x * (gradSq u x - ∑ k, (pd (unit k) u x - D k x) ^ 2) - ε * (η x * ((4 * ∑ k, x.ofLp k * D k x) * u x)) - 3 * ε * φ x ^ 2 * η x + 2 * ε ^ 2 * η x * (φ x ^ 2 * ‖x‖ ^ 2)) ≤ gradSq u x + φ x * z x + ε * (fun x => |‖x‖ ^ 2 * (2 * (z x * u x) - φ x * z x)| + |(4 * ∑ k, x.ofLp k * D k x) * u x|) x + 2 * C ^ 2 * ε ^ 2 * η x
      linarith [f5 (2 * (z x * u x) - φ x * z x), mul_le_mul_of_nonneg_left (f6 (4 * (∑ k, x k * D k x) * u x)) hε.le,
        mul_le_mul_of_nonneg_left f2 (by positivity : 0 ≤ 2 * ε ^ 2 * η x), mul_le_mul_of_nonneg_left e1 f3]
    rw [integral_add (by fun_prop) jW, iW] at this
    --> this : (∫ (a : Space), 2 * (z a * u a)) + 0 ≤ …
    simp (disch := fun_prop) only [integral_add, integral_const_mul, iη] at this
    --> this : (2 * ∫ (a : Space), z a * u a) + 0 ≤ (((∫ (a : Space), gradSq u a) + ∫ (a : Space), φ a * z a) + ε * ∫ (a : Space), G a) + 2 * C ^ 2 * √π ^ 3 * √ε
    linarith
  have c : Continuous fun ε : ℝ => (∫ x, gradSq u x) + (∫ x, φ x * z x) + ε * (∫ x, G x) + 2 * C ^ 2 * √π ^ 3 * √ε := by fun_prop
  simpa using ge_of_tendsto ((c.tendsto 0).mono_left (nhdsWithin_le_nhds (s := Set.Ioi 0))) (eventually_nhdsWithin_of_forall key)

theorem im_cld (hs : 0 < s) (ht : 0 < t) : ∫ x, gs_im t (‖x - Q‖ ^ 2) * cld s P x = gs_im (s + t) (‖P - Q‖ ^ 2) := by
  rw [← avg_im.two hs ht]; congr 1; ext x
  --> x : Space  ⊢ gs_im t (‖x - Q‖ ^ 2) * cld s P x = ∫ (y : Space), cld s P x * cld t Q y * (1 / ‖x - y‖)
  rw [norm_sub_rev, ← avg_im.2 t ht, ← integral_mul_const]; congr 1; ext y
  --> y : Space
  --> ⊢ (fun x => 1 / ‖x‖) (y - x) * cld t Q y * cld s P x = cld s P x * cld t Q y * (1 / ‖x - y‖)
  simp only [norm_sub_rev y]; /-> ⊢ 1 / ‖x - y‖ * cld t Q y * cld s P x = cld s P x * cld t Q y * (1 / ‖x - y‖) -/ ring

theorem poisson_cld {ι : Type} (I : Finset ι) (c s : ι → ℝ) (P : ι → Space) (hs : ∀ i, 0 < s i) {u : Space → ℝ} (hu : Trial u) :
    2 * ∑ i ∈ I, c i * ∫ x, cld (s i) (P i) x * u x ≤ (∫ x, gradSq u x) +
      ∑ i ∈ I, ∑ j ∈ I, c i * (gs_im (s i + s j) (‖P i - P j‖ ^ 2) / (4 * π)) * c j := by
  classical
  obtain ⟨D, h⟩ : ∃ D, Pot (fun x => ∑ i ∈ I, c i * cld (s i) (P i) x) (fun x => ∑ i ∈ I, c i * (gs_im (s i) (‖x - P i‖ ^ 2) / (4 * π))) D := by
    induction I using Finset.induction with
    | empty =>
      --> ⊢ ∃ D, Pot (fun x => ∑ i ∈ ∅, c i * cld (s i) (P i) x) (fun x => ∑ i ∈ ∅, …) D
      obtain ⟨D, h⟩ := pot_cld (P := 0) one_pos
      --> D : Fin 3 → Space → ℝ;  h : Pot (cld 1 0) (fun x => gs_im 1 (‖x - 0‖ ^ 2) / (4 * π)) D
      exact ⟨_, by simpa using h.add h (-1)⟩
    | insert i I hi ih =>
      --> i : ι;  hi : i ∉ I
      --> ih : ∃ D, Pot (fun x => ∑ i ∈ I, c i * cld (s i) (P i) x) (fun x => ∑ i ∈ I, c i * (gs_im (s i) (‖x - P i‖ ^ 2) / (4 * π))) D
      --> ⊢ ∃ D, Pot (fun x => ∑ i ∈ insert i I, c i * cld (s i) (P i) x) (fun x => ∑ i ∈ insert i I, …) D
      obtain ⟨D, h⟩ := ih; obtain ⟨D', g⟩ := pot_cld (P := P i) (hs i)
      --> D : Fin 3 → Space → ℝ
      --> h : Pot (fun x => ∑ i ∈ I, c i * cld (s i) (P i) x) (fun x => ∑ i ∈ I, c i * (gs_im (s i) (‖x - P i‖ ^ 2) / (4 * π))) D
      --> D' : Fin 3 → Space → ℝ;  g : Pot (cld (s i) (P i)) (fun x => gs_im (s i) (‖x - P i‖ ^ 2) / (4 * π)) D'
      simp only [sum_insert hi, add_comm (c i * _)]; /-> ⊢ ∃ D, Pot (fun x => ∑ i ∈ I, c i * cld (s i) (P i) x + c i * cld (s i) (P i) x) (fun x => ∑ i ∈ I, … + c i * (gs_im (s i) (‖x - P i‖ ^ 2) / (4 * π))) D -/ exact ⟨_, h.add g _⟩
  have T (i) : Tempered fun x : Space => gs_im (s i) (‖x - P i‖ ^ 2) / (4 * π) := (pot_cld (hs i)).choose_spec.t0
  convert h.le hu using 2
  --> ⊢ … = ∫ (x : Space), (∑ i ∈ I, c i * cld (s i) (P i) x) * u x
  · simp only [sum_mul, mul_assoc]
    --> ⊢ … = ∫ (x : Space), ∑ x_1 ∈ I, c x_1 * (cld (s x_1) (P x_1) x * u x)
    rw [integral_finsetSum _ fun i _ => by have := hs i; fun_prop (disch := positivity)]; /-> ⊢ … = ∑ i ∈ I, ∫ (a : Space), c i * (cld (s i) (P i) a * u a) -/ simp only [integral_const_mul]
  --> ⊢ … = ∫ (x : Space), (∑ i ∈ I, c i * (gs_im (s i) (‖x - P i‖ ^ 2) / (4 * π))) * ∑ i ∈ I, c i * cld (s i) (P i) x
  · rw [integral_sum_mul_sum _ _ _ _ fun i _ j _ => ((trial_cld (hs j)).tempered_mul (T i)).rapid.integrable, sum_comm]
    --> ⊢ ∑ y ∈ I, ∑ x ∈ I, c x * (gs_im (s x + s y) (‖P x - P y‖ ^ 2) / (4 * π)) * c y = ∑ i ∈ I, ∑ j ∈ I, (c i * ∫ (x : Space), gs_im (s i) (‖x - P i‖ ^ 2) / (4 * π) * cld (s j) (P j) x) * c j
    refine sum_congr rfl fun i _ => sum_congr rfl fun j _ => ?_
    --> i : ι;  x✝¹ : i ∈ I;  j : ι;  x✝ : j ∈ I
    --> ⊢ c j * (gs_im (s j + s i) (‖P j - P i‖ ^ 2) / (4 * π)) * c i = …
    simp only [div_mul_eq_mul_div, integral_div, im_cld (hs j) (hs i)]; /-> ⊢ … = c i * (gs_im (s j + s i) (‖P j - P i‖ ^ 2) / (4 * π)) * c j -/ ring

theorem grad_cld (hs : 0 < s) (ht : 0 < t) : ∑ k, ∫ x, pd (unit k) (cld s P) x * pd (unit k) (cld t Q) x =
    gs_cg (s + t) (‖P - Q‖ ^ 2) * (6 / (s + t) - 4 * ‖P - Q‖ ^ 2 / (s + t) ^ 2) := by
  let R : Space := .toLp 2 fun k => (t * P k + s * Q k) / (s + t)
  let C : Space := .toLp 2 fun k => (P k + Q k) / 2
  have p (s P k x) : pd (unit k) (cld s P) x = -2 / s * (x k - P k) * cld s P x := by
    unfold cld; rw [pd_div_const, pd_exp (by simp only [nsq3]; fun_prop), pd_const_mul, pd_norm_sq]; /-> ⊢ rexp (-(1 / s) * ‖x - P‖ ^ 2) * (-(1 / s) * (2 * (x.ofLp k - P.ofLp k))) / √(π * s) ^ 3 = -2 / s * (x.ofLp k - P.ofLp k) * (rexp (-(1 / s) * ‖x - P‖ ^ 2) / √(π * s) ^ 3) -/ ring
  have h1 : Trial (cld s P) := trial_cld hs
  have h2 : Trial (cld t Q) := trial_cld ht
  rw [← integral_finsetSum _ fun k _ => by fun_prop]
  --> ⊢ ∫ (a : Space), ∑ i, pd (unit i) (cld s P) a * pd (unit i) (cld t Q) a = …
  have := congrArg (gs_cg (s + t) (‖P - Q‖ ^ 2) * ·) (mom_even (P := R) (C := C) (s := s * t / (s + t)) (by positivity) (-‖P - Q‖ ^ 2 / s / t) (4 / s / t) 0)
  --> this : gs_cg (s + t) (‖P - Q‖ ^ 2) * ∫ (x : Space), 1 * ((-‖P - Q‖ ^ 2 / s / t + 4 / s / t * ‖x - C‖ ^ 2 + 0 * (‖x - C‖ ^ 2) ^ 2) * cld (s * t / (s + t)) R x) = gs_cg (s + t) (‖P - Q‖ ^ 2) * (-‖P - Q‖ ^ 2 / s / t + 4 / s / t * (‖R - C‖ ^ 2 + 3 / 2 * (s * t / (s + t))) + 0 * ((‖R - C‖ ^ 2) ^ 2 + 5 * (s * t / (s + t)) * ‖R - C‖ ^ 2 + 15 / 4 * (s * t / (s + t)) ^ 2))
  simp only [← integral_const_mul] at this
  --> this : ∫ (a : Space), gs_cg (s + t) (‖P - Q‖ ^ 2) * (1 * ((-‖P - Q‖ ^ 2 / s / t + 4 / s / t * ‖a - C‖ ^ 2 + 0 * (‖a - C‖ ^ 2) ^ 2) * cld (s * t / (s + t)) R a)) = …
  refine Eq.trans ?_ (this.trans ?_) <;> congr 1
  --> ⊢ (fun a => …) = fun a => gs_cg (s + t) (‖P - Q‖ ^ 2) * (1 * ((-‖P - Q‖ ^ 2 / s / t + 4 / s / t * ‖a - C‖ ^ 2 + 0 * (‖a - C‖ ^ 2) ^ 2) * cld (s * t / (s + t)) R a))
  · ext x; rw [one_mul, mul_left_comm, ← cld_mul hs ht (fun k => rfl)]
    --> x : Space
    --> ⊢ ∑ i, pd (unit i) (cld s P) x * pd (unit i) (cld t Q) x = (-‖P - Q‖ ^ 2 / s / t + 4 / s / t * ‖x - C‖ ^ 2 + 0 * (‖x - C‖ ^ 2) ^ 2) * (cld s P x * cld t Q x)
    simp only [p, nsq3, Fin.sum_univ_three, C]; field_simp; ring
  --> ⊢ -‖P - Q‖ ^ 2 / s / t + 4 / s / t * (‖R - C‖ ^ 2 + 3 / 2 * (s * t / (s + t))) + 0 * ((‖R - C‖ ^ 2) ^ 2 + 5 * (s * t / (s + t)) * ‖R - C‖ ^ 2 + 15 / 4 * (s * t / (s + t)) ^ 2) = 6 / (s + t) - 4 * ‖P - Q‖ ^ 2 / (s + t) ^ 2
  · simp only [nsq3, R, C]; field_simp; ring

def pt3 (f : ℕ → ℝ) : Space := .toLp 2 fun k => f k
def dd3 (f g : ℕ → ℝ) : ℝ := (f 0 - g 0) ^ 2 + (f 1 - g 1) ^ 2 + (f 2 - g 2) ^ 2
theorem pt3_dd (f g : ℕ → ℝ) : ‖pt3 f - pt3 g‖ ^ 2 = dd3 f g := nsq3 _ _

structure GB where
  w : ℕ → ℝ
  s : ℕ → ℝ
  X : ℕ → ℕ → ℝ
  hs : ∀ p, 0 < s p

namespace GB
variable (B : GB) (p q : ℕ)
def g (x : Space) : ℝ := B.w p * cld (B.s p) (pt3 (B.X p)) x
@[fun_prop] theorem trial : Trial fun x => B.g p x := by have := B.hs p; unfold g; /-> this : 0 < B.s p  ⊢ Trial fun x => B.w p * cld (B.s p) (pt3 (B.X p)) x -/ fun_prop (disch := positivity)
@[fun_prop] theorem rapid : Rapid fun x => B.g p x := (B.trial p).rapid
def S : ℝ := B.w p * B.w q * gs_cg (B.s p + B.s q) (dd3 (B.X p) (B.X q))
def Ps : ℝ := B.s p * B.s q / (B.s p + B.s q)
def PX (k : ℕ) : ℝ := (B.s q * B.X p k + B.s p * B.X q k) / (B.s p + B.s q)
def D (B' : GB) (p q : ℕ) : ℝ := B.w p * B'.w q * gs_im (B.s p + B'.s q) (dd3 (B.X p) (B'.X q)) / (4 * π)
def T : ℝ := B.S p q * (6 / (B.s p + B.s q) - 4 * dd3 (B.X p) (B.X q) / (B.s p + B.s q) ^ 2)
theorem Ps_pos : 0 < B.Ps p q := by have := B.hs p; have := B.hs q; unfold Ps; /-> this✝ : 0 < B.s p;  this : 0 < B.s q  ⊢ 0 < B.s p * B.s q / (B.s p + B.s q) -/ positivity
theorem mul (x : Space) : B.g p x * B.g q x = B.S p q * cld (B.Ps p q) (pt3 (B.PX p q)) x := by
  unfold g S Ps
  --> ⊢ B.w p * cld (B.s p) (pt3 (B.X p)) x * (B.w q * cld (B.s q) (pt3 (B.X q)) x) = B.w p * B.w q * gs_cg (B.s p + B.s q) (dd3 (B.X p) (B.X q)) * cld (B.s p * B.s q / (B.s p + B.s q)) (pt3 (B.PX p q)) x
  rw [mul_mul_mul_comm, cld_mul (R := pt3 (B.PX p q)) (B.hs p) (B.hs q) fun k => rfl, pt3_dd]; /-> ⊢ B.w p * B.w q * (… * …) = B.w p * B.w q * gs_cg (B.s p + B.s q) (dd3 (B.X p) (B.X q)) * cld (B.s p * B.s q / (B.s p + B.s q)) (pt3 (B.PX p q)) x -/ ring
theorem ov : ∫ x, B.g p x * B.g q x = B.S p q := by
  simp only [mul, integral_const_mul, int_cld (B.Ps_pos p q), mul_one]
theorem one {K F} (h : Avg K F) (C : ℕ → ℝ) : ∫ x, K (x - pt3 C) * (B.g p x * B.g q x) = B.S p q * F (B.Ps p q) (dd3 (B.PX p q) C) := by
  simp only [mul, mul_left_comm _ (B.S p q), integral_const_mul, h.2 _ (B.Ps_pos p q), pt3_dd]
theorem two {K F} (h : Avg K F) (r s : ℕ) : ∫ x, ∫ y, B.g p x * B.g q x * (B.g r y * B.g s y) * K (x - y) =
    B.S p q * B.S r s * F (B.Ps p q + B.Ps r s) (dd3 (B.PX p q) (B.PX r s)) := by
  rw [← pt3_dd, ← h.two (B.Ps_pos p q) (B.Ps_pos r s)]
  --> ⊢ … = B.S p q * B.S r s * ∫ (x : Space) (y : Space), cld (B.Ps p q) (pt3 (B.PX p q)) x * cld (B.Ps r s) (pt3 (B.PX r s)) y * K (x - y)
  simp only [mul, ← integral_const_mul]; congr 1; ext x; congr 1; ext y; /-> x y : Space  ⊢ B.S p q * cld (B.Ps p q) (pt3 (B.PX p q)) x * (B.S r s * cld (B.Ps r s) (pt3 (B.PX r s)) y) * K (x - y) = B.S p q * B.S r s * (… * K (x - y)) -/ ring
theorem kin : ∑ k, ∫ x, pd (unit k) (B.g p) x * pd (unit k) (B.g q) x = B.T p q := by
  unfold g T S
  --> ⊢ ∑ k, ∫ (x : Space), pd (unit k) (fun x => B.w p * cld (B.s p) (pt3 (B.X p)) x) x * pd (unit k) (fun x => B.w q * cld (B.s q) (pt3 (B.X q)) x) x = B.w p * B.w q * gs_cg (B.s p + B.s q) (dd3 (B.X p) (B.X q)) * (6 / (B.s p + B.s q) - 4 * dd3 (B.X p) (B.X q) / (B.s p + B.s q) ^ 2)
  simp only [pd_const_mul, mul_mul_mul_comm (B.w p) _ (B.w q), integral_const_mul, ← mul_sum]
  --> ⊢ B.w p * B.w q * ∑ i, ∫ (a : Space), pd (unit i) (cld (B.s p) (pt3 (B.X p))) a * pd (unit i) (cld (B.s q) (pt3 (B.X q))) a = …
  rw [grad_cld (B.hs p) (B.hs q), pt3_dd]; /-> ⊢ B.w p * B.w q * (… * …) = B.w p * B.w q * gs_cg (B.s p + B.s q) (dd3 (B.X p) (B.X q)) * (6 / (B.s p + B.s q) - 4 * dd3 (B.X p) (B.X q) / (B.s p + B.s q) ^ 2) -/ ring
theorem poisson (B' : GB) (n n' : ℕ) (c c' : ℕ → ℝ) {u : Space → ℝ} (hu : Trial u) :
    2 * (∑ p ∈ range n, c p * (∫ x, B.g p x * u x) + ∑ p ∈ range n', c' p * ∫ x, B'.g p x * u x) ≤
      (∫ x, gradSq u x) + (quad n (B.D B) c + 2 * ∑ p ∈ range n, ∑ q ∈ range n', c p * B.D B' p q * c' q + quad n' (B'.D B') c') := by
  have := poisson_cld ((range n).disjSum (range n')) (Sum.elim (fun p => c p * B.w p) fun p => c' p * B'.w p) (Sum.elim B.s B'.s)
    (Sum.elim (fun p => pt3 (B.X p)) fun p => pt3 (B'.X p)) (by rintro (i | i); exacts [B.hs i, B'.hs i]) hu
  refine le_of_eq_of_le ?_ (this.trans_eq ?_) <;> congr 1
  --> ⊢ … + … = ∑ i ∈ (range n).disjSum (range n'), Sum.elim (fun p => c p * B.w p) (fun p => c' p * B'.w p) i * ∫ (x : Space), cld (Sum.elim B.s B'.s i) (Sum.elim (fun p => pt3 (B.X p)) (fun p => pt3 (B'.X p)) i) x * u x
  · simp only [sum_disjSum, Sum.elim_inl, Sum.elim_inr, g, mul_assoc, integral_const_mul]
  --> ⊢ ∑ i ∈ (range n).disjSum (range n'), ∑ j ∈ (range n).disjSum (range n'), Sum.elim (fun p => c p * B.w p) (fun p => c' p * B'.w p) i * (gs_im (Sum.elim B.s B'.s i + Sum.elim B.s B'.s j) (‖Sum.elim (fun p => pt3 (B.X p)) (fun p => pt3 (B'.X p)) i - Sum.elim (fun p => pt3 (B.X p)) (fun p => pt3 (B'.X p)) j‖ ^ 2) / (4 * π)) * Sum.elim (fun p => c p * B.w p) (fun p => c' p * B'.w p) j = … + quad n' (B'.D B') c'
  · simp only [sum_disjSum, Sum.elim_inl, Sum.elim_inr, sum_add_distrib, two_mul, quad, D, ← pt3_dd, add_assoc]
    rw [sum_comm (s := range n') (t := range n)]
    refine congrArg₂ _ ?_ (congrArg₂ _ ?_ (congrArg₂ _ ?_ ?_))
    --> ⊢ ∑ x ∈ range n, ∑ x_1 ∈ range n, c x * B.w x * (gs_im (B.s x + B.s x_1) (‖pt3 (B.X x) - pt3 (B.X x_1)‖ ^ 2) / (4 * π)) * (c x_1 * B.w x_1) = ∑ x ∈ range n, ∑ x_1 ∈ range n, c x * (B.w x * B.w x_1 * gs_im (B.s x + B.s x_1) (‖pt3 (B.X x) - pt3 (B.X x_1)‖ ^ 2) / (4 * π)) * c x_1
    all_goals refine sum_congr rfl fun i _ => sum_congr rfl fun j _ => ?_
    --> i : ℕ;  x✝¹ : i ∈ range n;  j : ℕ;  x✝ : j ∈ range n
    --> ⊢ c i * B.w i * (gs_im (B.s i + B.s j) (‖pt3 (B.X i) - pt3 (B.X j)‖ ^ 2) / (4 * π)) * (c j * B.w j) = c i * (B.w i * B.w j * gs_im (B.s i + B.s j) (‖pt3 (B.X i) - pt3 (B.X j)‖ ^ 2) / (4 * π)) * c j
    all_goals first | ring1 | (rw [norm_sub_rev, add_comm]; ring)
end GB

theorem avg_gauss {b : ℝ} (hb : 0 < b) : Avg (fun x => exp (-b * ‖x‖ ^ 2)) fun s d => √(π * (1 / b)) ^ 3 * gs_cg (s + 1 / b) d := by
  refine ⟨by fun_prop (disch := positivity), fun s hs P C => ?_⟩
  --> s : ℝ;  hs : 0 < s;  P C : Space
  --> ⊢ ∫ (x : Space), (fun x => rexp (-b * ‖x‖ ^ 2)) (x - C) * cld s P x = (fun s d => …) s (‖P - C‖ ^ 2)
  have (x : Space) : exp (-b * ‖x - C‖ ^ 2) * cld s P x = √(π * (1 / b)) ^ 3 * (cld s P x * cld (1 / b) C x) := by
    rw [cld.eq_1 (1 / b), one_div_one_div]; /-> ⊢ rexp (-b * ‖x - C‖ ^ 2) * cld s P x = √(π * (1 / b)) ^ 3 * (cld s P x * (rexp (-b * ‖x - C‖ ^ 2) / √(π * (1 / b)) ^ 3)) -/ field_simp
  simp only [this, cld_mul (P := P) (Q := C) (R := .toLp 2 fun k => (1 / b * P k + s * C k) / (s + 1 / b)) hs (one_div_pos.2 hb) (fun k => rfl), integral_const_mul]
  --> ⊢ √(π * (1 / b)) ^ 3 * (gs_cg (s + 1 / b) (‖P - C‖ ^ 2) * ∫ (a : Space), cld (s * (1 / b) / (s + 1 / b)) (WithLp.toLp 2 fun k => (1 / b * P.ofLp k + s * C.ofLp k) / (s + 1 / b)) a) = √(π * (1 / b)) ^ 3 * gs_cg (s + 1 / b) (‖P - C‖ ^ 2)
  rw [int_cld (by positivity), mul_one]
end QM
end
end

-- Module Cm
def Cm.Facts : Prop :=
  ((((1 : ℝ) / (Numerics.«cm_r» (14000 : ℕ))) ≤ (0.02683 : ℝ)) ∧ (∀ «k» : ℕ, «k» < (14000 : ℕ) → (((1 : ℝ) / (Numerics.«cm_r» «k»)) ≤ ((∑ «i» ∈ Finset.range (27 : ℕ), ((Numerics.«cm_rw» «i») * (Real.exp ((-((1 : ℝ) / (Numerics.«cm_rs» «i»))) * ((Numerics.«cm_r» («k» + (1 : ℕ))) ^ (2 : ℕ)))))) + (0.02683 : ℝ))))) ∧
  True
section
noncomputable section
namespace QM
open Finset Real MeasureTheory Numerics

def gau (s : ℝ) (P : ℕ → ℝ) (x : Space) : ℝ := exp (-(1 / s) * ‖x - pt3 P‖ ^ 2)
@[fun_prop] theorem trial_gau {s P} (hs : 0 < s) : Trial fun x => gau s P x := by unfold gau; /-> ⊢ Trial fun x => rexp (-(1 / s) * ‖x - pt3 P‖ ^ 2) -/ fun_prop (disch := positivity)
theorem gau_mono {s t} (hs : 0 < s) (h : s ≤ t) (P x) : gau s P x ≤ gau t P x := by unfold gau; /-> ⊢ rexp (-(1 / s) * ‖x - pt3 P‖ ^ 2) ≤ rexp (-(1 / t) * ‖x - pt3 P‖ ^ 2) -/ gcongr
def GUp (n : ℕ) (g wd : ℕ → ℝ) (c s P : ℝ) (U : ℕ → ℕ) : Prop :=
  0 ≤ c ∧ 0 < s ∧ g 0 ≤ P ∧ P ≤ g n ∧ ∀ i < n + 1, c * exp ((wd i ^ 2 / 4 - (g i - P) ^ 2) / s) ≤ U i
def GLo (n : ℕ) (g : ℕ → ℝ) (c s P : ℝ) (L : ℕ → ℕ) : Prop :=
  0 ≤ c ∧ 0 < s ∧ L 0 = 0 ∧ L n = 0 ∧ ∀ i < n, L i ≤ c * cm_lo (-((g i - P) ^ 2 / s)) (-((g (i + 1) - P) ^ 2 / s)) ∧
    L (i + 1) ≤ c * cm_lo (-((g (i + 1) - P) ^ 2 / s)) (-((g i - P) ^ 2 / s))
def GW (n : ℕ) (g wd : ℕ → ℝ) : Prop := ∀ i < n, g i < g (i + 1) ∧ g (i + 1) - g i ≤ wd i ∧ g (i + 1) - g i ≤ wd (i + 1)

theorem grid1 {n g wd} (hw : GW n g wd) (t : ℝ) : ∃ (i : Fin 2 → ℕ) (l : Fin 2 → ℝ), (∀ a, i a < n + 1) ∧ (∀ a, 0 ≤ l a) ∧ ∑ a, l a = 1 ∧
    (∀ c s P U, GUp n g wd c s P U → c * exp (-((t - P) ^ 2 / s)) ≤ ∑ a, l a * U (i a)) ∧
    (∀ c s P L, GLo n g c s P L → ∑ a, l a * L (i a) ≤ c * exp (-((t - P) ^ 2 / s))) := by
  have cs (n : ℕ) : t ≤ g 0 ∨ g n ≤ t ∨ ∃ i < n, g i ≤ t ∧ t ≤ g (i + 1) := by
    induction n with
    --> hw : GW n g wd  ⊢ t ≤ g 0 ∨ g 0 ≤ t ∨ ∃ i < 0, g i ≤ t ∧ t ≤ g (i + 1)
    | zero => rcases le_total t (g 0) with h | h <;> simp [h]
    | succ n ih =>
      --> ih : t ≤ g 0 ∨ g n ≤ t ∨ ∃ i < n, g i ≤ t ∧ t ≤ g (i + 1)
      --> ⊢ t ≤ g 0 ∨ g (n + 1) ≤ t ∨ ∃ i < n + 1, g i ≤ t ∧ t ≤ g (i + 1)
      rcases ih with h | h | ⟨i, hi, h⟩
      --> h : t ≤ g 0
      · exact .inl h
      --> h : g n ≤ t
      · exact .inr ((le_total (g (n + 1)) t).imp_right fun h' => ⟨n, by omega, h, h'⟩)
      --> i : ℕ;  hi : i < n;  h : g i ≤ t ∧ t ≤ g (i + 1)
      · exact .inr (.inr ⟨i, by omega, h⟩)
  have cs' : (∃ i, (i = 0 ∨ i = n) ∧ ∀ P, g 0 ≤ P → P ≤ g n → (g i - P) ^ 2 ≤ (t - P) ^ 2) ∨ ∃ i < n, g i ≤ t ∧ t ≤ g (i + 1) := by
    rcases cs n with h | h | h
    --> h : t ≤ g 0
    exacts [.inl ⟨0, .inl rfl, fun P _ _ => by nlinarith⟩, .inl ⟨n, .inr rfl, fun P _ _ => by nlinarith⟩, .inr h]
  rcases cs' with ⟨i, hi, h⟩ | ⟨i, hi, h⟩
  --> i : ℕ;  hi : i = 0 ∨ i = n;  h : ∀ (P : ℝ), g 0 ≤ P → P ≤ g n → (g i - P) ^ 2 ≤ (t - P) ^ 2
  · refine ⟨fun _ => i, ![1, 0], fun _ => by dsimp only; omega, by simp [Fin.forall_fin_two], by simp, ?_, ?_⟩
    --> ⊢ ∀ (c s P : ℝ) (U : ℕ → ℕ), GUp n g wd c s P U → c * rexp (-((t - P) ^ 2 / s)) ≤ ∑ a, ![1, 0] a * ↑(U ((fun x => i) a))
    · rintro c s P U ⟨hc, hs, h0, h1, hU⟩
      --> c s P : ℝ;  U : ℕ → ℕ;  hc : 0 ≤ c;  hs : 0 < s;  h0 : g 0 ≤ P;  h1 : P ≤ g n
      --> hU : ∀ i < n + 1, c * rexp ((wd i ^ 2 / 4 - (g i - P) ^ 2) / s) ≤ ↑(U i)
      refine le_trans ?_ ((hU i (by omega)).trans (by simp))
      --> ⊢ c * rexp (-((t - P) ^ 2 / s)) ≤ c * rexp ((wd i ^ 2 / 4 - (g i - P) ^ 2) / s)
      rw [← neg_div]; gcongr; /-> ⊢ -(t - P) ^ 2 ≤ wd i ^ 2 / 4 - (g i - P) ^ 2 -/ linarith [h P h0 h1, sq_nonneg (wd i)]
    --> ⊢ ∀ (c s P : ℝ) (L : ℕ → ℕ), GLo n g c s P L → ∑ a, ![1, 0] a * ↑(L ((fun x => i) a)) ≤ c * rexp (-((t - P) ^ 2 / s))
    · rintro c s P L ⟨hc, hs, h0, h1, -⟩
      --> c s P : ℝ;  L : ℕ → ℕ;  hc : 0 ≤ c;  hs : 0 < s;  h0 : L 0 = 0;  h1 : L n = 0
      have : L i = 0 := by rcases hi with rfl | rfl <;> assumption
      simp only [this, Nat.cast_zero, mul_zero, sum_const_zero]; /-> ⊢ 0 ≤ c * rexp (-((t - P) ^ 2 / s)) -/ positivity
  --> i : ℕ;  hi : i < n;  h : g i ≤ t ∧ t ≤ g (i + 1)
  obtain ⟨w0, w1, w2⟩ := hw i hi
  --> w0 : g i < g (i + 1);  w1 : g (i + 1) - g i ≤ wd i;  w2 : g (i + 1) - g i ≤ wd (i + 1)
  obtain ⟨a, b, ha, hb, hab, rfl⟩ := (Convex.mem_Icc w0.le).1 h
  --> a b : ℝ;  ha : 0 ≤ a;  hb : 0 ≤ b;  hab : a + b = 1
  --> cs : ∀ (n : ℕ), a * g i + b * g (i + 1) ≤ g 0 ∨ g n ≤ a * g i + b * g (i + 1) ∨ ∃ i_1 < n, g i_1 ≤ a * g i + b * g (i + 1) ∧ a * g i + b * g (i + 1) ≤ g (i_1 + 1)
  --> h : g i ≤ a * g i + b * g (i + 1) ∧ a * g i + b * g (i + 1) ≤ g (i + 1)
  --> ⊢ ∃ i_1 l, (∀ (a : Fin 2), i_1 a < n + 1) ∧ (∀ (a : Fin 2), 0 ≤ l a) ∧ ∑ a, l a = 1 ∧ (∀ (c s P : ℝ) (U : ℕ → ℕ), GUp n g wd c s P U → c * rexp (-((a * g i + b * g (i + 1) - P) ^ 2 / s)) ≤ ∑ a, l a * ↑(U (i_1 a))) ∧ ∀ (c s P : ℝ) (L : ℕ → ℕ), GLo n g c s P L → ∑ a, l a * ↑(L (i_1 a)) ≤ c * rexp (-((a * g i + b * g (i + 1) - P) ^ 2 / s))
  have e (P : ℝ) : (a * g i + b * g (i + 1) - P) ^ 2 = a * (g i - P) ^ 2 + b * (g (i + 1) - P) ^ 2 - a * b * (g (i + 1) - g i) ^ 2 := by
    rw [eq_sub_of_add_eq hab]; /-> ⊢ ((1 - b) * g i + b * g (i + 1) - P) ^ 2 = (1 - b) * (g i - P) ^ 2 + b * (g (i + 1) - P) ^ 2 - (1 - b) * b * (g (i + 1) - g i) ^ 2 -/ ring
  refine ⟨![i, i + 1], ![a, b], by simp [Fin.forall_fin_two]; omega, by simp [Fin.forall_fin_two, ha, hb], by simpa, ?_, ?_⟩
  --> ⊢ ∀ (c s P : ℝ) (U : ℕ → ℕ), GUp n g wd c s P U → … ≤ ∑ a_2, ![a, b] a_2 * ↑(U (![i, i + 1] a_2))
  all_goals simp only [Fin.sum_univ_two, Matrix.cons_val_zero, Matrix.cons_val_one]
  --> ⊢ ∀ (c s P : ℝ) (U : ℕ → ℕ), GUp n g wd c s P U → … ≤ a * ↑(U i) + b * ↑(U (i + 1))
  · rintro c s P U ⟨hc, hs, -, -, hU⟩
    --> c s P : ℝ;  U : ℕ → ℕ;  hc : 0 ≤ c;  hs : 0 < s
    --> hU : ∀ i < n + 1, c * rexp ((wd i ^ 2 / 4 - (g i - P) ^ 2) / s) ≤ ↑(U i)
    grw [← hU i (by omega), ← hU (i + 1) (by omega)]
    --> ⊢ … ≤ a * (c * rexp ((wd i ^ 2 / 4 - (g i - P) ^ 2) / s)) + b * (c * rexp ((wd (i + 1) ^ 2 / 4 - (g (i + 1) - P) ^ 2) / s))
    rw [mul_left_comm a, mul_left_comm b, ← mul_add]; gcongr
    --> ⊢ … ≤ a * … + b * …
    refine le_trans (exp_le_exp.2 ?_) (convexOn_exp.2 trivial trivial ha hb hab)
    --> ⊢ -… ≤ a • … + b • …
    simp only [smul_eq_mul, ← mul_div_assoc, ← add_div, ← neg_div, e]; gcongr
    --> ⊢ -(a * (g i - P) ^ 2 + b * (g (i + 1) - P) ^ 2 - a * b * (g (i + 1) - g i) ^ 2) ≤ a * (wd i ^ 2 / 4 - (g i - P) ^ 2) + b * …
    have h1 := mul_le_mul_of_nonneg_left (pow_le_pow_left₀ (sub_pos.2 w0).le w1 2) ha
    --> h1 : a * (g (i + 1) - g i) ^ 2 ≤ a * wd i ^ 2
    have h2 := mul_le_mul_of_nonneg_left (pow_le_pow_left₀ (sub_pos.2 w0).le w2 2) hb
    --> h2 : b * (g (i + 1) - g i) ^ 2 ≤ b * wd (i + 1) ^ 2
    have h3 := mul_le_mul_of_nonneg_right (show a * b ≤ (a + b) / 4 by nlinarith [sq_nonneg (a - b)]) (sq_nonneg (g (i + 1) - g i))
    --> h3 : a * b * (g (i + 1) - g i) ^ 2 ≤ (a + b) / 4 * (g (i + 1) - g i) ^ 2
    linarith
  --> ⊢ ∀ (c s P : ℝ) (L : ℕ → ℕ), GLo n g c s P L → a * ↑(L i) + b * ↑(L (i + 1)) ≤ …
  · rintro c s P L ⟨hc, hs, -, -, hL⟩
    --> c s P : ℝ;  L : ℕ → ℕ;  hc : 0 ≤ c;  hs : 0 < s
    --> hL : ∀ i < n, ↑(L i) ≤ c * cm_lo (-((g i - P) ^ 2 / s)) (-((g (i + 1) - P) ^ 2 / s)) ∧ ↑(L (i + 1)) ≤ c * cm_lo (-((g (i + 1) - P) ^ 2 / s)) (-((g i - P) ^ 2 / s))
    grw [(hL i hi).1, (hL i hi).2]
    --> ⊢ a * (c * cm_lo (-((g i - P) ^ 2 / s)) (-((g (i + 1) - P) ^ 2 / s))) + b * (c * cm_lo (-((g (i + 1) - P) ^ 2 / s)) (-((g i - P) ^ 2 / s))) ≤ …
    rw [mul_left_comm a, mul_left_comm b, ← mul_add]; gcongr
    --> ⊢ a * … + b * … ≤ …
    have k (y z : ℝ) : a * cm_lo y z + b * cm_lo z y ≤ exp (a * y + b * z) := by
      unfold cm_lo; rw [add_comm z y, min_comm z y]; generalize min ((y + z) / 2) _ = m
      --> m : ℝ  ⊢ a * (rexp m * (1 + y - m)) + b * (rexp m * (1 + z - m)) ≤ rexp (a * y + b * z)
      have := mul_le_mul_of_nonneg_left (add_one_le_exp (a * y + b * z - m)) (exp_pos m).le
      --> this : rexp m * (a * y + b * z - m + 1) ≤ rexp m * rexp (a * y + b * z - m)
      rw [← exp_add, add_sub_cancel] at this
      --> this : rexp m * (a * y + b * z - m + 1) ≤ rexp (a * y + b * z)
      refine le_of_eq_of_le ?_ this; rw [eq_sub_of_add_eq hab]; /-> ⊢ (1 - b) * (rexp m * (1 + y - m)) + b * (rexp m * (1 + z - m)) = rexp m * ((1 - b) * y + b * z - m + 1) -/ ring
    refine (k _ _).trans (exp_le_exp.2 ?_)
    --> ⊢ a * -((g i - P) ^ 2 / s) + b * -((g (i + 1) - P) ^ 2 / s) ≤ -((a * g i + b * g (i + 1) - P) ^ 2 / s)
    simp only [← mul_div_assoc, ← add_div, ← neg_div, e]; gcongr
    --> ⊢ a * -(g i - P) ^ 2 + b * -(g (i + 1) - P) ^ 2 ≤ -(a * (g i - P) ^ 2 + b * (g (i + 1) - P) ^ 2 - a * b * (g (i + 1) - g i) ^ 2)
    have : 0 ≤ a * b * (g (i + 1) - g i) ^ 2 := by positivity
    linarith

theorem grid3 {n : ℕ} {g wd : ℕ → ℕ → ℝ} (hw : ∀ k < 3, GW n (g k) (wd k)) (n1 n2 : ℕ) (c1 s1 c2 s2 : ℕ → ℝ) (X1 X2 : ℕ → ℕ → ℝ) (U L : ℕ → ℕ → ℕ → ℕ) (c0 : ℕ)
    (hU : ∀ j < n1, ∀ k < 3, GUp n (g k) (wd k) (262144 * if k = 0 then c1 j else 1) (s1 j) (X1 j k) fun i => U k i j)
    (hL : ∀ j < n2, ∀ k < 3, GLo n (g k) (262144 * if k = 0 then c2 j else 1) (s2 j) (X2 j k) fun i => L k i j)
    (h : ∀ a < n + 1, ∀ b < n + 1, ∀ c < n + 1, ∑ j ∈ range n1, U 0 a j * U 1 b j * U 2 c j ≤ c0 + ∑ j ∈ range n2, L 0 a j * L 1 b j * L 2 c j) (x : Space) :
    ∑ j ∈ range n1, c1 j * gau (s1 j) (X1 j) x ≤ c0 / 262144 ^ 3 + ∑ j ∈ range n2, c2 j * gau (s2 j) (X2 j) x := by
  obtain ⟨i0, l0, a0, b0, t0, u0, v0⟩ := grid1 (hw 0 (by omega)) (x 0)
  --> i0 : Fin 2 → ℕ;  l0 : Fin 2 → ℝ;  a0 : ∀ (a : Fin 2), i0 a < n + 1;  b0 : ∀ (a : Fin 2), 0 ≤ l0 a
  --> t0 : ∑ a, l0 a = 1
  --> u0 : ∀ (c s P : ℝ) (U : ℕ → ℕ), GUp n (g 0) (wd 0) c s P U → c * rexp (-((x.ofLp 0 - P) ^ 2 / s)) ≤ ∑ a, l0 a * ↑(U (i0 a))
  --> v0 : ∀ (c s P : ℝ) (L : ℕ → ℕ), GLo n (g 0) c s P L → ∑ a, l0 a * ↑(L (i0 a)) ≤ c * rexp (-((x.ofLp 0 - P) ^ 2 / s))
  obtain ⟨i1, l1, a1, b1, t1, u1, v1⟩ := grid1 (hw 1 (by omega)) (x 1)
  --> i1 : Fin 2 → ℕ;  l1 : Fin 2 → ℝ;  a1 : ∀ (a : Fin 2), i1 a < n + 1;  b1 : ∀ (a : Fin 2), 0 ≤ l1 a
  --> t1 : ∑ a, l1 a = 1
  --> u1 : ∀ (c s P : ℝ) (U : ℕ → ℕ), GUp n (g 1) (wd 1) c s P U → c * rexp (-((x.ofLp 1 - P) ^ 2 / s)) ≤ ∑ a, l1 a * ↑(U (i1 a))
  --> v1 : ∀ (c s P : ℝ) (L : ℕ → ℕ), GLo n (g 1) c s P L → ∑ a, l1 a * ↑(L (i1 a)) ≤ c * rexp (-((x.ofLp 1 - P) ^ 2 / s))
  obtain ⟨i2, l2, a2, b2, t2, u2, v2⟩ := grid1 (hw 2 (by omega)) (x 2)
  --> i2 : Fin 2 → ℕ;  l2 : Fin 2 → ℝ;  a2 : ∀ (a : Fin 2), i2 a < n + 1;  b2 : ∀ (a : Fin 2), 0 ≤ l2 a
  --> t2 : ∑ a, l2 a = 1
  --> u2 : ∀ (c s P : ℝ) (U : ℕ → ℕ), GUp n (g 2) (wd 2) c s P U → c * rexp (-((x.ofLp 2 - P) ^ 2 / s)) ≤ ∑ a, l2 a * ↑(U (i2 a))
  --> v2 : ∀ (c s P : ℝ) (L : ℕ → ℕ), GLo n (g 2) c s P L → ∑ a, l2 a * ↑(L (i2 a)) ≤ c * rexp (-((x.ofLp 2 - P) ^ 2 / s))
  let F (W : ℕ → ℕ → ℕ → ℕ) (j) : ℝ := (∑ a, l0 a * W 0 (i0 a) j) * (∑ a, l1 a * W 1 (i1 a) j) * ∑ a, l2 a * W 2 (i2 a) j
  have e (c s P) : 262144 ^ 3 * (c * gau s P x) = 262144 * c * exp (-((x 0 - P 0) ^ 2 / s)) * (262144 * 1 * exp (-((x 1 - P 1) ^ 2 / s))) * (262144 * 1 * exp (-((x 2 - P 2) ^ 2 / s))) := by
    have : gau s P x = exp (-((x 0 - P 0) ^ 2 / s)) * exp (-((x 1 - P 1) ^ 2 / s)) * exp (-((x 2 - P 2) ^ 2 / s)) := by
      rw [← exp_add, ← exp_add, gau, nsq3]; congr 1; simp [pt3]; /-> ⊢ -(s⁻¹ * ((x.ofLp 0 - P 0) ^ 2 + (x.ofLp 1 - P 1) ^ 2 + (x.ofLp 2 - P 2) ^ 2)) = -((x.ofLp 0 - P 0) ^ 2 / s) + -((x.ofLp 1 - P 1) ^ 2 / s) + -((x.ofLp 2 - P 2) ^ 2 / s) -/ ring
    rw [this]; /-> ⊢ 262144 ^ 3 * (c * (rexp (-((x.ofLp 0 - P 0) ^ 2 / s)) * rexp (-((x.ofLp 1 - P 1) ^ 2 / s)) * rexp (-((x.ofLp 2 - P 2) ^ 2 / s)))) = … -/ ring
  have p {l : Fin 2 → ℝ} (h : ∀ a, 0 ≤ l a) (f : Fin 2 → ℕ) : 0 ≤ ∑ a, l a * f a := sum_nonneg fun a _ => mul_nonneg (h a) (Nat.cast_nonneg _)
  have m3 {a b c A B C : ℝ} (h1 : a ≤ A) (h2 : b ≤ B) (h3 : c ≤ C) (ha : 0 ≤ a) (hb : 0 ≤ b) (hc : 0 ≤ c) : a * b * c ≤ A * B * C := by
    have := ha.trans h1; have := hb.trans h2; /-> this✝ : 0 ≤ A;  this : 0 ≤ B -/ gcongr
  have h1 : 262144 ^ 3 * ∑ j ∈ range n1, c1 j * gau (s1 j) (X1 j) x ≤ ∑ j ∈ range n1, F U j := by
    rw [mul_sum]; refine sum_le_sum fun j hj => ?_; have H := hU j (mem_range.1 hj); rw [e]
    --> j : ℕ;  hj : j ∈ range n1
    --> H : ∀ k < 3, GUp n (g k) (wd k) (262144 * if k = 0 then c1 j else 1) (s1 j) (X1 j k) fun i => U k i j
    --> ⊢ 262144 * c1 j * rexp (-((x.ofLp 0 - X1 j 0) ^ 2 / s1 j)) * (262144 * 1 * rexp (-((x.ofLp 1 - X1 j 1) ^ 2 / s1 j))) * (262144 * 1 * rexp (-((x.ofLp 2 - X1 j 2) ^ 2 / s1 j))) ≤ F U j
    exact m3 (u0 _ _ _ _ (H 0 (by omega))) (u1 _ _ _ _ (H 1 (by omega))) (u2 _ _ _ _ (H 2 (by omega))) (mul_nonneg (H 0 (by omega)).1 (exp_pos _).le) (by positivity) (by positivity)
  have h2 : ∑ j ∈ range n2, F L j ≤ 262144 ^ 3 * ∑ j ∈ range n2, c2 j * gau (s2 j) (X2 j) x := by
    rw [mul_sum]; refine sum_le_sum fun j hj => ?_; have H := hL j (mem_range.1 hj); rw [e]
    --> j : ℕ;  hj : j ∈ range n2
    --> H : ∀ k < 3, GLo n (g k) (262144 * if k = 0 then c2 j else 1) (s2 j) (X2 j k) fun i => L k i j
    --> ⊢ F L j ≤ 262144 * c2 j * rexp (-((x.ofLp 0 - X2 j 0) ^ 2 / s2 j)) * (262144 * 1 * rexp (-((x.ofLp 1 - X2 j 1) ^ 2 / s2 j))) * (262144 * 1 * rexp (-((x.ofLp 2 - X2 j 2) ^ 2 / s2 j)))
    exact m3 (v0 _ _ _ _ (H 0 (by omega))) (v1 _ _ _ _ (H 1 (by omega))) (v2 _ _ _ _ (H 2 (by omega))) (p b0 _) (p b1 _) (p b2 _)
  have f (W n) : ∑ j ∈ range n, F W j = ∑ a, l0 a * ∑ b, l1 b * ∑ c, l2 c * ∑ j ∈ range n, (W 0 (i0 a) j * W 1 (i1 b) j * W 2 (i2 c) j : ℝ) := by
    simp only [F, Fin.sum_univ_two]; simp only [mul_sum, ← sum_add_distrib]; exact sum_congr rfl fun _ _ => by ring
  have av {l f g : Fin 2 → ℝ} (h : ∀ a, 0 ≤ l a) (t : ∑ a, l a = 1) (H : ∀ a, f a ≤ c0 + g a) : ∑ a, l a * f a ≤ c0 + ∑ a, l a * g a :=
    (sum_le_sum fun a _ => mul_le_mul_of_nonneg_left (H a) (h a)).trans_eq (by simp only [mul_add, sum_add_distrib, ← sum_mul, t, one_mul])
  have h3 : ∑ j ∈ range n1, F U j ≤ c0 + ∑ j ∈ range n2, F L j := by
    rw [f, f]; /-> ⊢ ∑ a, l0 a * ∑ b, l1 b * ∑ c, l2 c * ∑ j ∈ range n1, ↑(U 0 (i0 a) j) * ↑(U 1 (i1 b) j) * ↑(U 2 (i2 c) j) ≤ ↑c0 + ∑ a, l0 a * ∑ b, l1 b * ∑ c, l2 c * ∑ j ∈ range n2, ↑(L 0 (i0 a) j) * ↑(L 1 (i1 b) j) * ↑(L 2 (i2 c) j) -/ exact av b0 t0 fun a => av b1 t1 fun b => av b2 t2 fun c => by exact_mod_cast h _ (a0 a) _ (a1 b) _ (a2 c)
  linarith

theorem radial (H : Cm.Facts) (P x) : 1 / ‖x - pt3 P‖ ≤ 0.0001 * (1 / ‖x - pt3 P‖ ^ 2) + (∑ i ∈ range 27, cm_rw i * gau (cm_rs i) P x + 0.02683) := by
  obtain ⟨⟨h1, h2⟩, -⟩ := H
  --> h1 : 1 / cm_r 14000 ≤ 2683e-5
  --> h2 : ∀ k < 14000, 1 / cm_r k ≤ ∑ i ∈ range 27, cm_rw i * rexp (-(1 / cm_rs i) * cm_r (k + 1) ^ 2) + 2683e-5
  unfold gau; have hr := norm_nonneg (x - pt3 P); generalize ‖x - pt3 P‖ = r at *
  --> r : ℝ;  hr : 0 ≤ r
  --> ⊢ 1 / r ≤ 1e-4 * (1 / r ^ 2) + (∑ i ∈ range 27, cm_rw i * rexp (-(1 / cm_rs i) * r ^ 2) + 2683e-5)
  have w (i) : 0 ≤ cm_rw i := by unfold cm_rw; /-> ⊢ 0 ≤ 1.10081 / √(π * cm_rs i) -/ positivity
  have s (i) : 0 < cm_rs i := by unfold cm_rs; /-> ⊢ 0 < 1000 / 3 ^ i -/ positivity
  have p (i) : 0 < cm_r i := by unfold cm_r; /-> ⊢ 0 < 1e-4 * 1.001 ^ i -/ positivity
  have S : 0 ≤ ∑ i ∈ range 27, cm_rw i * exp (-(1 / cm_rs i) * r ^ 2) := sum_nonneg fun i _ => mul_nonneg (w i) (exp_pos _).le
  have T : 0 ≤ 1 / r ^ 2 := by positivity
  rcases le_total (cm_r 14000) r with h | h
  --> h : cm_r 14000 ≤ r
  · linarith [one_div_le_one_div_of_le (p _) h]
  --> h : r ≤ cm_r 14000
  generalize 14000 = n at h h2
  --> n : ℕ;  h : r ≤ cm_r n
  --> h2 : ∀ k < n, 1 / cm_r k ≤ ∑ i ∈ range 27, cm_rw i * rexp (-(1 / cm_rs i) * cm_r (k + 1) ^ 2) + 2683e-5
  induction n with
  | zero =>
    --> h : r ≤ cm_r 0
    --> h2 : ∀ k < 0, 1 / cm_r k ≤ ∑ i ∈ range 27, cm_rw i * rexp (-(1 / cm_rs i) * cm_r (k + 1) ^ 2) + 2683e-5
    have : 1 / r = r * (1 / r ^ 2) := by rcases hr.eq_or_lt with rfl | h; simp; /-> h : 0 < r -/ field_simp
    simp only [cm_r, pow_zero, mul_one] at h; /-> h : r ≤ 1e-4 -/ nlinarith
  | succ n ih =>
    --> ih : r ≤ cm_r n → (∀ k < n, 1 / cm_r k ≤ ∑ i ∈ range 27, cm_rw i * rexp (-(1 / cm_rs i) * cm_r (k + 1) ^ 2) + 2683e-5) → 1 / r ≤ 1e-4 * (1 / r ^ 2) + (∑ i ∈ range 27, cm_rw i * rexp (-(1 / cm_rs i) * r ^ 2) + 2683e-5)
    --> h : r ≤ cm_r (n + 1)
    --> h2 : ∀ k < n + 1, 1 / cm_r k ≤ ∑ i ∈ range 27, cm_rw i * rexp (-(1 / cm_rs i) * cm_r (k + 1) ^ 2) + 2683e-5
    rcases le_total r (cm_r n) with h' | h'
    --> h' : r ≤ cm_r n
    · exact ih h' fun k hk => h2 k (by omega)
    --> h' : cm_r n ≤ r
    have : ∑ i ∈ range 27, cm_rw i * exp (-(1 / cm_rs i) * cm_r (n + 1) ^ 2) ≤ ∑ i ∈ range 27, cm_rw i * exp (-(1 / cm_rs i) * r ^ 2) :=
      sum_le_sum fun i _ => by have := w i; have := s i; simp only [neg_mul]; /-> i : ℕ;  x✝ : i ∈ range 27;  this✝ : 0 ≤ cm_rw i;  this : 0 < cm_rs i  ⊢ cm_rw i * rexp (-(1 / cm_rs i * cm_r (n + 1) ^ 2)) ≤ cm_rw i * rexp (-(1 / cm_rs i * r ^ 2)) -/ gcongr
    linarith [one_div_le_one_div_of_le (p _) h', h2 n (by omega)]

theorem hardy_trial {f : Space → ℝ} (hf : Trial f) (R : Space) : ∫ x, 1 / ‖x - R‖ ^ 2 * f x ^ 2 ≤ 4 * ∫ x, gradSq f x := by
  obtain ⟨F, hF⟩ := hf.exists_approximates; have hT := hF.test
  have h1 := hF.value.sq.integral_mul (V := fun x => 1 / ‖x - R‖ ^ 2) (by fun_prop)
  have h2 := (Converges.sum univ fun k _ => (hF.slope (unit k)).sq).integral_mul (V := fun _ => 1) (by fun_prop)
  simp only [one_mul] at h2
  exact le_of_tendsto_of_tendsto' h1 (h2.const_mul 4) fun n => hardy (hT n) R

theorem gau_poincare {f : Space → ℝ} (hf : Trial f) {s} (hs : 0 < s) (P) :
    ∫ x, gau s P x * f x ^ 2 ≤ s / 2 * (∫ x, gau s P x * gradSq f x) + (∫ x, gau s P x * f x) ^ 2 / √(π * s) ^ 3 := by
  have h := gaussian_poincare (one_div_pos.2 hs) (pt3 P) 1 hf
  --> h : (2 * (1 / s) * ↑1 * ∫ (x : Space), rexp (-(1 / s) * ‖x - pt3 P‖ ^ 2) * f x ^ 2) - ∑ m ∈ shellsBelow 1, 2 * (1 / s) * (↑1 - ↑(m 0) - ↑(m 1) - ↑(m 2)) * (∫ (x : Space), oscillatorState (fun x => 1 / s) (pt3 P) m x * rexp (-(1 / s / 2) * ‖x - pt3 P‖ ^ 2) * f x) ^ 2 ≤ ∫ (x : Space), rexp (-(1 / s) * ‖x - pt3 P‖ ^ 2) * gradSq f x
  have e (x) : oscillatorState (fun _ => 1 / s) (pt3 P) ![0, 0, 0] x * exp (-(1 / s / 2) * ‖x - pt3 P‖ ^ 2) = √(√(1 / s / π)) ^ 3 * gau s P x := by
    have : (![0, 0, 0] : Fin 3 → ℕ) = fun _ => 0 := by ext i; /-> i : Fin (Nat.succ 2)  ⊢ ![0, 0, 0] i = 0 -/ fin_cases i <;> rfl
    --> this : ![0, 0, 0] = fun x => 0
    have h2 : gau s P x = exp (-(1 / s / 2) * ‖x - pt3 P‖ ^ 2) * exp (-(1 / s / 2) * ‖x - pt3 P‖ ^ 2) := by rw [← exp_add, gau]; congr 1; /-> ⊢ -(1 / s) * ‖x - pt3 P‖ ^ 2 = -(1 / s / 2) * ‖x - pt3 P‖ ^ 2 + -(1 / s / 2) * ‖x - pt3 P‖ ^ 2 -/ ring
    rw [oscillatorState_eq, this, h2, ← mul_assoc]; congr 1
    --> ⊢ ∑ j ∈ Fintype.piFinset fun k => range ((fun x => 0) k + 1), (∏ k, qm_oscillator (1 / s) ((fun x => 0) k) (j k)) * ((∏ k, (x.ofLp k - (pt3 P).ofLp k) ^ j k) * …) = √√(1 / s / π) ^ 3 * rexp (-(1 / s / 2) * ‖x - pt3 P‖ ^ 2)
    simp [qm_oscillator]
  --> e : ∀ (x : Space), oscillatorState (fun x => 1 / s) (pt3 P) ![0, 0, 0] x * rexp (-(1 / s / 2) * ‖x - pt3 P‖ ^ 2) = √√(1 / s / π) ^ 3 * gau s P x
  rw [sum_shellsBelow] at h
  --> h : … - ∑ i ∈ range 1, ∑ j ∈ range (1 - i), ∑ k ∈ range (1 - i - j), 2 * (1 / s) * (↑1 - ↑(![i, j, k] 0) - ↑(![i, j, k] 1) - ↑(![i, j, k] 2)) * (∫ (x : Space), oscillatorState (fun x => 1 / s) (pt3 P) ![i, j, k] x * … * f x) ^ 2 ≤ …
  simp only [sum_range_one, Nat.sub_zero, ← mul_assoc (oscillatorState _ _ _ _), e] at h
  --> h : … - 2 * (1 / s) * (↑1 - ↑(![0, 0, 0] 0) - ↑(![0, 0, 0] 1) - ↑(![0, 0, 0] 2)) * (∫ (x : Space), √√(1 / s / π) ^ 3 * gau s P x * f x) ^ 2 ≤ …
  simp only [mul_assoc, integral_const_mul, mul_pow] at h
  --> h : 2 * (1 / s * (↑1 * …)) - 2 * (1 / s * (… * ((√√(1 / s / π) ^ 3) ^ 2 * (∫ (a : Space), gau s P a * f a) ^ 2))) ≤ …
  rw [← pow_mul, mul_comm 3, pow_mul, sq_sqrt (sqrt_nonneg _), div_div, mul_comm s, one_div (π * s), sqrt_inv] at h
  --> h : … - 2 * (1 / s * (… * ((√(π * s))⁻¹ ^ 3 * …))) ≤ …
  change 2 * (1 / s * (_ * ∫ x, gau s P x * f x ^ 2)) - _ ≤ ∫ x, gau s P x * gradSq f x at h
  --> h : 2 * (1 / s * (↑1 * ∫ (x : Space), gau s P x * f x ^ 2)) - … ≤ ∫ (x : Space), gau s P x * gradSq f x
  grw [← h]; apply le_of_eq; simp; field_simp; /-> ⊢ (∫ (x : Space), gau s P x * f x ^ 2) * √(s * π) ^ 3 = (∫ (x : Space), gau s P x * f x ^ 2) * √(s * π) ^ 3 - (∫ (a : Space), gau s P a * f a) ^ 2 + (∫ (a : Space), gau s P a * f a) ^ 2 -/ ring

def mv (n : ℕ) (A : ℕ → ℕ → ℝ) (y : ℕ → ℝ) (p : ℕ) : ℝ := ∑ q ∈ range n, A p q * y q
def dt (n : ℕ) (y z : ℕ → ℝ) : ℝ := ∑ p ∈ range n, y p * z p
theorem quad_dt (n A y) : quad n A y = dt n y (mv n A y) := by simp only [quad, dt, mv, mul_sum, mul_assoc]
theorem dt_mv (n m A y z) : dt n y (mv m A z) = dt m (mv n (fun q p => A p q) y) z := by
  simp only [dt, mv, mul_sum, sum_mul]; rw [sum_comm]; /-> ⊢ ∑ y_1 ∈ range m, ∑ x ∈ range n, y x * (A x y_1 * z y_1) = ∑ x ∈ range m, ∑ i ∈ range n, A i x * y i * z x -/ exact sum_congr rfl fun _ _ => sum_congr rfl fun _ _ => by ring
theorem dt_comm (n y z) : dt n y z = dt n z y := by simp only [dt, mul_comm]
theorem sum_mv (n m : ℕ) (a : ℕ → ℝ) (B y) : ∑ w ∈ range n, (∑ q ∈ range m, a q * B q w) * y w = ∑ q ∈ range m, a q * mv n B y q := by
  simp only [mv, mul_sum, sum_mul, mul_assoc]; exact sum_comm
theorem quad_tm (n m : ℕ) (A B : ℕ → ℕ → ℝ) (y) : quad n (fun v w => ∑ p ∈ range m, A p v * B p w) y = dt m (mv n A y) (mv n B y) := by
  rw [quad_dt, ← dt_mv n m (fun v p => A p v)]; congr 1; ext v; exact sum_mv ..
theorem quad_tri {K : ℕ → ℕ → ℝ} (h : ∀ p q, K p q = K q p) (z : ℕ → ℝ) (n) :
    ∑ p ∈ range n, z p * (K p p * z p + 2 * ∑ q ∈ range p, K p q * z q) = quad n K z := by
  induction n with
  --> ⊢ ∑ p ∈ range 0, z p * (K p p * z p + 2 * ∑ q ∈ range p, K p q * z q) = quad 0 K z
  | zero => simp [quad]
  | succ n ih =>
    --> ih : ∑ p ∈ range n, z p * (K p p * z p + 2 * ∑ q ∈ range p, K p q * z q) = quad n K z
    --> ⊢ ∑ p ∈ range (n + 1), z p * (K p p * z p + 2 * ∑ q ∈ range p, K p q * z q) = quad (n + 1) K z
    rw [sum_range_succ, ih]; simp only [quad, sum_range_succ, sum_add_distrib, h _ n, mul_assoc (z n), ← mul_sum, ← sum_mul, mul_comm (z _) (K n _)]
    --> ⊢ ∑ i ∈ range n, ∑ j ∈ range n, z i * K i j * z j + z n * (K n n * z n + 2 * ∑ q ∈ range n, K n q * z q) = ∑ i ∈ range n, ∑ j ∈ range n, z i * K i j * z j + ∑ x ∈ range n, K n x * z n * z x + (∑ i ∈ range n, K n i * z i + K n n * z n) * z n
    simp only [mul_right_comm _ (z n), ← sum_mul]; /-> ⊢ … = … + (∑ i ∈ range n, K n i * z i) * z n + … -/ ring
def tri (K : ℕ → ℕ → ℝ) (p q : ℕ) : ℝ := if q < p then 2 * K p q else if q = p then K p q else 0
theorem quad_tri' {K : ℕ → ℕ → ℝ} (h : ∀ p q, K p q = K q p) (n z) : quad n (tri K) z = quad n K z := by
  have : quad n (tri K) z + quad n (tri K) z = 2 * quad n K z := by
    unfold quad; nth_rw 2 [sum_comm]; simp only [← sum_add_distrib, mul_sum]
    --> ⊢ ∑ x ∈ range n, ∑ x_1 ∈ range n, (z x * tri K x x_1 * z x_1 + z x_1 * tri K x_1 x * z x) = ∑ x ∈ range n, ∑ i ∈ range n, 2 * (z x * K x i * z i)
    refine sum_congr rfl fun p _ => sum_congr rfl fun q _ => ?_
    --> p : ℕ;  x✝¹ : p ∈ range n;  q : ℕ;  x✝ : q ∈ range n
    --> ⊢ z p * tri K p q * z q + z q * tri K q p * z p = 2 * (z p * K p q * z q)
    unfold tri; rw [h q p]; /-> ⊢ (z p * if q < p then 2 * K p q else if q = p then K p q else 0) * z q + (z q * if p < q then 2 * K p q else if p = q then K p q else 0) * z p = 2 * (z p * K p q * z q) -/ split_ifs <;> first | omega | ring
  linarith

namespace GB
variable (B : GB) (M : ℕ)
def lin (y : ℕ → ℝ) (x : Space) : ℝ := ∑ p ∈ range M, y p * B.g p x
theorem trial_lin (y) : Trial (B.lin M y) := by unfold lin; /-> ⊢ Trial fun x => ∑ p ∈ range M, y p * B.g p x -/ fun_prop
def co (w : Space → ℝ) (p : ℕ) : ℝ := ∫ x, B.g p x * w x
theorem int_lin (y) {w} (hw : Trial w) : ∫ x, B.lin M y x * w x = dt M y (B.co w) := by
  simp only [lin, sum_mul, mul_assoc, dt, co]; rw [integral_finsetSum _ fun _ _ => by fun_prop]; /-> ⊢ ∑ i ∈ range M, ∫ (a : Space), y i * (B.g i a * w a) = ∑ p ∈ range M, y p * ∫ (x : Space), B.g p x * w x -/ simp only [integral_const_mul]
def Rep (K : Space → ℝ) (A : ℕ → ℕ → ℝ) : Prop := Weight K ∧ ∀ p q, ∫ x, K x * (B.g p x * B.g q x) = A p q
theorem rep_avg {K F} (h : Avg K F) (C) (hW : Weight fun x => K (x - pt3 C)) :
    B.Rep (fun x => K (x - pt3 C)) fun p q => B.S p q * F (B.Ps p q) (dd3 (B.PX p q) C) := ⟨hW, fun p q => B.one p q h C⟩
theorem rep_const (c : ℝ) : B.Rep (fun _ => c) fun p q => c * B.S p q := ⟨by fun_prop, fun p q => by rw [integral_const_mul, ov]⟩
variable {B}
theorem Rep.symm {K A} (h : B.Rep K A) (p q) : A p q = A q p := by simp only [← h.2, mul_comm (B.g p _)]
theorem Rep.mul {K A} (h : B.Rep K A) (c : ℝ) : B.Rep (fun x => c * K x) fun p q => c * A p q :=
  ⟨by have := h.1; fun_prop, fun p q => by simp only [mul_assoc, integral_const_mul, h.2]⟩
theorem Rep.add {K A K' A'} (h : B.Rep K A) (h' : B.Rep K' A') : B.Rep (fun x => K x + K' x) fun p q => A p q + A' p q := by
  have := h.1; have := h'.1
  --> this✝ : Weight K;  this : Weight K'
  exact ⟨by fun_prop, fun p q => by simp only [add_mul]; /-> p q : ℕ  ⊢ ∫ (x : Space), K x * (B.g p x * B.g q x) + K' x * (B.g p x * B.g q x) = A p q + A' p q -/ rw [integral_add (by fun_prop) (by fun_prop), h.2, h'.2]⟩
theorem Rep.sum {K : ℕ → Space → ℝ} {A : ℕ → ℕ → ℕ → ℝ} (n) (h : ∀ i, B.Rep (K i) (A i)) :
    B.Rep (fun x => ∑ i ∈ range n, K i x) fun p q => ∑ i ∈ range n, A i p q := by
  induction n with
  --> ⊢ B.Rep (fun x => ∑ i ∈ range 0, K i x) fun p q => ∑ i ∈ range 0, A i p q
  | zero => simpa using B.rep_const 0
  --> ih : B.Rep (fun x => ∑ i ∈ range n, K i x) fun p q => ∑ i ∈ range n, A i p q
  --> ⊢ B.Rep (fun x => ∑ i ∈ range (n + 1), K i x) fun p q => ∑ i ∈ range (n + 1), A i p q
  | succ n ih => simpa only [sum_range_succ] using ih.add (h n)
theorem Rep.congr {K K' A} (h : B.Rep K A) (e : ∀ x, K' x = K x) : B.Rep K' A := by rwa [funext e]
theorem Rep.lin {K A} (h : B.Rep K A) (y z) : ∫ x, K x * (B.lin M y x * B.lin M z x) = dt M y (mv M A z) := by
  have := h.1
  --> this : Weight K
  have e (x) : K x * (B.lin M y x * B.lin M z x) = ∑ p ∈ range M, ∑ q ∈ range M, y p * (K x * (B.g p x * B.g q x) * z q) := by
    rw [GB.lin, GB.lin, sum_mul_sum]; simp only [mul_sum]; /-> ⊢ ∑ x_1 ∈ range M, ∑ i ∈ range M, K x * (y x_1 * B.g x_1 x * (z i * B.g i x)) = … -/ exact sum_congr rfl fun _ _ => sum_congr rfl fun _ _ => by ring
  simp only [e, dt, mv, mul_sum]; /-> ⊢ ∫ (x : Space), ∑ p ∈ range M, ∑ q ∈ range M, y p * (K x * (B.g p x * B.g q x) * z q) = ∑ p ∈ range M, ∑ i ∈ range M, y p * (A p i * z i) -/ simp (disch := fun_prop) only [integral_finsetSum, integral_const_mul, integral_mul_const, h.2]
theorem Rep.form {K A} (h : B.Rep K A) (y) : form₁ K (B.lin M y) (B.lin M y) = quad M (fun p q => B.T p q / 2 + A p q) y := by
  unfold GB.lin; rw [form₁_sum_sum h.1 _ _ _ _ (fun p _ => B.trial p) fun p _ => B.trial p]
  --> ⊢ ∑ i ∈ range M, ∑ j ∈ range M, (y i * form₁ K (fun x => B.g i x) fun x => B.g j x) * y j = …
  refine sum_congr rfl fun p _ => sum_congr rfl fun q _ => ?_
  --> p : ℕ;  x✝¹ : p ∈ range M;  q : ℕ;  x✝ : q ∈ range M
  --> ⊢ (y p * form₁ K (fun x => B.g p x) fun x => B.g q x) * y q = y p * (fun p q => B.T p q / 2 + A p q) p q * y q
  rw [form₁_eq h.1 (B.trial p) (B.trial q), h.2]; dsimp only; /-> ⊢ y p * (∑ k, (∫ (x : Space), pd (unit k) (fun x => B.g p x) x * pd (unit k) (fun x => B.g q x) x) / 2 + A p q) * y q = y p * (B.T p q / 2 + A p q) * y q -/ rw [← B.kin, sum_div]

theorem piece {ω W fP fN fK : Space → ℝ} {P N K} (hω : Weight ω) (hW : Weight W) (hP : B.Rep fP P) (hN : B.Rep fN N) (hK : B.Rep fK K)
    (h : ∀ᵐ x, ∀ w y z : ℝ, 2 * (z * w) + 2 * (fN x * (z * y)) ≤ ω x * w ^ 2 + 2 * (W x * (y * w)) + fP x * (y * y) + fK x * (z * z))
    {e : ℝ} (he : 0 < e) (y z) {w} (hw : Trial w) : 2 * dt M z (B.co w) + (2 * dt M z (mv M N y) - quad M K z) / e - quad M P y / e ≤
      e * (∫ x, ω x * w x ^ 2) + 2 * ∫ x, W x * (B.lin M y x * w x) := by
  rw [quad_dt, quad_dt, ← hP.lin, ← hN.lin, ← hK.lin, ← B.int_lin M z hw]
  --> ⊢ (2 * ∫ (x : Space), B.lin M z x * w x) + ((2 * ∫ (x : Space), fN x * (B.lin M z x * B.lin M y x)) - ∫ (x : Space), fK x * (B.lin M z x * B.lin M z x)) / e - (∫ (x : Space), fP x * (B.lin M y x * B.lin M y x)) / e ≤ …
  have := hP.1; have := hN.1; have := hK.1; have hy := B.trial_lin M y; have hz := B.trial_lin M z
  --> this✝¹ : Weight fP;  this✝ : Weight fN;  this : Weight fK;  hy : Trial (B.lin M y)
  --> hz : Trial (B.lin M z)
  generalize B.lin M y = y at *; generalize B.lin M z = z at *
  --> y : Space → ℝ;  hy : Trial y;  z : Space → ℝ;  hz : Trial z
  --> ⊢ (2 * ∫ (x : Space), z x * w x) + ((2 * ∫ (x : Space), fN x * (z x * y x)) - ∫ (x : Space), fK x * (z x * z x)) / e - (∫ (x : Space), fP x * (y x * y x)) / e ≤ (e * ∫ (x : Space), ω x * w x ^ 2) + 2 * ∫ (x : Space), W x * (y x * w x)
  have : ∫ x, (2 * e * (z x * w x) + 2 * (fN x * (z x * y x))) ≤ ∫ x, (e ^ 2 * (ω x * w x ^ 2) + 2 * e * (W x * (y x * w x)) + fP x * (y x * y x) + fK x * (z x * z x)) :=
    integral_mono_ae (by fun_prop) (by fun_prop) (h.mono fun x h => by linarith [h (e * w x) (y x) (z x)])
  simp (disch := fun_prop) only [integral_add, integral_const_mul] at this
  --> this : (2 * e * ∫ (a : Space), z a * w a) + 2 * ∫ (a : Space), fN a * (z a * y a) ≤ (((e ^ 2 * ∫ (a : Space), ω a * w a ^ 2) + 2 * e * ∫ (a : Space), W a * (y a * w a)) + ∫ (a : Space), fP a * (y a * y a)) + ∫ (a : Space), fK a * (z a * z a)
  rw [add_sub_assoc, ← sub_div, ← le_sub_iff_add_le', div_le_iff₀ he]; /-> ⊢ … - ∫ (x : Space), fP x * (y x * y x) ≤ (((e * ∫ (x : Space), ω x * w x ^ 2) + …) - 2 * ∫ (x : Space), z x * w x) * e -/ linarith

theorem pieceT {e : ℝ} (he : 0 < e) (y z) {w} (hw : Trial w) :
    2 * dt M z (B.co w) + (dt M z (mv M B.S y) - quad M (B.D B) z) / e - quad M B.T y / 4 / e ≤
      e * (∫ x, gradSq w x) + ∑ k, ∫ x, pd (unit k) (B.lin M y) x * pd (unit k) w x := by
  have hy := B.trial_lin M y; have hz := B.trial_lin M z
  --> hy : Trial (B.lin M y);  hz : Trial (B.lin M z)
  have h0 : Weight fun _ : Space => (0 : ℝ) := by fun_prop
  --> h0 : Weight fun x => 0
  have hv : Trial fun x => 2 * e * w x := by fun_prop
  have hu : Trial fun x => B.lin M y x + 2 * e * w x := by fun_prop
  have h := B.poisson B M 0 (fun p => 2 * z p) z hu
  --> h : 2 * ((∑ p ∈ range M, 2 * z p * ∫ (x : Space), B.g p x * (B.lin M y x + 2 * e * w x)) + ∑ p ∈ range 0, z p * ∫ (x : Space), B.g p x * (B.lin M y x + 2 * e * w x)) ≤ (∫ (x : Space), gradSq (fun x => B.lin M y x + 2 * e * w x) x) + ((quad M (B.D B) fun p => 2 * z p) + 2 * ∑ p ∈ range M, ∑ q ∈ range 0, 2 * z p * B.D B p q * z q + quad 0 (B.D B) z)
  have h1 := form₁_self h0 hu
  --> h1 : (form₁ (fun x => 0) (fun x => B.lin M y x + 2 * e * w x) fun x => B.lin M y x + 2 * e * w x) = (∫ (x : Space), gradSq (fun x => B.lin M y x + 2 * e * w x) x) / 2 + ∫ (x : Space), 0 * (B.lin M y x + 2 * e * w x) ^ 2
  rw [form₁_add h0 hy hv hu, form₁_comm, form₁_add h0 hy hv hy, form₁_comm (ψ := fun x => B.lin M y x + 2 * e * w x), form₁_add h0 hy hv hv, form₁_comm (φ := fun x => 2 * e * w x) (ψ := B.lin M y), (B.rep_const 0).form, form₁_self h0 hv, form₁_eq h0 hy hv] at h1
  have h2 := B.int_lin M z hu
  --> h2 : ∫ (x : Space), B.lin M z x * (B.lin M y x + 2 * e * w x) = dt M z (B.co fun x => B.lin M y x + 2 * e * w x)
  have h3 := (B.rep_const 1).lin M z y
  --> h3 : ∫ (x : Space), 1 * (B.lin M z x * B.lin M y x) = dt M z (mv M (fun p q => 1 * B.S p q) y)
  simp only [one_mul] at h3
  --> h3 : ∫ (x : Space), B.lin M z x * B.lin M y x = dt M z (mv M (fun p q => B.S p q) y)
  simp only [mul_add, mul_left_comm _ (2 * e)] at h2
  --> h2 : ∫ (x : Space), B.lin M z x * B.lin M y x + 2 * e * (B.lin M z x * w x) = …
  rw [integral_add (by fun_prop) (by fun_prop), integral_const_mul, B.int_lin M z hw, h3] at h2
  --> h2 : dt M z (mv M (fun p q => B.S p q) y) + 2 * e * dt M z (B.co w) = …
  have h4 (x) : gradSq (fun x => 2 * e * w x) x = (2 * e) ^ 2 * gradSq w x := by simp only [gradSq, pd_const_mul, mul_pow, mul_sum]
  have h5 : quad M (B.D B) (fun p => 2 * z p) = 4 * quad M (B.D B) z := by
    simp only [quad, mul_sum]; /-> ⊢ ∑ x ∈ range M, ∑ x_1 ∈ range M, 2 * z x * B.D B x x_1 * (2 * z x_1) = ∑ x ∈ range M, ∑ i ∈ range M, 4 * (z x * B.D B x i * z i) -/ exact sum_congr rfl fun _ _ => sum_congr rfl fun _ _ => by ring
  have h6 : quad M (fun p q => B.T p q / 2) y = quad M B.T y / 2 := by
    simp only [quad, sum_div]; /-> ⊢ ∑ x ∈ range M, ∑ x_1 ∈ range M, y x * (B.T x x_1 / 2) * y x_1 = ∑ x ∈ range M, ∑ i ∈ range M, y x * B.T x i * y i / 2 -/ exact sum_congr rfl fun _ _ => sum_congr rfl fun _ _ => by ring
  simp only [zero_mul, integral_zero, add_zero, h4, h6, pd_const_mul, mul_left_comm _ (2 * e), integral_const_mul, ← sum_div, ← mul_sum] at h1
  --> h1 : quad M B.T y / 2 + ((2 * e * ∑ i, ∫ (a : Space), pd (unit i) (B.lin M y) a * pd (unit i) w a) / 2 + 2 * e * 0) + ((2 * e * ∑ i, ∫ (a : Space), pd (unit i) (B.lin M y) a * pd (unit i) w a) / 2 + 2 * e * 0 + ((2 * e) ^ 2 * ∫ (a : Space), gradSq w a) / 2) = …
  rw [h5, quad.eq_1 0] at h; simp only [sum_range_zero, sum_const_zero, mul_assoc 2 (z _), ← mul_sum] at h
  --> h : 2 * ((2 * ∑ i ∈ range M, z i * ∫ (x : Space), B.g i x * (B.lin M y x + 2 * e * w x)) + 0) ≤ … + (4 * quad M (B.D B) z + 2 * 0 + 0)
  change _ = ∑ p ∈ range M, z p * ∫ x, B.g p x * (B.lin M y x + 2 * e * w x) at h2
  --> h2 : … = ∑ p ∈ range M, z p * ∫ (x : Space), B.g p x * (B.lin M y x + 2 * e * w x)
  rw [add_sub_assoc, ← sub_div, ← le_sub_iff_add_le', div_le_iff₀ he]; /-> ⊢ dt M z (mv M B.S y) - quad M (B.D B) z - quad M B.T y / 4 ≤ (((e * ∫ (x : Space), gradSq w x) + …) - 2 * dt M z (B.co w)) * e -/ linarith

theorem D_symm (B : GB) (p q) : B.D B p q = B.D B q p := by simp only [D, ← pt3_dd]; /-> ⊢ B.w p * B.w q * gs_im (B.s p + B.s q) (‖pt3 (B.X p) - pt3 (B.X q)‖ ^ 2) / (4 * π) = B.w q * B.w p * gs_im (B.s q + B.s p) (‖pt3 (B.X q) - pt3 (B.X p)‖ ^ 2) / (4 * π) -/ rw [norm_sub_rev, add_comm, mul_comm (B.w p)]
theorem T_symm (B : GB) (p q) : B.T p q = B.T q p := by simp only [← B.kin, mul_comm (pd _ (B.g p) _)]

theorem index (G B : GB) (n M nl : ℕ) (l kk Wm Dl : ℕ → ℕ → ℝ) {κ : ℝ} (hκ : 0 < κ)
    (hD : ∀ a b, Dl a b = ∑ p ∈ range M, l p a * ∑ q ∈ range M, B.D B p q * l q b)
    (hW : ∀ i k, Wm i k = 2 * (∑ p ∈ range M, G.D B i p * l p k) - (∑ a ∈ range nl, kk a i * Dl a k) - κ * kk k i)
    (h : psd n fun i j => (if i = j then κ else 0) - tri (G.D G) i j + ∑ k ∈ range nl, Wm i k * kk k j) {w} (hw : Trial w) :
    ∑ j ∈ range n, G.co w j ^ 2 ≤ κ * (∫ x, gradSq w x) + ∑ k ∈ range nl, (∑ p ∈ range M, l p k * B.co w p) ^ 2 := by
  set t := G.co w; set r := mv n kk t
  --> ⊢ ∑ j ∈ range n, t j ^ 2 ≤ …
  have h1 : 0 ≤ quad n (fun i j => (if i = j then κ else 0) - tri (G.D G) i j + ∑ k ∈ range nl, Wm i k * kk k j) t := h t
  rw [quad_add, quad_sub, quad_diagonal, quad_tri' G.D_symm, quad_dt n (fun i j => ∑ k ∈ range nl, _)] at h1
  --> h1 : 0 ≤ ∑ i ∈ range n, κ * t i ^ 2 - quad n (G.D G) t + dt n t (mv n (fun i j => ∑ k ∈ range nl, Wm i k * kk k j) t)
  have e1 : mv n (fun i j => ∑ k ∈ range nl, Wm i k * kk k j) t = fun i => 2 * mv M (G.D B) (mv nl l r) i - mv nl (fun i a => kk a i) (mv nl Dl r) i - κ * mv nl (fun i a => kk a i) r i := by
    ext i; rw [mv, sum_mv]; simp only [hW, sub_mul, sum_sub_distrib, mul_assoc, ← mul_sum, sum_mv]; /-> i : ℕ  ⊢ 2 * ∑ q ∈ range M, G.D B i q * mv nl l (mv n kk t) q - ∑ q ∈ range nl, kk q i * mv nl Dl (mv n kk t) q - κ * ∑ i_1 ∈ range nl, kk i_1 i * mv n kk t i_1 = … -/ rfl
  have e2 : dt nl r (mv nl Dl r) = quad M (B.D B) (mv nl l r) := by
    rw [← quad_dt, funext₂ hD, quad_tm, quad_dt]; congr 1; ext p; /-> p : ℕ  ⊢ mv nl (fun p b => ∑ q ∈ range M, B.D B p q * l q b) r p = mv M (B.D B) (mv nl l r) p -/ exact sum_mv ..
  have e3 (a b c : ℕ → ℝ) : dt n t (fun i => 2 * a i - b i - κ * c i) = 2 * dt n t a - dt n t b - κ * dt n t c := by
    simp only [dt, mul_sum, ← sum_sub_distrib]; /-> ⊢ ∑ x ∈ range n, t x * (2 * a x - b x - κ * c x) = ∑ x ∈ range n, (2 * (t x * a x) - t x * b x - κ * (t x * c x)) -/ exact sum_congr rfl fun _ _ => by ring
  rw [e1, e3, dt_mv n nl, dt_mv n nl, e2] at h1
  --> h1 : 0 ≤ … + (2 * dt n t (mv M (G.D B) (mv nl l r)) - quad M (B.D B) (mv nl l r) - κ * dt nl (mv n (fun q p => kk q p) t) r)
  have h2 := G.poisson B n M t (fun p => -mv nl l r p) (u := fun x => κ * w x) (by fun_prop)
  --> h2 : 2 * ((∑ p ∈ range n, t p * ∫ (x : Space), G.g p x * (κ * w x)) + ∑ p ∈ range M, -mv nl l r p * ∫ (x : Space), B.g p x * (κ * w x)) ≤ (∫ (x : Space), gradSq (fun x => κ * w x) x) + (quad n (G.D G) t + 2 * ∑ p ∈ range n, ∑ q ∈ range M, t p * G.D B p q * -mv nl l r q + quad M (B.D B) fun p => -mv nl l r p)
  have h4 (x) : gradSq (fun x => κ * w x) x = κ ^ 2 * gradSq w x := by simp only [gradSq, pd_const_mul, mul_pow, mul_sum]
  rw [quad.eq_1 M] at h2
  --> h2 : … ≤ … + (… + ∑ i ∈ range M, ∑ j ∈ range M, -mv nl l r i * B.D B i j * -mv nl l r j)
  simp only [h4, mul_left_comm _ κ, integral_const_mul, neg_mul, mul_neg, neg_neg, sum_neg_distrib, mul_assoc (t _), ← mul_sum] at h2
  --> h2 : 2 * ((κ * ∑ i ∈ range n, t i * ∫ (a : Space), G.g i a * w a) + -(κ * ∑ i ∈ range M, mv nl l r i * ∫ (a : Space), B.g i a * w a)) ≤ (κ ^ 2 * ∫ (a : Space), gradSq w a) + (quad n (G.D G) t + -(2 * ∑ x ∈ range n, t x * ∑ i ∈ range M, G.D B x i * mv nl l r i) + ∑ x ∈ range M, ∑ x_1 ∈ range M, mv nl l r x * B.D B x x_1 * mv nl l r x_1)
  change 2 * (κ * dt n t t + -(κ * dt M (mv nl l r) (B.co w))) ≤ _ + (_ + -(2 * dt n t (mv M (G.D B) (mv nl l r))) + quad M (B.D B) (mv nl l r)) at h2
  --> h2 : 2 * (κ * dt n t t + -(κ * dt M (mv nl l r) (B.co w))) ≤ (κ ^ 2 * ∫ (a : Space), gradSq w a) + (quad n (G.D G) t + -(2 * dt n t (mv M (G.D B) (mv nl l r))) + quad M (B.D B) (mv nl l r))
  have h3 : 2 * dt M (mv nl l r) (B.co w) ≤ dt nl r r + ∑ k ∈ range nl, (∑ p ∈ range M, l p k * B.co w p) ^ 2 := by
    rw [dt_comm, dt_mv]; simp only [dt, mul_sum (range nl), ← sum_add_distrib]
    --> ⊢ ∑ i ∈ range nl, 2 * (mv M (fun q p => l p q) (B.co w) i * r i) ≤ ∑ x ∈ range nl, (r x * r x + (∑ p ∈ range M, l p x * B.co w p) ^ 2)
    exact sum_le_sum fun k _ => by unfold mv; /-> k : ℕ;  x✝ : k ∈ range nl  ⊢ 2 * ((∑ q ∈ range M, (fun q p => l p q) k q * B.co w q) * r k) ≤ r k * r k + (∑ p ∈ range M, l p k * B.co w p) ^ 2 -/ nlinarith [sq_nonneg (r k - ∑ p ∈ range M, l p k * B.co w p)]
  have h5 : dt n t t = ∑ j ∈ range n, t j ^ 2 := by simp only [dt, sq]
  rw [← mul_sum] at h1; rw [h5] at h2
  --> h1 : 0 ≤ κ * ∑ i ∈ range n, t i ^ 2 - quad n (G.D G) t + …
  --> h2 : 2 * (κ * ∑ j ∈ range n, t j ^ 2 + -(κ * dt M (mv nl l r) (B.co w))) ≤ …
  refine le_of_mul_le_mul_left ?_ hκ; /-> ⊢ κ * ∑ j ∈ range n, t j ^ 2 ≤ κ * ((κ * ∫ (x : Space), gradSq w x) + …) -/ nlinarith
end GB

theorem coercive (G : GB) (n : ℕ) (c : ℕ → ℝ) (hc : ∀ j < n, 0 ≤ c j) (hG : ∀ j, G.w j = √(c j * √(π * G.s j) ^ 3)) {κ : ℝ}
    (h : ∀ x, ∑ j ∈ range n, c j * G.s j / 2 * gau (G.s j) (G.X j) x ≤ κ) {w} (hw : Trial w) :
    ∑ j ∈ range n, c j * ∫ x, gau (G.s j) (G.X j) x * w x ^ 2 ≤ κ * (∫ x, gradSq w x) + ∑ j ∈ range n, G.co w j ^ 2 := by
  have t (j) : Trial (gau (G.s j) (G.X j)) := trial_gau (G.hs j)
  have i (j) : Integrable fun x => c j * G.s j / 2 * (gau (G.s j) (G.X j) x * gradSq w x) := by have := t j; generalize gau _ _ = f at *; unfold gradSq; /-> f : Space → ℝ;  this : Trial f  ⊢ Integrable (fun x => c j * G.s j / 2 * (f x * ∑ k, pd (unit k) w x ^ 2)) volume -/ fun_prop
  have h1 : ∑ j ∈ range n, c j * G.s j / 2 * ∫ x, gau (G.s j) (G.X j) x * gradSq w x ≤ κ * ∫ x, gradSq w x := by
    simp only [← integral_const_mul]; rw [← integral_finsetSum _ fun j _ => i j]
    --> ⊢ ∫ (a : Space), ∑ i ∈ range n, c i * G.s i / 2 * (gau (G.s i) (G.X i) a * gradSq w a) ≤ ∫ (a : Space), κ * gradSq w a
    refine integral_mono (integrable_finsetSum _ fun j _ => i j) (by unfold gradSq; fun_prop) fun x => ?_
    --> x : Space  ⊢ ∑ i ∈ range n, c i * G.s i / 2 * (gau (G.s i) (G.X i) x * gradSq w x) ≤ κ * gradSq w x
    simp only [← mul_assoc, ← sum_mul]; /-> ⊢ (∑ i ∈ range n, c i * G.s i / 2 * gau (G.s i) (G.X i) x) * gradSq w x ≤ κ * gradSq w x -/ exact mul_le_mul_of_nonneg_right (h x) (by unfold gradSq; /-> ⊢ 0 ≤ ∑ k, pd (unit k) w x ^ 2 -/ positivity)
  grw [← h1, ← sum_add_distrib]; refine sum_le_sum fun j hj => ?_
  --> j : ℕ;  hj : j ∈ range n
  --> ⊢ … ≤ (c j * G.s j / 2 * ∫ (x : Space), gau (G.s j) (G.X j) x * gradSq w x) + G.co w j ^ 2
  have := hc j (mem_range.1 hj); have hs := G.hs j
  --> this : 0 ≤ c j;  hs : 0 < G.s j
  grw [gau_poincare hw hs]
  --> ⊢ c j * ((G.s j / 2 * …) + (∫ (x : Space), gau (G.s j) (G.X j) x * w x) ^ 2 / √(π * G.s j) ^ 3) ≤ (c j * G.s j / 2 * ∫ (x : Space), gau (G.s j) (G.X j) x * gradSq w x) + G.co w j ^ 2
  have e : G.co w j = G.w j / √(π * G.s j) ^ 3 * ∫ x, gau (G.s j) (G.X j) x * w x := by
    rw [← integral_const_mul, GB.co]; congr 1; ext x; simp only [GB.g, cld, gau]; /-> x : Space  ⊢ G.w j * (rexp (-(1 / G.s j) * ‖x - pt3 (G.X j)‖ ^ 2) / √(π * G.s j) ^ 3) * w x = G.w j / √(π * G.s j) ^ 3 * (rexp (-(1 / G.s j) * ‖x - pt3 (G.X j)‖ ^ 2) * w x) -/ ring
  rw [e, mul_pow, div_pow, hG, sq_sqrt (by positivity)]; apply le_of_eq; /-> ⊢ … = … + c j * √(π * G.s j) ^ 3 / (√(π * G.s j) ^ 3) ^ 2 * (∫ (x : Space), gau (G.s j) (G.X j) x * w x) ^ 2 -/ field_simp

theorem gau_mul {s : ℝ} (hs : 0 < s) (P Q x) : gau s P x * gau s Q x = exp (-(dd3 P Q / (2 * s))) * gau (s / 2) (fun k => (P k + Q k) / 2) x := by
  simp only [gau, ← exp_add, nsq3, dd3]; congr 1; simp [pt3]; field_simp; /-> ⊢ (-((x.ofLp 0 - P 0) ^ 2 + (x.ofLp 1 - P 1) ^ 2 + (x.ofLp 2 - P 2) ^ 2) + -((x.ofLp 0 - Q 0) ^ 2 + (x.ofLp 1 - Q 1) ^ 2 + (x.ofLp 2 - Q 2) ^ 2)) * 2 = -((P 0 - Q 0) ^ 2 + (P 1 - Q 1) ^ 2 + (P 2 - Q 2) ^ 2) + -((x.ofLp 0 * 2 - (P 0 + Q 0)) ^ 2 + (x.ofLp 1 * 2 - (P 1 + Q 1)) ^ 2 + (x.ofLp 2 * 2 - (P 2 + Q 2)) ^ 2) -/ ring
theorem GB.rep_gau (B : GB) {s : ℝ} (hs : 0 < s) (P) : B.Rep (gau s P) fun p q => B.S p q * (√(π * s) ^ 3 * gs_cg (B.Ps p q + s) (dd3 (B.PX p q) P)) := by
  have := B.rep_avg (avg_gauss (one_div_pos.2 hs)) P (by fun_prop (disch := positivity))
  --> this : B.Rep (fun x => rexp (-(1 / s) * ‖x - pt3 P‖ ^ 2)) fun p q => B.S p q * (√(π * (1 / (1 / s))) ^ 3 * gs_cg (B.Ps p q + 1 / (1 / s)) (dd3 (B.PX p q) P))
  simp only [one_div_one_div] at this; /-> this : B.Rep … fun p q => B.S p q * (√(π * s) ^ 3 * gs_cg (B.Ps p q + s) (dd3 (B.PX p q) P)) -/ exact this
end QM
end
end

-- Module A1
section
noncomputable section
namespace QM
open Finset Real MeasureTheory Numerics

def lc (M : ℕ) (b f : ℕ → ℝ) : ℝ := ∑ w ∈ range M, f w * b w
section
variable (M : ℕ) (b f g : ℕ → ℝ) (c : ℝ)
theorem lc_add : lc M b (fun w => f w + g w) = lc M b f + lc M b g := by simp only [lc, add_mul, sum_add_distrib]
theorem lc_sub : lc M b (fun w => f w - g w) = lc M b f - lc M b g := by simp only [lc, sub_mul, sum_sub_distrib]
theorem lc_neg : lc M b (fun w => -f w) = -lc M b f := by simp [lc]
theorem lc_zero : lc M b (fun _ => 0) = 0 := by simp [lc]
theorem lc_mul : lc M b (fun w => c * f w) = c * lc M b f := by simp only [lc, mul_assoc, mul_sum]
theorem lc_div : lc M b (fun w => f w / c) = lc M b f / c := by simp only [div_eq_inv_mul, lc_mul]
theorem lc_sum (s : Finset ℕ) (F : ℕ → ℕ → ℝ) : lc M b (fun w => ∑ i ∈ s, F w i) = ∑ i ∈ s, lc M b fun w => F w i := by simp only [lc, sum_mul]; /-> ⊢ ∑ x ∈ range M, ∑ i ∈ s, F x i * b x = ∑ i ∈ s, ∑ x ∈ range M, F x i * b x -/ exact sum_comm
theorem lc_ite (P : Prop) [Decidable P] : lc M b (fun w => if P then f w else g w) = if P then lc M b f else lc M b g := by split_ifs <;> rfl
theorem quad_lc : quad M (fun v w => f v * g w) b = lc M b f * lc M b g := by
  rw [lc, lc, sum_mul_sum]; exact sum_congr rfl fun _ _ => sum_congr rfl fun _ _ => by ring
theorem quad_div (A : ℕ → ℕ → ℝ) : quad M (fun v w => A v w / c) b = quad M A b / c := by simp only [div_eq_inv_mul, quad_mul]
theorem quad_sym (A : ℕ → ℕ → ℝ) : quad M (fun v w => (A v w + A w v) / 2) b = quad M A b := by
  have : quad M (fun v w => A w v) b = quad M A b := by unfold quad; rw [sum_comm]; exact sum_congr rfl fun _ _ => sum_congr rfl fun _ _ => by ring
  rw [quad_div, quad_add, this]; ring
end
theorem nZ_pos (a) : 0 < nZ a := by unfold nZ; split_ifs <;> norm_num
theorem nZ_sum : ∑ a ∈ range 4, nZ a = 9 := by norm_num [sum_range_succ, nZ]
theorem rs_pos (i) : 0 < cm_rs i := by unfold cm_rs; positivity
theorem rw_pos (i) : 0 ≤ cm_rw i := by unfold cm_rw; positivity
theorem a1s_pos : 0 < a1_s := by unfold a1_s; /-> ⊢ 0 < 1 / 35e-4 -/ positivity
def Vn (x : Space) : ℝ := ∑ a ∈ range 4, nZ a * (1 / ‖x - pt3 (nX a)‖)
def Ut (nu : ℕ) (uq : ℕ → ℝ) (uX : ℕ → ℕ → ℝ) (mt : ℝ) (x : Space) : ℝ := ∑ i ∈ range nu, 0.1 * uq i * gau a1_s (uX i) x + mt
theorem Ut_sq (nu uq uX mt x) : Ut nu uq uX mt x ^ 2 = ∑ i ∈ range nu, ∑ j ∈ range nu, 0.1 * uq i * (0.1 * uq j) * exp (-(dd3 (uX i) (uX j) / (2 * a1_s))) *
    gau (a1_s / 2) (fun k => (uX i k + uX j k) / 2) x + 2 * mt * ∑ i ∈ range nu, 0.1 * uq i * gau a1_s (uX i) x + mt ^ 2 := by
  rw [Ut, add_sq, sq, sum_mul_sum, mul_right_comm 2]; congr 2
  --> ⊢ ∑ i ∈ range nu, ∑ j ∈ range nu, 0.1 * uq i * gau a1_s (uX i) x * (0.1 * uq j * gau a1_s (uX j) x) = …
  refine sum_congr rfl fun i _ => sum_congr rfl fun j _ => ?_
  --> i : ℕ;  x✝¹ : i ∈ range nu;  j : ℕ;  x✝ : j ∈ range nu
  --> ⊢ 0.1 * uq i * gau a1_s (uX i) x * (0.1 * uq j * gau a1_s (uX j) x) = 0.1 * uq i * (0.1 * uq j) * rexp (-(dd3 (uX i) (uX j) / (2 * a1_s))) * gau (a1_s / 2) (fun k => (uX i k + uX j k) / 2) x
  rw [mul_assoc _ (exp _), ← gau_mul a1s_pos]; /-> ⊢ … = 0.1 * uq i * (0.1 * uq j) * (gau a1_s (uX i) x * gau a1_s (uX j) x) -/ ring

theorem coer2 (H : Cm.Facts) {U : Space → ℝ} (hU : Weight U) (G : GB) (n : ℕ) (c : ℕ → ℝ) {eA e0 : ℝ} (hA : 0 < eA)
    (hp : ∀ x, ∑ j ∈ range 108, (1 + eA) * nZ (j % 4) * cm_rw (j / 4) * gau (cm_rs (j / 4)) (nX (j % 4)) x + (1 + eA) * 9 * 0.02683 + e0 ≤
      U x + ∑ j ∈ range n, c j * gau (G.s j) (G.X j) x) {w} (hw : Trial w) :
    (1 + eA) * (∑ a ∈ range 4, nZ a * ∫ x, 1 / ‖x - pt3 (nX a)‖ * w x ^ 2) + e0 * ∫ x, w x ^ 2 ≤
      0.0036 * (1 + eA) * (∫ x, gradSq w x) + (∫ x, U x * w x ^ 2) + ∑ j ∈ range n, c j * ∫ x, gau (G.s j) (G.X j) x * w x ^ 2 := by
  have p (x) : (1 + eA) * Vn x + e0 ≤ 0.0001 * (1 + eA) * ∑ a ∈ range 4, nZ a * (1 / ‖x - pt3 (nX a)‖ ^ 2) + U x + ∑ j ∈ range n, c j * gau (G.s j) (G.X j) x := by
    have h1 := hp x
    --> h1 : ∑ j ∈ range 108, (1 + eA) * nZ (j % 4) * cm_rw (j / 4) * gau (cm_rs (j / 4)) (nX (j % 4)) x + (1 + eA) * 9 * 2683e-5 + e0 ≤ U x + ∑ j ∈ range n, c j * gau (G.s j) (G.X j) x
    rw [sum_range_div_mod 27 4 fun i a => (1 + eA) * nZ a * cm_rw i * gau (cm_rs i) (nX a) x, sum_comm] at h1
    --> h1 : ∑ y ∈ range 4, ∑ x_1 ∈ range 27, (1 + eA) * nZ y * cm_rw x_1 * gau (cm_rs x_1) (nX y) x + (1 + eA) * 9 * 2683e-5 + e0 ≤ …
    have h2 : Vn x ≤ _ := sum_le_sum fun a _ => mul_le_mul_of_nonneg_left (radial H (nX a) x) (nZ_pos a).le
    --> h2 : Vn x ≤ ∑ i ∈ range 4, nZ i * (1e-4 * (1 / ‖x - pt3 (nX i)‖ ^ 2) + (∑ i_1 ∈ range 27, cm_rw i_1 * gau (cm_rs i_1) (nX i) x + 2683e-5))
    simp only [mul_add, sum_add_distrib, ← sum_mul, nZ_sum, mul_left_comm _ (0.0001 : ℝ), ← mul_sum] at h2
    --> h2 : Vn x ≤ 1e-4 * ∑ i ∈ range 4, nZ i * (1 / ‖x - pt3 (nX i)‖ ^ 2) + (∑ x_1 ∈ range 4, nZ x_1 * ∑ i ∈ range 27, cm_rw i * gau (cm_rs i) (nX x_1) x + 9 * 2683e-5)
    simp only [mul_assoc, ← mul_sum] at h1
    --> h1 : (1 + eA) * ∑ i ∈ range 4, nZ i * ∑ i_1 ∈ range 27, cm_rw i_1 * gau (cm_rs i_1) (nX i) x + (1 + eA) * (9 * 2683e-5) + e0 ≤ …
    nlinarith
  have t (j) : Weight (gau (G.s j) (G.X j)) := (G.rep_gau (G.hs j) _).1
  obtain ⟨F, hF⟩ : ∃ F : ℕ → Space → ℝ, ∀ j, gau (G.s j) (G.X j) = F j := ⟨_, fun _ => rfl⟩
  simp only [hF] at t p ⊢
  --> t : ∀ (j : ℕ), Weight (F j)
  --> p : ∀ (x : Space), (1 + eA) * Vn x + e0 ≤ … + ∑ x_1 ∈ range n, c x_1 * F x_1 x
  --> ⊢ … ≤ … + ∑ x ∈ range n, c x * ∫ (x_1 : Space), F x x_1 * w x_1 ^ 2
  have : ∫ x, ((1 + eA) * ∑ a ∈ range 4, nZ a * (1 / ‖x - pt3 (nX a)‖ * w x ^ 2) + e0 * w x ^ 2) ≤
      ∫ x, (0.0001 * (1 + eA) * ∑ a ∈ range 4, nZ a * (1 / ‖x - pt3 (nX a)‖ ^ 2 * w x ^ 2) + U x * w x ^ 2 + ∑ j ∈ range n, c j * (F j x * w x ^ 2)) :=
    integral_mono (by fun_prop) (by fun_prop) fun x => by
      --> x : Space
      --> ⊢ (1 + eA) * ∑ a ∈ range 4, nZ a * (1 / ‖x - pt3 (nX a)‖ * w x ^ 2) + e0 * w x ^ 2 ≤ 1e-4 * (1 + eA) * ∑ a ∈ range 4, nZ a * (1 / ‖x - pt3 (nX a)‖ ^ 2 * w x ^ 2) + U x * w x ^ 2 + ∑ j ∈ range n, c j * (F j x * w x ^ 2)
      simp only [← mul_assoc, ← sum_mul, ← add_mul]; /-> ⊢ ((1 + eA) * ∑ i ∈ range 4, nZ i * (1 / ‖x - pt3 (nX i)‖) + e0) * w x ^ 2 ≤ (1e-4 * (1 + eA) * ∑ i ∈ range 4, nZ i * (1 / ‖x - pt3 (nX i)‖ ^ 2) + U x + ∑ i ∈ range n, c i * F i x) * w x ^ 2 -/ exact mul_le_mul_of_nonneg_right (p x) (sq_nonneg _)
  simp (disch := fun_prop) only [integral_add, integral_const_mul, integral_finsetSum] at this
  --> this : ((1 + eA) * ∑ x ∈ range 4, nZ x * ∫ (a : Space), 1 / ‖a - pt3 (nX x)‖ * w a ^ 2) + e0 * ∫ (a : Space), w a ^ 2 ≤ ((1e-4 * (1 + eA) * ∑ x ∈ range 4, nZ x * ∫ (a : Space), 1 / ‖a - pt3 (nX x)‖ ^ 2 * w a ^ 2) + ∫ (a : Space), U a * w a ^ 2) + ∑ x ∈ range n, c x * ∫ (a : Space), F x a * w a ^ 2
  have h3 := sum_le_sum (s := range 4) fun a _ => mul_le_mul_of_nonneg_left (hardy_trial hw (pt3 (nX a))) (nZ_pos a).le
  --> h3 : ∑ i ∈ range 4, nZ i * ∫ (x : Space), 1 / ‖x - pt3 (nX i)‖ ^ 2 * w x ^ 2 ≤ ∑ i ∈ range 4, nZ i * (4 * ∫ (x : Space), gradSq w x)
  rw [← sum_mul, nZ_sum] at h3
  --> h3 : ∑ i ∈ range 4, nZ i * ∫ (x : Space), 1 / ‖x - pt3 (nX i)‖ ^ 2 * w x ^ 2 ≤ 9 * (4 * ∫ (x : Space), gradSq w x)
  nlinarith

theorem a1_main (B : GB) (M nl : ℕ) {U U1 U2} (r1 : B.Rep U U1) (r2 : B.Rep (fun x => U x ^ 2) U2) {eT eA e0 : ℝ} (pT : 0 < eT) (pA : 0 < eA) (p0 : 0 < e0)
    (E SY lR h0 : ℕ → ℕ → ℝ) (Z K W : ℕ → ℕ → ℕ → ℝ)
    (hK : ∀ j p q, K j p q = if j < 4 then B.S p q * gs_m1 (B.Ps p q) (dd3 (B.PX p q) (nX j)) / (eA * nZ j) else if j = 4 then B.D B p q / eT else if j = 5 then B.S p q / e0
      else (1 / eT / 4 - 0.5) * B.T p q + (1 + 1 / eA) * (∑ a ∈ range 4, nZ a * (B.S p q * gs_im (B.Ps p q) (dd3 (B.PX p q) (nX a)))) + U2 p q / e0 - U1 p q)
    (hSY : ∀ v p, SY v p = ∑ q ∈ range M, B.S p q * Z 6 v q)
    (hW : ∀ j v p, W v j p = (if j = 6 then 0 else 2 * (E p v - SY v p) + if j < 4 then -(2 * SY v p / eA) else if j = 4 then SY v p / eT else 2 * (∑ q ∈ range M, U1 p q * Z 6 v q) / e0) -
      (K j p p * Z j v p + 2 * ∑ q ∈ range p, K j p q * Z j v q))
    (hlR : ∀ v k, lR v k = ∑ p ∈ range M, Z 7 k p * (E p v - SY v p))
    (hh : ∀ v w, h0 v w = ∑ j ∈ range 7, ∑ p ∈ range M, Z j v p * W w j p - ∑ k ∈ range nl, lR v k * lR w k)
    (hco : ∀ w, Trial w → eT * (∫ x, gradSq w x) + (1 + eA) * (∑ a ∈ range 4, nZ a * ∫ x, 1 / ‖x - pt3 (nX a)‖ * w x ^ 2) + e0 * ∫ x, w x ^ 2 ≤
      (∫ x, gradSq w x) / 2 + (∫ x, U x * w x ^ 2) + ∑ k ∈ range nl, (∑ p ∈ range M, Z 7 k p * B.co w p) ^ 2)
    (u) (hu : Trial u) (b) (hb : ∀ p < M, B.co u p = lc M b (E p)) : quad M h0 b ≤ form₁ (fun x => U x + -1 * Vn x) u u := by
  have rV (a) := B.rep_avg avg_im (nX a) (by fun_prop)
  --> rV : ∀ (a : ℕ), B.Rep (fun x => 1 / ‖x - pt3 (nX a)‖) fun p q => B.S p q * gs_im (B.Ps p q) (dd3 (B.PX p q) (nX a))
  have rR (a) := B.rep_avg avg_m1 (nX a) (by fun_prop)
  --> rR : ∀ (a : ℕ), B.Rep (fun x => ‖x - pt3 (nX a)‖) fun p q => B.S p q * gs_m1 (B.Ps p q) (dd3 (B.PX p q) (nX a))
  have rN : B.Rep Vn _ := GB.Rep.sum 4 fun a => (rV a).mul (nZ a)
  --> rN : B.Rep Vn fun p q => ∑ i ∈ range 4, nZ i * (B.S p q * gs_im (B.Ps p q) (dd3 (B.PX p q) (nX i)))
  have rH := r1.add (rN.mul (-1))
  --> rH : B.Rep (fun x => U x + -1 * Vn x) fun p q => U1 p q + -1 * ∑ i ∈ range 4, nZ i * (B.S p q * gs_im (B.Ps p q) (dd3 (B.PX p q) (nX i)))
  have sS (p q) : B.S p q = B.S q p := by simpa using (B.rep_const 1).symm p q
  have sK (j p q) : K j p q = K j q p := by
    have h1 := rN.symm p q; have h2 := (rR j).symm p q; beta_reduce at h1 h2
    --> h1 : ∑ i ∈ range 4, nZ i * (B.S p q * gs_im (B.Ps p q) (dd3 (B.PX p q) (nX i))) = ∑ i ∈ range 4, nZ i * (B.S q p * gs_im (B.Ps q p) (dd3 (B.PX q p) (nX i)))
    --> h2 : B.S p q * gs_m1 (B.Ps p q) (dd3 (B.PX p q) (nX j)) = B.S q p * gs_m1 (B.Ps q p) (dd3 (B.PX q p) (nX j))
    rw [hK, hK, h1, h2, sS, B.D_symm, B.T_symm, r1.symm, r2.symm]
  obtain ⟨z, hz⟩ : ∃ z : ℕ → ℕ → ℝ, ∀ j p, lc M b (fun v => Z j v p) = z j p := ⟨_, fun _ _ => rfl⟩
  have hy := B.trial_lin M (z 6)
  --> hy : Trial (B.lin M (z 6))
  obtain ⟨w, hw, rfl⟩ : ∃ w, Trial w ∧ u = fun x => B.lin M (z 6) x + w x := ⟨fun x => u x - B.lin M (z 6) x, by fun_prop, by simp⟩
  --> ⊢ quad M h0 b ≤ form₁ (fun x => U x + -1 * Vn x) (fun x => B.lin M (z 6) x + w x) fun x => B.lin M (z 6) x + w x
  have e1 (p) : lc M b (fun v => SY v p) = mv M B.S (z 6) p := by simp only [hSY, lc_sum, lc_mul, hz, mv]
  have e2 (p) (hp : p ∈ range M) : lc M b (fun v => E p v) - mv M B.S (z 6) p = B.co w p := by
    rw [← hb p (mem_range.1 hp)]; simp only [GB.co, mul_add]; rw [integral_add (by fun_prop) (by fun_prop)]
    --> ⊢ ((∫ (a : Space), B.g p a * B.lin M (z 6) a) + ∫ (a : Space), B.g p a * w a) - mv M B.S (z 6) p = ∫ (x : Space), B.g p x * w x
    simp only [mul_comm (B.g p _) (B.lin _ _ _)]; rw [B.int_lin M _ (B.trial p)]; simp only [dt, mv, GB.co, B.ov, sS p, mul_comm (z 6 _)]; /-> ⊢ (∑ x ∈ range M, B.S x p * z 6 x + ∫ (a : Space), B.g p a * w a) - ∑ x ∈ range M, B.S x p * z 6 x = ∫ (a : Space), B.g p a * w a -/ ring
  have e3 : quad M h0 b = ∑ j ∈ range 7, ((if j = 6 then 0 else 2 * dt M (z j) (B.co w) + if j < 4 then -(2 * dt M (z j) (mv M B.S (z 6)) / eA) else if j = 4 then dt M (z j) (mv M B.S (z 6)) / eT
      else 2 * dt M (z j) (mv M U1 (z 6)) / e0) - quad M (K j) (z j)) - ∑ k ∈ range nl, (∑ p ∈ range M, Z 7 k p * B.co w p) ^ 2 := by
    rw [funext₂ hh]; simp only [quad_sub, quad_sum, quad_lc]
    --> ⊢ ((∑ x ∈ range 7, ∑ x_1 ∈ range M, (lc M b fun v => Z x v x_1) * lc M b fun w => W w x x_1) - ∑ x ∈ range nl, (lc M b fun v => lR v x) * lc M b fun v => lR v x) = …
    simp only [hW, hlR, lc_add, lc_sub, lc_neg, lc_zero, lc_mul, lc_div, lc_sum, lc_ite, hz, e1]
    congr 1
    --> ⊢ ∑ x ∈ range 7, ∑ x_1 ∈ range M, z x x_1 * ((if x = 6 then 0 else 2 * (lc M b (E x_1) - mv M B.S (z 6) x_1) + if x < 4 then -(2 * mv M B.S (z 6) x_1 / eA) else if x = 4 then mv M B.S (z 6) x_1 / eT else (2 * ∑ x ∈ range M, U1 x_1 x * z 6 x) / e0) - (K x x_1 x_1 * z x x_1 + 2 * ∑ x_2 ∈ range x_1, K x x_1 x_2 * z x x_2)) = …
    · refine sum_congr rfl fun j _ => ?_
      --> j : ℕ;  x✝ : j ∈ range 7
      --> ⊢ ∑ x ∈ range M, z j x * ((if j = 6 then 0 else 2 * (lc M b (E x) - mv M B.S (z 6) x) + if j < 4 then -(2 * mv M B.S (z 6) x / eA) else if j = 4 then mv M B.S (z 6) x / eT else (2 * ∑ x_1 ∈ range M, U1 x x_1 * z 6 x_1) / e0) - (K j x x * z j x + 2 * ∑ x_1 ∈ range x, K j x x_1 * z j x_1)) = … - quad M (K j) (z j)
      simp only [mul_sub (z j _), sum_sub_distrib, quad_tri (sK j)]; congr 1
      --> ⊢ (∑ x ∈ range M, z j x * if j = 6 then 0 else …) = if j = 6 then 0 else …
      simp +contextual only [e2]
      --> ⊢ (∑ x ∈ range M, z j x * if j = 6 then 0 else 2 * B.co w x + …) = if j = 6 then 0 else 2 * dt M (z j) (B.co w) + if j < 4 then … else if j = 4 then dt M (z 4) (mv M B.S (z 6)) / eT else 2 * dt M (z j) (mv M U1 (z 6)) / e0
      split_ifs; /-> h✝ : j = 6  ⊢ ∑ x ∈ range M, z j x * 0 = 0 -/ · simp
      --> h✝¹ : ¬j = 6;  h✝ : j < 4
      --> ⊢ ∑ x ∈ range M, z j x * (2 * B.co w x + -(2 * mv M B.S (z 6) x / eA)) = 2 * dt M (z j) (B.co w) + …
      all_goals simp only [dt, mul_sum (range M) (fun p => z j p * _), sum_div _ (fun p => _ * _), ← sum_neg_distrib, ← sum_add_distrib]; exact sum_congr rfl fun _ _ => by unfold mv; (try rw [‹j = 4›]); ring
    --> ⊢ ∑ x ∈ range nl, (∑ x_1 ∈ range M, Z 7 x x_1 * (lc M b (E x_1) - mv M B.S (z 6) x_1)) * ∑ x_1 ∈ range M, Z 7 x x_1 * (lc M b (E x_1) - mv M B.S (z 6) x_1) = …
    · simp +contextual only [e2, sq]
  have hA (a) := B.piece M (ω := fun x => 1 / ‖x - pt3 (nX a)‖) (W := fun x => -nZ a * (1 / ‖x - pt3 (nX a)‖)) (by fun_prop) (by fun_prop) ((rV a).mul (nZ a ^ 2)) (B.rep_const (-nZ a)) (rR a) (by
      --> a : ℕ
      --> ⊢ ∀ᵐ (x : Space), ∀ (w y z : ℝ), 2 * (z * w) + 2 * (-nZ a * (z * y)) ≤ 1 / ‖x - pt3 (nX a)‖ * w ^ 2 + 2 * (-nZ a * (1 / ‖x - pt3 (nX a)‖) * (y * w)) + nZ a ^ 2 * (1 / ‖x - pt3 (nX a)‖) * (y * y) + ‖x - pt3 (nX a)‖ * (z * z)
      filter_upwards [Measure.ae_ne volume (pt3 (nX a))] with x hx w y z
      --> hz : ∀ (j p : ℕ), (lc M b fun v => Z j v p) = z✝ j p;  hy : Trial (B.lin M (z✝ 6));  hw : Trial w✝
      --> hu : Trial fun x => B.lin M (z✝ 6) x + w✝ x
      --> hb : ∀ p < M, B.co (fun x => B.lin M (z✝ 6) x + w✝ x) p = lc M b (E p)
      --> e1 : ∀ (p : ℕ), (lc M b fun v => SY v p) = mv M B.S (z✝ 6) p
      --> e2 : ∀ p ∈ range M, (lc M b fun v => E p v) - mv M B.S (z✝ 6) p = B.co w✝ p
      --> e3 : quad M h0 b = ∑ j ∈ range 7, ((if j = 6 then 0 else 2 * dt M (z✝ j) (B.co w✝) + if j < 4 then -(2 * dt M (z✝ j) (mv M B.S (z✝ 6)) / eA) else if j = 4 then dt M (z✝ j) (mv M B.S (z✝ 6)) / eT else 2 * dt M (z✝ j) (mv M U1 (z✝ 6)) / e0) - quad M (K j) (z✝ j)) - ∑ k ∈ range nl, (∑ p ∈ range M, Z 7 k p * B.co w✝ p) ^ 2
      --> x : Space;  hx : x ≠ pt3 (nX a);  w y z : ℝ
      have := norm_sub_pos_iff.2 hx; generalize ‖x - pt3 (nX a)‖ = r at this
      --> r : ℝ;  this : 0 < r
      --> ⊢ 2 * (z * w) + 2 * (-nZ a * (z * y)) ≤ 1 / r * w ^ 2 + 2 * (-nZ a * (1 / r) * (y * w)) + nZ a ^ 2 * (1 / r) * (y * y) + r * (z * z)
      rw [← sub_nonneg]; refine le_of_le_of_eq (show 0 ≤ (w - nZ a * y - r * z) ^ 2 / r by positivity) ?_; field_simp; ring) (mul_pos pA (nZ_pos a)) (z 6) (z a) hw
  have hT := B.pieceT M pT (z 6) (z 4) hw
  --> hT : 2 * dt M (z 4) (B.co w) + (dt M (z 4) (mv M B.S (z 6)) - quad M (B.D B) (z 4)) / eT - quad M B.T (z 6) / 4 / eT ≤ (eT * ∫ (x : Space), gradSq w x) + ∑ k, ∫ (x : Space), pd (unit k) (B.lin M (z 6)) x * pd (unit k) w x
  have h0 := B.piece M (ω := fun _ => 1) (by fun_prop) r1.1 r2 r1 (B.rep_const 1) (.of_forall fun x w y z => by nlinarith [sq_nonneg (w + U x * y - z)]) p0 (z 6) (z 5) hw
  --> hh : ∀ (v w : ℕ), h0✝ v w = ∑ j ∈ range 7, ∑ p ∈ range M, Z j v p * W w j p - ∑ k ∈ range nl, lR v k * lR w k
  --> e3 : quad M h0✝ b = …
  --> h0 : 2 * dt M (z 5) (B.co w) + (2 * dt M (z 5) (mv M U1 (z 6)) - quad M (fun p q => 1 * B.S p q) (z 5)) / e0 - quad M U2 (z 6) / e0 ≤ (e0 * ∫ (x : Space), 1 * w x ^ 2) + 2 * ∫ (x : Space), U x * (B.lin M (z 6) x * w x)
  --> ⊢ quad M h0✝ b ≤ …
  have dm (c : ℝ) (x y) : dt M x (mv M (fun p q => c * B.S p q) y) = c * dt M x (mv M B.S y) := by simp only [dt, mv, mul_assoc, ← mul_sum, mul_left_comm _ c]
  have hA' (a) (ha : a ∈ range 4) : (if a = 6 then 0 else 2 * dt M (z a) (B.co w) + if a < 4 then -(2 * dt M (z a) (mv M B.S (z 6)) / eA) else if a = 4 then dt M (z a) (mv M B.S (z 6)) / eT
      else 2 * dt M (z a) (mv M U1 (z 6)) / e0) - quad M (K a) (z a) ≤ 1 / eA * (nZ a * quad M (fun p q => B.S p q * gs_im (B.Ps p q) (dd3 (B.PX p q) (nX a))) (z 6)) +
      eA * (nZ a * ∫ x, 1 / ‖x - pt3 (nX a)‖ * w x ^ 2) - 2 * (nZ a * ∫ x, 1 / ‖x - pt3 (nX a)‖ * (B.lin M (z 6) x * w x)) := by
    have ha := mem_range.1 ha; have h := hA a; have := nZ_pos a
    --> ha : a < 4;  this : 0 < nZ a
    rw [funext₂ (hK a)]; simp only [ha, if_true, if_neg (show a ≠ 6 by omega), quad_div]
    --> ⊢ 2 * dt M (z a) (B.co w) + … - quad M (fun v w => B.S v w * gs_m1 (B.Ps v w) (dd3 (B.PX v w) (nX a))) (z a) / (eA * nZ a) ≤ …
    simp only [dm, quad_mul, mul_assoc (-nZ a), integral_const_mul] at h
    --> h : 2 * dt M (z a) (B.co w) + (2 * (-nZ a * dt M (z a) (mv M B.S (z 6))) - quad M (fun p q => B.S p q * gs_m1 (B.Ps p q) (dd3 (B.PX p q) (nX a))) (z a)) / (eA * nZ a) - nZ a ^ 2 * quad M (fun i j => B.S i j * gs_im (B.Ps i j) (dd3 (B.PX i j) (nX a))) (z 6) / (eA * nZ a) ≤ (eA * nZ a * ∫ (x : Space), 1 / ‖x - pt3 (nX a)‖ * w x ^ 2) + 2 * (-nZ a * ∫ (a_1 : Space), 1 / ‖a_1 - pt3 (nX a)‖ * (B.lin M (z 6) a_1 * w a_1))
    rw [← sub_nonneg] at h ⊢; refine le_of_le_of_eq h ?_
    --> h : 0 ≤ … - (2 * dt M (z a) (B.co w) + (2 * (-nZ a * dt M (z a) (mv M B.S (z 6))) - quad M (fun p q => B.S p q * gs_m1 (B.Ps p q) (dd3 (B.PX p q) (nX a))) (z a)) / (eA * nZ a) - nZ a ^ 2 * quad M (fun i j => B.S i j * gs_im (B.Ps i j) (dd3 (B.PX i j) (nX a))) (z 6) / (eA * nZ a))
    --> ⊢ (long)
    generalize ∫ x, 1 / ‖x - pt3 (nX a)‖ * w x ^ 2 = i1; generalize ∫ x, 1 / ‖x - pt3 (nX a)‖ * (B.lin M (z 6) x * w x) = i2; field_simp; /-> i1 i2 : ℝ  ⊢ (long) -/ ring
  have hs := sum_le_sum hA'
  conv_rhs at hs => simp only [sum_add_distrib, sum_sub_distrib, ← mul_sum]
  have iv {f} (hf : Trial f) : ∫ x, (U x + -1 * Vn x) * f x = (∫ x, U x * f x) - ∑ a ∈ range 4, nZ a * ∫ x, 1 / ‖x - pt3 (nX a)‖ * f x := by
    have := r1.1
    --> this : Weight U
    simp only [neg_one_mul, ← sub_eq_add_neg, sub_mul, Vn, sum_mul, mul_assoc]
    --> ⊢ ∫ (x : Space), U x * f x - ∑ x_1 ∈ range 4, nZ x_1 * (1 / ‖x - pt3 (nX x_1)‖ * f x) = …
    simp (disch := fun_prop) only [integral_sub, integral_const_mul, integral_finsetSum]
  rw [e3, sum_range_succ, sum_range_succ, sum_range_succ _ 4]; grw [hs]
  rw [form₁_add rH.1 hy hw hu, form₁_comm, form₁_add rH.1 hy hw hy, form₁_comm (ψ := fun x => B.lin M (z 6) x + w x), form₁_add rH.1 hy hw hw, form₁_comm (φ := w) (ψ := B.lin M (z 6)),
    rH.form, form₁_self rH.1 hw, form₁_eq rH.1 hy hw, iv (by fun_prop), iv (by fun_prop), funext₂ (hK 4), funext₂ (hK 5), funext₂ (hK 6)]
  simp +decide only [if_true, if_false, quad_add, quad_sub, quad_mul, quad_div, quad_sum]
  simp only [one_mul] at h0
  --> h0 : 2 * dt M (z 5) (B.co w) + (2 * dt M (z 5) (mv M U1 (z 6)) - quad M (fun p q => B.S p q) (z 5)) / e0 - quad M U2 (z 6) / e0 ≤ (e0 * ∫ (x : Space), w x ^ 2) + …
  --> ⊢ (long)
  rw [← sum_div univ]
  linear_combination hT + h0 + hco w hw

theorem exists_dual (B : GB) (M : ℕ) (E : ℕ → ℕ → ℝ) {ε : ℝ} (hε : 0 < ε) (h : psd M fun p q => ∑ v ∈ range M, E p v * E q v - B.S p q - if p = q then ε else 0) :
    ∃ f : ℕ → Space → ℝ, (∀ v, Trial (f v)) ∧ (∀ p < M, ∀ x, B.g p x = ∑ v ∈ range M, E p v * f v x) ∧ ∀ b, quad M (fun v w => ∫ x, f v x * f w x) b ≤ ∑ v ∈ range M, b v ^ 2 := by
  have h1 (y) : quad M B.S y + ε * ∑ p ∈ range M, y p ^ 2 ≤ ∑ v ∈ range M, lc M y (fun p => E p v) ^ 2 := by
    have : 0 ≤ quad M (fun p q => ∑ v ∈ range M, E p v * E q v - B.S p q - if p = q then ε else 0) y := h y
    simp only [quad_sub, quad_sum, quad_lc, quad_diagonal, ← mul_sum, ← sq] at this; /-> this : 0 ≤ ∑ x ∈ range M, (lc M y fun v => E v x) ^ 2 - quad M B.S y - ε * ∑ i ∈ range M, y i ^ 2 -/ linarith
  have h2 (y z) : ∫ x, B.lin M y x * B.lin M z x = dt M y (mv M B.S z) := by simpa using (B.rep_const 1).lin M y z
  let A : Matrix (Fin M) (Fin M) ℝ := .of fun p v => E p v
  have hA : IsUnit A.det := by
    rw [isUnit_iff_ne_zero]; intro h0
    --> h0 : A.det = 0  ⊢ False
    obtain ⟨y, hy, e⟩ := Matrix.exists_vecMul_eq_zero_iff.2 h0
    --> y : Fin M → ℝ;  hy : y ≠ 0;  e : Matrix.vecMul y A = 0
    have h3 := h1 fun p => if h : p < M then y ⟨p, h⟩ else 0
    --> h3 : (quad M B.S fun p => if h : p < M then y ⟨p, h⟩ else 0) + ε * ∑ p ∈ range M, (if h : p < M then y ⟨p, h⟩ else 0) ^ 2 ≤ ∑ v ∈ range M, (lc M (fun p => if h : p < M then y ⟨p, h⟩ else 0) fun p => E p v) ^ 2
    have h4 (y) : 0 ≤ quad M B.S y := by rw [quad_dt, ← h2]; /-> ⊢ 0 ≤ ∫ (x : Space), B.lin M y x * B.lin M y x -/ exact integral_nonneg fun _ => mul_self_nonneg _
    grw [← h4] at h3
    --> h3 : 0 + ε * ∑ p ∈ range M, (if h : p < M then y ⟨p, h⟩ else 0) ^ 2 ≤ ∑ v ∈ range M, (lc M (fun p => if h : p < M then y ⟨p, h⟩ else 0) fun p => E p v) ^ 2
    have e' (v : Fin M) : ∑ p : Fin M, E p v * y p = 0 := by simpa [Matrix.vecMul, dotProduct, A, mul_comm] using congrFun e v
    simp [lc, sum_range, e'] at h3
    --> h3 : ε * ∑ x, y x ^ 2 ≤ 0
    obtain ⟨i, hi⟩ := Function.ne_iff.1 hy
    --> i : Fin M;  hi : y i ≠ 0 i
    have := single_le_sum (fun p _ => sq_nonneg (y p)) (mem_univ i); have : 0 < y i ^ 2 := by have : y i ≠ 0 := hi; positivity
    nlinarith
  let C (v p : ℕ) : ℝ := if h : v < M ∧ p < M then A⁻¹ ⟨v, h.1⟩ ⟨p, h.2⟩ else 0
  have c1 (p) (hp : p < M) (q) (hq : q ∈ range M) : ∑ v ∈ range M, E p v * C v q = if p = q then 1 else 0 := by
    have hq := mem_range.1 hq
    --> hq : q < M
    have := congrFun₂ (A.mul_nonsing_inv hA) ⟨p, hp⟩ ⟨q, hq⟩
    --> this : (A * A⁻¹) ⟨p, hp⟩ ⟨q, hq⟩ = 1 ⟨p, hp⟩ ⟨q, hq⟩
    simpa [sum_range, C, hq, Matrix.mul_apply, Matrix.one_apply, A] using this
  have c2 (v) (hv : v ∈ range M) (w) (hw : w ∈ range M) : ∑ p ∈ range M, E p v * C w p = if w = v then 1 else 0 := by
    have hv := mem_range.1 hv; have hw := mem_range.1 hw
    --> hv : v < M;  hw : w < M
    have := congrFun₂ (A.nonsing_inv_mul hA) ⟨w, hw⟩ ⟨v, hv⟩
    --> this : (A⁻¹ * A) ⟨w, hw⟩ ⟨v, hv⟩ = 1 ⟨w, hw⟩ ⟨v, hv⟩
    simpa [sum_range, C, hw, Matrix.mul_apply, Matrix.one_apply, A, mul_comm] using this
  clear_value C
  refine ⟨fun v => B.lin M (C v), fun v => B.trial_lin M _, fun p hp x => ?_, fun b => ?_⟩
  --> p : ℕ;  hp : p < M;  x : Space  ⊢ B.g p x = ∑ v ∈ range M, E p v * (fun v => B.lin M (C v)) v x
  · refine Eq.trans ?_ (sum_mv M M (E p) C fun q => B.g q x)
    --> ⊢ B.g p x = ∑ w ∈ range M, (∑ q ∈ range M, E p q * C q w) * B.g w x
    rw [sum_congr rfl fun q hq => by rw [c1 p hp q hq]]; /-> ⊢ B.g p x = ∑ q ∈ range M, (if p = q then 1 else 0) * B.g q x -/ simp [hp]
  --> b : ℕ → ℝ
  --> ⊢ quad M (fun v w => ∫ (x : Space), (fun v => B.lin M (C v)) v x * (fun v => B.lin M (C v)) w x) b ≤ ∑ v ∈ range M, b v ^ 2
  · have h3 := h1 fun p => lc M b fun v => C v p
    --> h3 : (quad M B.S fun p => lc M b fun v => C v p) + ε * ∑ p ∈ range M, (lc M b fun v => C v p) ^ 2 ≤ ∑ v ∈ range M, (lc M (fun p => lc M b fun v => C v p) fun p => E p v) ^ 2
    have e (v) (hv : v ∈ range M) : lc M (fun p => lc M b fun v => C v p) (fun p => E p v) = b v := by
      refine (sum_mv M M (fun p => E p v) (fun p w => C w p) b).symm.trans ?_
      --> ⊢ ∑ w ∈ range M, (∑ q ∈ range M, E q v * C w q) * b w = b v
      rw [sum_congr rfl fun w hw => by rw [c2 v hv w hw]]; /-> ⊢ ∑ w ∈ range M, (if w = v then 1 else 0) * b w = b v -/ simp [hv]
    simp +contextual only [e] at h3
    --> h3 : … ≤ ∑ x ∈ range M, b x ^ 2
    refine le_trans (le_of_eq ?_) ((le_add_of_nonneg_right (by positivity)).trans h3)
    --> ⊢ … = quad M B.S fun p => lc M b fun v => C v p
    simp only [h2, dt, mv, quad_sum, quad_lc, lc_sum, lc_mul]; /-> ⊢ (∑ x ∈ range M, (lc M b fun v => C v x) * ∑ x_1 ∈ range M, B.S x x_1 * lc M b fun w => C w x_1) = … -/ exact (quad_dt ..).symm
end QM
end
end

-- Module DS
def DS.Facts : Prop :=
  (((16 : ℕ) ≤ (Numerics.«d_M»)) ∧ (∀ «p» : ℕ, «p» < (4 : ℕ) → (∀ «c» : ℕ, «c» < (4 : ℕ) → (if («p» = «c») then ((0 : ℝ) < ((Numerics.«d_gam» «p» «c») ^ (2 : ℕ))) else ((Numerics.«d_gam» «p» «c») = (0 : ℝ)))))) ∧
  (Numerics.psd (Numerics.«d_M») fun «p» «q» : ℕ => (((Numerics.«d_EE» (max «p» «q») (min «p» «q»)) - (Numerics.«d_S» «p» «q»)) - (if («p» = «q») then (0.00000000000000000001 : ℝ) else (0 : ℝ)))) ∧
  True
section
noncomputable section
namespace QM
open Finset Real MeasureTheory Numerics
def d_B : GB := ⟨d_w, d_s, d_X, fun p => lt_max_of_lt_right (by norm_num)⟩
theorem d_dual (H : DS.Facts) : ∃ f : ℕ → Space → ℝ, (∀ v, Trial (f v)) ∧ (∀ p < d_M, ∀ x, d_B.g p x = ∑ v ∈ range d_M, d_E p v * f v x) ∧
    ∀ b, quad d_M (fun v w => ∫ x, f v x * f w x) b ≤ ∑ v ∈ range d_M, b v ^ 2 := by
  have e (p q) : d_EE (max p q) (min p q) = ∑ v ∈ range d_M, d_E p v * d_E q v := by
    rcases le_total p q with h | h <;> simp [d_EE, h, mul_comm]
  have := H.2.1; simp only [e] at this
  --> this : psd d_M fun p q => ∑ v ∈ range d_M, d_E p v * d_E q v - d_S p q - if p = q then 1e-20 else 0
  exact exists_dual d_B _ _ (by norm_num) this
theorem d_gamE (H : DS.Facts) (c) (hc : c < 4) (v) : ∑ p ∈ range 16, d_gam p c * d_E p v = if c = v then 1 else 0 := by
  have h := H.1.2
  --> h : ∀ p < 4, ∀ c < 4, if p = c then 0 < d_gam p c ^ 2 else d_gam p c = 0
  simp only [d_E, mul_add, sum_add_distrib]
  --> ⊢ (∑ x ∈ range 16, d_gam x c * d_E0 x v + ∑ x ∈ range 16, d_gam x c * if x < 4 then d_E1 x v else 0) = if c = v then 1 else 0
  rw [add_comm, sum_eq_single_of_mem c (mem_range.2 (by omega)), if_pos hc, d_E1, mul_div_cancel₀]
  --> ⊢ ↑(if c = v then 1 else 0) - ∑ p ∈ range 16, d_gam p c * d_E0 p v + … = if c = v then 1 else 0
  · simp
  --> ⊢ d_gam c c ≠ 0
  · have := h c hc c hc; rintro e; /-> this : if c = c then 0 < d_gam c c ^ 2 else d_gam c c = 0;  e : d_gam c c = 0  ⊢ False -/ simp [e] at this
  --> ⊢ ∀ b ∈ range 16, b ≠ c → (d_gam b c * if b < 4 then d_E1 b v else 0) = 0
  · intro p _ hp; split_ifs with h4
    --> p : ℕ;  a✝ : p ∈ range 16;  hp : p ≠ c;  h4 : p < 4  ⊢ d_gam p c * d_E1 p v = 0
    · have := h p h4 c hc; simp [hp] at this; /-> this : d_gam p c = 0 -/ simp [this]
    --> p : ℕ;  a✝ : p ∈ range 16;  hp : p ≠ c;  h4 : ¬p < 4  ⊢ d_gam p c * 0 = 0
    · simp
end QM
end
end

-- Module DA
def DA.Facts : Prop :=
  (∀ «k» : ℕ, «k» < (3 : ℕ) → (∀ «i» : ℕ, «i» < (Numerics.«d_ng») → (((Numerics.«d_gr» «k» «i») < (Numerics.«d_gr» «k» («i» + (1 : ℕ)))) ∧ ((((Numerics.«d_gr» «k» («i» + (1 : ℕ))) - (Numerics.«d_gr» «k» «i»)) ≤ (Numerics.«d_wd» «k» «i»)) ∧ (((Numerics.«d_gr» «k» («i» + (1 : … (the rest restates the numerics in Lean)
section
noncomputable section
namespace QM
open Finset Real MeasureTheory Numerics
theorem d_cs_pos (j) : 0 < d_cs j := lt_max_of_lt_right (by norm_num)
def d_G : GB := ⟨d_Gw, d_Gs, d_GX, fun p => by unfold d_Gs; split_ifs; /-> h✝ : p < d_nc  ⊢ 0 < d_cs p -/ exacts [d_cs_pos _, rs_pos _]⟩
theorem d_I1 (HC : Cm.Facts) (H : DA.Facts) (u) (hu : Trial u) (b) (hb : ∀ p < d_M, d_B.co u p = lc d_M b (d_E p)) :
    quad d_M d_h b ≤ form₁ (fun x => Ut d_nu d_uq d_uX d_mt x + -1 * Vn x) u u := by
  obtain ⟨hw, hua, hub, hla, g1', g2', ⟨pT, pA, p0, pk, hn, pc⟩, ⟨b1, b2⟩, hps, -⟩ := H
  --> hw : ∀ k < 3, ∀ i < d_ng, d_gr k i < d_gr k (i + 1) ∧ d_gr k (i + 1) - d_gr k i ≤ d_wd k i ∧ d_gr k (i + 1) - d_gr k i ≤ d_wd k (i + 1)
  --> hua : ∀ j < d_ns, ∀ k < 3, d_gr k 0 ≤ nX (j % 4) k ∧ nX (j % 4) k ≤ d_gr k d_ng ∧ ∀ i < d_ng + 1, d_ua k i j ≤ ↑(d_Ua k i j)
  --> hub : ∀ j < d_nc + d_nt, ∀ k < 3, d_gr k 0 ≤ d_GX j k ∧ d_GX j k ≤ d_gr k d_ng ∧ ∀ i < d_ng + 1, d_ub k i j ≤ ↑(d_Ub k i j)
  --> hla : ∀ j < d_nc + d_nu, 0 ≤ d_Lc j ∧ ∀ k < 3, ∀ i < d_ng, ↑(d_La k i j) ≤ d_la k i j ∧ ↑(d_La k (i + 1) j) ≤ d_lb k i j
  --> g1' : ∀ a < d_ng + 1, ∀ b < d_ng + 1, d_ck1 a b = 0
  --> g2' : ∀ a < d_ng + 1, ∀ b < d_ng + 1, d_ck2 a b = 0;  pT : 0 < d_eT;  pA : 0 < d_eA;  p0 : 0 < d_e0
  --> pk : 0 < d_kp;  hn : d_ns + d_nt = 108;  pc : ∀ j < d_nc + d_nt, 0 ≤ d_Gc j
  --> b1 : ↑d_c0 / 262144 ^ 3 + (1 + d_eA) * 9 * 2683e-5 + d_e0 ≤ d_mt
  --> b2 : d_eT + d_kp + ↑d_kap / 262144 ^ 3 + 36e-4 * (1 + d_eA) ≤ 0.5
  --> hps : psd (d_nc + d_nt) fun i j => ((if i = j then d_kp else 0) - if j < i then 2 * d_GG i j else if j = i then d_GG i j else 0) + ∑ k ∈ range d_nl, d_Wm i k * d_kk j k
  have iz {P : Prop} {i : Decidable P} (h : @ite ℕ P i 0 1 = 0) : P := by by_contra k; rw [if_neg k] at h; /-> h : 1 = 0;  k : ¬P  ⊢ False -/ exact one_ne_zero h
  have g1 : ∀ a < d_ng + 1, ∀ b < d_ng + 1, ∀ c < d_ng + 1, ∑ j ∈ range d_ns, d_Ua 0 a j * d_Ua 1 b j * d_Ua 2 c j ≤ d_c0 ∨ ∑ j ∈ range d_ns, d_Ua 0 a j * d_Ua 1 b j * d_Ua 2 c j ≤ d_c0 + ∑ j ∈ range (d_nc + d_nu), d_La 0 a j * d_La 1 b j * d_La 2 c j := fun a ha b hb => by
    --> hb✝ : ∀ p < d_M, d_B.co u p = lc d_M b✝ (d_E p);  a : ℕ;  ha : a < d_ng + 1;  b : ℕ
    --> hb : b < d_ng + 1
    --> ⊢ ∀ c < d_ng + 1, ∑ j ∈ range d_ns, d_Ua 0 a j * d_Ua 1 b j * d_Ua 2 c j ≤ d_c0 ∨ ∑ j ∈ range d_ns, d_Ua 0 a j * d_Ua 1 b j * d_Ua 2 c j ≤ d_c0 + ∑ j ∈ range (d_nc + d_nu), d_La 0 a j * d_La 1 b j * d_La 2 c j
    have := g1' a ha b hb; unfold d_ck1 at this; have := iz this; exact this
  have g2 : ∀ a < d_ng + 1, ∀ b < d_ng + 1, ∀ c < d_ng + 1, ∑ j ∈ range (d_nc + d_nt), d_Ub 0 a j * d_Ub 1 b j * d_Ub 2 c j ≤ d_kap := fun a ha b hb => by
    --> hb✝ : ∀ p < d_M, d_B.co u p = lc d_M b✝ (d_E p);  a : ℕ;  ha : a < d_ng + 1;  b : ℕ
    --> hb : b < d_ng + 1
    --> ⊢ ∀ c < d_ng + 1, ∑ j ∈ range (d_nc + d_nt), d_Ub 0 a j * d_Ub 1 b j * d_Ub 2 c j ≤ d_kap
    have := g2' a ha b hb; unfold d_ck2 at this; have := iz this; /-> this✝ : (have p := fun j => d_Ub 0 a j * d_Ub 1 b j; if ∀ c < d_ng + 1, ∑ j ∈ range (d_nc + d_nt), p j * d_Ub2 c j ≤ d_kap then 0 else 1) = 0;  this : ∀ c < d_ng + 1, ∑ j ∈ range (d_nc + d_nt), (fun j => d_Ub 0 a j * d_Ub 1 b j) j * d_Ub2 c j ≤ d_kap -/ exact this
  clear g1' g2' iz
  have r0 := GB.Rep.sum d_nu fun i => (d_B.rep_gau a1s_pos (d_uX i)).mul (0.1 * d_uq i)
  --> r0 : d_B.Rep (fun x => ∑ i ∈ range d_nu, 0.1 * d_uq i * gau a1_s (d_uX i) x) fun p q => ∑ i ∈ range d_nu, 0.1 * d_uq i * (d_B.S p q * (√(π * a1_s) ^ 3 * gs_cg (d_B.Ps p q + a1_s) (dd3 (d_B.PX p q) (d_uX i))))
  have r1 : d_B.Rep (Ut d_nu d_uq d_uX d_mt) d_U1 := r0.add (d_B.rep_const d_mt)
  have r2 : d_B.Rep (fun x => Ut d_nu d_uq d_uX d_mt x ^ 2) d_U2 := (((GB.Rep.sum d_nu fun i => GB.Rep.sum d_nu fun j => (d_B.rep_gau (half_pos a1s_pos) (d_um i j)).mul (d_uu i j)).add
    (r0.mul (2 * d_mt))).add (d_B.rep_const (d_mt ^ 2))).congr fun x => Ut_sq ..
  have nn {c : ℝ} (h : 0 ≤ c) (k : ℕ) : 0 ≤ 262144 * if k = 0 then c else 1 := by split_ifs <;> positivity
  have G1 := grid3 (g := d_gr) (wd := d_wd) hw d_ns (d_nc + d_nu) d_zc (fun j => cm_rs (j / 4)) d_Lc d_Ls (fun j => nX (j % 4)) d_LX d_Ua d_La d_c0
    (fun j hj k hk => ⟨nn (mul_nonneg (mul_nonneg (by linarith) (nZ_pos _).le) (rw_pos _)) k, rs_pos _, hua j hj k hk⟩)
    (fun j hj k hk => ⟨nn (hla j hj).1 k, by unfold d_Ls; split_ifs; exacts [d_cs_pos _, a1s_pos], by simp [d_La], by simp [d_La], (hla j hj).2 k hk⟩)
    fun a ha b hb c hc => (g1 a ha b hb c hc).elim Nat.le_add_right_of_le id
  --> G1 : ∀ (x : Space), ∑ j ∈ range d_ns, d_zc j * gau (cm_rs (j / 4)) (nX (j % 4)) x ≤ ↑d_c0 / 262144 ^ 3 + ∑ j ∈ range (d_nc + d_nu), d_Lc j * gau (d_Ls j) (d_LX j) x
  have G2 := grid3 (g := d_gr) (wd := d_wd) hw (d_nc + d_nt) 0 (fun j => d_Gc j * d_Gs j / 2) d_Ks d_Lc d_Ls d_GX d_LX d_Ub d_La d_kap
    (fun j hj k hk => ⟨nn (div_nonneg (mul_nonneg (pc j hj) (d_G.hs j).le) zero_le_two) k, lt_max_of_lt_left (d_G.hs j), hub j hj k hk⟩) (by simp) g2
  --> G2 : ∀ (x : Space), ∑ j ∈ range (d_nc + d_nt), d_Gc j * d_Gs j / 2 * gau (d_Ks j) (d_GX j) x ≤ ↑d_kap / 262144 ^ 3 + ∑ j ∈ range 0, d_Lc j * gau (d_Ls j) (d_LX j) x
  refine (quad_sym d_M b d_h0).trans_le (a1_main d_B d_M d_nl r1 r2 pT pA p0 d_E d_SY d_lR d_h0 d_Z d_K d_W (fun _ _ _ => rfl) (fun _ _ => rfl) (fun _ _ _ => rfl) (fun _ _ => rfl) (fun _ _ => rfl) (fun w hw => ?_) u hu b hb)
  --> w : Space → ℝ;  hw : Trial w
  --> ⊢ ((d_eT * ∫ (x : Space), gradSq w x) + (1 + d_eA) * ∑ a ∈ range 4, nZ a * ∫ (x : Space), 1 / ‖x - pt3 (nX a)‖ * w x ^ 2) + d_e0 * ∫ (x : Space), w x ^ 2 ≤ ((∫ (x : Space), gradSq w x) / 2 + ∫ (x : Space), Ut d_nu d_uq d_uX d_mt x * w x ^ 2) + ∑ k ∈ range d_nl, (∑ p ∈ range d_M, d_Z 7 k p * d_B.co w p) ^ 2
  have h1 := coer2 HC r1.1 d_G (d_nc + d_nt) d_Gc (e0 := d_e0) pA (fun x => by
    --> x : Space
    --> ⊢ ∑ j ∈ range 108, (1 + d_eA) * nZ (j % 4) * cm_rw (j / 4) * gau (cm_rs (j / 4)) (nX (j % 4)) x + (1 + d_eA) * 9 * 2683e-5 + d_e0 ≤ Ut d_nu d_uq d_uX d_mt x + ∑ j ∈ range (d_nc + d_nt), d_Gc j * gau (d_G.s j) (d_G.X j) x
    have h := G1 x
    --> h : ∑ j ∈ range d_ns, d_zc j * gau (cm_rs (j / 4)) (nX (j % 4)) x ≤ ↑d_c0 / 262144 ^ 3 + ∑ j ∈ range (d_nc + d_nu), d_Lc j * gau (d_Ls j) (d_LX j) x
    have e1 : ∑ j ∈ range (d_nc + d_nu), d_Lc j * gau (d_Ls j) (d_LX j) x = ∑ j ∈ range d_nc, d_cc j * gau (d_cs j) (d_cX j) x + ∑ j ∈ range d_nu, 0.1 * d_uq j * gau a1_s (d_uX j) x := by
      rw [sum_range_add]; /-> ⊢ ∑ x_1 ∈ range d_nc, d_Lc x_1 * gau (d_Ls x_1) (d_LX x_1) x + ∑ x_1 ∈ range d_nu, d_Lc (d_nc + x_1) * gau (d_Ls (d_nc + x_1)) (d_LX (d_nc + x_1)) x = … -/ congr 1 <;> refine sum_congr rfl fun j hj => ?_ <;> unfold d_Lc d_Ls d_LX <;> simp [mem_range.1 hj]
    have e2 : ∑ j ∈ range (d_nc + d_nt), d_Gc j * gau (d_Gs j) (d_GX j) x = ∑ j ∈ range d_nc, d_cc j * gau (d_cs j) (d_cX j) x + ∑ j ∈ range d_nt, d_zc (d_ns + j) * gau (cm_rs ((d_ns + j) / 4)) (nX ((d_ns + j) % 4)) x := by
      rw [sum_range_add]; /-> ⊢ ∑ x_1 ∈ range d_nc, d_Gc x_1 * gau (d_Gs x_1) (d_GX x_1) x + ∑ x_1 ∈ range d_nt, d_Gc (d_nc + x_1) * gau (d_Gs (d_nc + x_1)) (d_GX (d_nc + x_1)) x = … -/ congr 1 <;> refine sum_congr rfl fun j hj => ?_ <;> unfold d_Gc d_Gs d_GX <;> simp [mem_range.1 hj]
    rw [← hn, sum_range_add, Ut]; simp only [d_G]; unfold d_zc at h e2; linarith) hw
  --> h1 : ((1 + d_eA) * ∑ a ∈ range 4, nZ a * ∫ (x : Space), 1 / ‖x - pt3 (nX a)‖ * w x ^ 2) + d_e0 * ∫ (x : Space), w x ^ 2 ≤ ((36e-4 * (1 + d_eA) * ∫ (x : Space), gradSq w x) + ∫ (x : Space), Ut d_nu d_uq d_uX d_mt x * w x ^ 2) + ∑ j ∈ range (d_nc + d_nt), d_Gc j * ∫ (x : Space), gau (d_G.s j) (d_G.X j) x * w x ^ 2
  have h2 := coercive d_G (d_nc + d_nt) d_Gc pc (fun _ => rfl) (κ := d_kap / 262144 ^ 3) (fun x => by
    --> x : Space
    --> ⊢ ∑ j ∈ range (d_nc + d_nt), d_Gc j * d_G.s j / 2 * gau (d_G.s j) (d_G.X j) x ≤ ↑d_kap / 262144 ^ 3
    refine le_trans (sum_le_sum fun j hj => ?_) ((G2 x).trans (by simp))
    --> j : ℕ;  hj : j ∈ range (d_nc + d_nt)
    --> ⊢ d_Gc j * d_G.s j / 2 * gau (d_G.s j) (d_G.X j) x ≤ d_Gc j * d_Gs j / 2 * gau (d_Ks j) (d_GX j) x
    exact mul_le_mul_of_nonneg_left (gau_mono (d_G.hs j) (le_max_left _ _) _ _) (div_nonneg (mul_nonneg (pc j (mem_range.1 hj)) (d_G.hs j).le) zero_le_two)) hw
  --> h2 : ∑ j ∈ range (d_nc + d_nt), d_Gc j * ∫ (x : Space), gau (d_G.s j) (d_G.X j) x * w x ^ 2 ≤ (↑d_kap / 262144 ^ 3 * ∫ (x : Space), gradSq w x) + ∑ j ∈ range (d_nc + d_nt), d_G.co w j ^ 2
  have h3 := GB.index d_G d_B (d_nc + d_nt) d_M d_nl (fun p k => d_Z 7 k p) (fun k j => d_kk j k) d_Wm (fun a b => d_Dl b a) pk (fun _ _ => rfl) (fun _ _ => rfl) hps hw
  --> h3 : ∑ j ∈ range (d_nc + d_nt), d_G.co w j ^ 2 ≤ (d_kp * ∫ (x : Space), gradSq w x) + ∑ k ∈ range d_nl, (∑ p ∈ range d_M, d_Z 7 k p * d_B.co w p) ^ 2
  have h4 : 0 ≤ ∫ x, gradSq w x := integral_nonneg fun x => by unfold gradSq; /-> x : Space  ⊢ 0 x ≤ ∑ k, pd (unit k) w x ^ 2 -/ positivity
  linear_combination h1 + h2 + h3 + mul_le_mul_of_nonneg_right b2 h4
end QM
end
end

-- Module A2
section
noncomputable section
namespace QM
open Finset Real MeasureTheory Numerics
def ww (y : Config 2) : ℝ := 1 / ‖y 0 - y 1‖ - 0.1 * exp (-0.0035 * ‖y 0 - y 1‖ ^ 2)
theorem slow_ons {N} (i j : Fin N) : Slow fun y : Config N => exp (-0.0035 * ‖y i - y j‖ ^ 2) :=
  ⟨by fun_prop, 1, 0, fun y => by rw [abs_exp, pow_zero, mul_one, exp_le_one_iff]; /-> ⊢ -35e-4 * ‖y i - y j‖ ^ 2 ≤ 0 -/ nlinarith [sq_nonneg ‖y i - y j‖]⟩
theorem weight_ww' {N} {i j : Fin N} (h : i ≠ j) : Weight fun y : Config N => ww ![y i, y j] := by
  have : ∀ e : Config N → ℝ, Slow e → Weight fun y => 1 / ‖y i - y j‖ - 0.1 * e y := fun e he => by fun_prop (disch := assumption)
  exact this _ (slow_ons i j)
theorem weight_ww : Weight ww := weight_ww' (N := 2) (i := 0) (j := 1) (by decide)
theorem ww_Rp {r : ℝ} (hr : 0 < r) (F u : ℝ) : 2 * (F * u) - Rp r * (F * F) ≤ (1 / r - 0.1 * exp (-0.0035 * r ^ 2)) * u ^ 2 := by
  have R : 0 < Rp r := by unfold Rp; /-> ⊢ 0 < r + 0.1 * r ^ 2 + 106e-4 * r ^ 3 + 66e-5 * r ^ 4 -/ positivity
  have h1 := quadratic_le_exp_of_nonneg (x := 0.0035 * r ^ 2) (by positivity)
  --> h1 : 1 + 35e-4 * r ^ 2 + (35e-4 * r ^ 2) ^ 2 / 2 ≤ rexp (35e-4 * r ^ 2)
  have k (n : ℕ) : 0 ≤ r ^ n * (r - 5.99) ^ 2 := by positivity
  have h2 : 0.1 * Rp r ≤ (0.1 * r + 0.0106 * r ^ 2 + 0.00066 * r ^ 3) * exp (0.0035 * r ^ 2) := by
    refine le_trans ?_ (mul_le_mul_of_nonneg_left h1 (by positivity))
    --> ⊢ 0.1 * Rp r ≤ (0.1 * r + 106e-4 * r ^ 2 + 66e-5 * r ^ 3) * (1 + 35e-4 * r ^ 2 + (35e-4 * r ^ 2) ^ 2 / 2)
    unfold Rp; /-> ⊢ 0.1 * (r + 0.1 * r ^ 2 + 106e-4 * r ^ 3 + 66e-5 * r ^ 4) ≤ … -/ linarith [k 2, k 3, k 4, k 5, pow_pos hr 2, pow_pos hr 3]
  rw [← div_le_iff₀ (exp_pos _)] at h2
  --> h2 : 0.1 * Rp r / rexp (35e-4 * r ^ 2) ≤ 0.1 * r + 106e-4 * r ^ 2 + 66e-5 * r ^ 3
  have h3 : 1 ≤ (1 / r - 0.1 * exp (-0.0035 * r ^ 2)) * Rp r := by
    have : 1 / r * Rp r = 1 + (0.1 * r + 0.0106 * r ^ 2 + 0.00066 * r ^ 3) := by unfold Rp; field_simp; /-> ⊢ 1 + r * 0.1 + r ^ 2 * 106e-4 + r ^ 3 * 66e-5 = 1 + r * (0.1 + r * 106e-4 + r ^ 2 * 66e-5) -/ ring
    rw [neg_mul, exp_neg]; /-> ⊢ 1 ≤ (1 / r - 0.1 * (rexp (35e-4 * r ^ 2))⁻¹) * Rp r -/ linear_combination h2 - this
  refine le_of_mul_le_mul_right ?_ R
  --> ⊢ (2 * (F * u) - Rp r * (F * F)) * Rp r ≤ (1 / r - 0.1 * rexp (-35e-4 * r ^ 2)) * u ^ 2 * Rp r
  linear_combination u ^ 2 * h3 + sq_nonneg (u - Rp r * F)
def GB.R4 (B : GB) (p q r s : ℕ) : ℝ := B.S p r * B.S q s * gs_R (B.Ps p r + B.Ps q s) (dd3 (B.PX p r) (B.PX q s))
theorem dd3_sym (f g) : dd3 f g = dd3 g f := by unfold dd3; ring
theorem GB.R4_sw (B : GB) (p q r s) : B.R4 p q r s = B.R4 q p s r := by unfold GB.R4; /-> ⊢ B.S p r * B.S q s * gs_R (B.Ps p r + B.Ps q s) (dd3 (B.PX p r) (B.PX q s)) = B.S q s * B.S p r * gs_R (B.Ps q s + B.Ps p r) (dd3 (B.PX q s) (B.PX p r)) -/ rw [mul_comm (B.S p r), add_comm, dd3_sym]
theorem GB.R4_l (B : GB) (p q r s) : B.R4 p q r s = B.R4 r q p s := by
  have a : B.S p r = B.S r p := by unfold GB.S; /-> ⊢ B.w p * B.w r * gs_cg (B.s p + B.s r) (dd3 (B.X p) (B.X r)) = B.w r * B.w p * gs_cg (B.s r + B.s p) (dd3 (B.X r) (B.X p)) -/ rw [mul_comm (B.w p), add_comm, dd3_sym]
  have b : B.Ps p r = B.Ps r p := by unfold GB.Ps; /-> ⊢ B.s p * B.s r / (B.s p + B.s r) = B.s r * B.s p / (B.s r + B.s p) -/ ring
  have c : B.PX p r = B.PX r p := by ext k; unfold GB.PX; /-> k : ℕ  ⊢ (B.s r * B.X p k + B.s p * B.X r k) / (B.s p + B.s r) = (B.s p * B.X r k + B.s r * B.X p k) / (B.s r + B.s p) -/ ring
  unfold GB.R4; /-> ⊢ B.S p r * B.S q s * gs_R (B.Ps p r + B.Ps q s) (dd3 (B.PX p r) (B.PX q s)) = B.S r p * B.S q s * gs_R (B.Ps r p + B.Ps q s) (dd3 (B.PX r p) (B.PX q s)) -/ rw [a, b, c]
theorem GB.R4_r (B : GB) (p q r s) : B.R4 p q r s = B.R4 p s r q := by rw [B.R4_sw, B.R4_l, B.R4_sw]
theorem GB.R4_mm (B : GB) (p q r s) : B.R4 (max p r) (max q s) (min p r) (min q s) = B.R4 p q r s := by
  rcases le_total p r with h | h <;> rcases le_total q s with k | k <;> simp only [max_eq_left, max_eq_right, min_eq_left, min_eq_right, h, k]
  --> h : p ≤ r;  k : q ≤ s  ⊢ B.R4 r s p q = B.R4 p q r s
  exacts [by rw [B.R4_l, B.R4_r], B.R4_l .., B.R4_r ..]
theorem pair_ineq {ι} (B : GB) (I : Finset ι) (x : ι → ℝ) (P Q : ι → ℕ) {u : Config 2 → ℝ} (hu : Test u) :
    2 * ∑ i ∈ I, x i * (∫ y : Config 2, B.g (P i) (y 0) * B.g (Q i) (y 1) * u y) - ∑ i ∈ I, ∑ j ∈ I, x i * B.R4 (P i) (Q i) (P j) (Q j) * x j ≤ ∫ y, ww y * u y ^ 2 := by
  obtain ⟨G, e⟩ : ∃ G : ι → Config 2 → ℝ, ∀ i y, B.g (P i) (y 0) * B.g (Q i) (y 1) = G i y := ⟨_, fun _ _ => rfl⟩
  have hG (i) : Rapid (G i) := by rw [← funext (e i)]; /-> ⊢ Rapid fun x => B.g (P i) (x 0) * B.g (Q i) (x 1) -/ fun_prop
  obtain ⟨R, eR⟩ : ∃ R : Config 2 → ℝ, ∀ y, Rp ‖y 0 - y 1‖ = R y := ⟨_, fun _ => rfl⟩
  have hR : Weight R := by rw [← funext eR]; unfold Rp; /-> ⊢ Weight fun x => ‖x 0 - x 1‖ + 0.1 * ‖x 0 - x 1‖ ^ 2 + 106e-4 * ‖x 0 - x 1‖ ^ 3 + 66e-5 * ‖x 0 - x 1‖ ^ 4 -/ fun_prop
  have hw := weight_ww
  --> hw : Weight ww
  have h (i j) : B.R4 (P i) (Q i) (P j) (Q j) = ∫ y, R y * (G i y * G j y) := by
    rw [(integral_two_particles (by fun_prop)).1, GB.R4, ← B.two _ _ avg_R]
    --> ⊢ ∫ (x : Space) (y : Space), B.g (P i) x * B.g (P j) x * (B.g (Q i) y * B.g (Q j) y) * Rp ‖x - y‖ = ∫ (y : Space) (z : Space), R ![y, z] * (G i ![y, z] * G j ![y, z])
    congr 1; ext y; congr 1; ext z; simp [← e, ← eR]; /-> y z : Space  ⊢ B.g (P i) y * B.g (P j) y * (B.g (Q i) z * B.g (Q j) z) * Rp ‖y - z‖ = Rp ‖y - z‖ * (B.g (P i) y * B.g (Q i) z * (B.g (P j) y * B.g (Q j) z)) -/ ring
  simp only [e, h]
  --> ⊢ (2 * ∑ x_1 ∈ I, x x_1 * ∫ (y : Config 2), G x_1 y * u y) - ∑ x_1 ∈ I, ∑ x_2 ∈ I, (x x_1 * ∫ (y : Config 2), R y * (G x_1 y * G x_2 y)) * x x_2 ≤ ∫ (y : Config 2), ww y * u y ^ 2
  refine le_of_eq_of_le ?_ (integral_mono_ae (f := fun y => 2 * ∑ i ∈ I, x i * (G i y * u y) - ∑ i ∈ I, ∑ j ∈ I, x i * (R y * (G i y * G j y)) * x j) (by fun_prop) (by fun_prop) ?_)
  --> ⊢ … = ∫ (x_1 : Config 2), 2 * ∑ i ∈ I, x i * (G i x_1 * u x_1) - ∑ i ∈ I, ∑ j ∈ I, x i * (R x_1 * (G i x_1 * G j x_1)) * x j
  · simp (disch := fun_prop) only [integral_sub, integral_finsetSum, integral_const_mul, integral_mul_const]
  --> ⊢ (fun y => 2 * ∑ i ∈ I, x i * (G i y * u y) - ∑ i ∈ I, ∑ j ∈ I, x i * (R y * (G i y * G j y)) * x j) ≤ᵐ[volume] fun y => ww y * u y ^ 2
  · filter_upwards [ae_distinct (N := 2)] with y hy
    --> y : Config 2;  hy : ∀ (i j : Fin 2), i ≠ j → y i ≠ y j
    --> ⊢ 2 * ∑ i ∈ I, x i * (G i y * u y) - ∑ i ∈ I, ∑ j ∈ I, x i * (R y * (G i y * G j y)) * x j ≤ ww y * u y ^ 2
    have := ww_Rp (r := ‖y 0 - y 1‖) (norm_pos_iff.2 (sub_ne_zero.2 (by first | exact hy 0 1 (by decide) | exact hy.ne (by decide)))) (∑ i ∈ I, x i * G i y) (u y)
    --> this : 2 * ((∑ i ∈ I, x i * G i y) * u y) - Rp ‖y 0 - y 1‖ * ((∑ i ∈ I, x i * G i y) * ∑ i ∈ I, x i * G i y) ≤ (1 / ‖y 0 - y 1‖ - 0.1 * rexp (-35e-4 * ‖y 0 - y 1‖ ^ 2)) * u y ^ 2
    refine le_of_eq_of_le ?_ this
    --> ⊢ … = 2 * ((∑ i ∈ I, x i * G i y) * u y) - Rp ‖y 0 - y 1‖ * ((∑ i ∈ I, x i * G i y) * ∑ i ∈ I, x i * G i y)
    rw [sum_mul_sum, sum_mul, eR]; simp only [mul_sum _ _ (R y), mul_assoc]; congr 1
    --> ⊢ ∑ x_1 ∈ I, ∑ x_2 ∈ I, x x_1 * (R y * (G x_1 y * (G x_2 y * x x_2))) = ∑ x_1 ∈ I, ∑ i ∈ I, R y * (x x_1 * (G x_1 y * (x i * G i y)))
    exact sum_congr rfl fun _ _ => sum_congr rfl fun _ _ => by ring

macro "scg" : tactic => `(tactic| repeat' refine Finset.sum_congr rfl fun _ _ => ?_)
def gat (K : ℕ) (co : ℕ → ℕ → ℝ) (id : ℕ → ℕ → ℕ) (y : ℕ → ℝ) (m : ℕ) : ℝ := ∑ k ∈ range K, co m k * y (id m k)
theorem gat_sum (K co id n) (F : ℕ → ℕ → ℝ) : gat K co id (fun i => ∑ a ∈ range n, F a i) = fun m => ∑ a ∈ range n, gat K co id (F a) m := by
  ext m; simp only [gat, mul_sum]; /-> m : ℕ  ⊢ ∑ x ∈ range K, ∑ i ∈ range n, co m x * F i (id m x) = ∑ a ∈ range n, ∑ k ∈ range K, co m k * F a (id m k) -/ exact sum_comm
theorem gat_mul (K co id) (c : ℝ) (F : ℕ → ℝ) : gat K co id (fun i => c * F i) = fun m => c * gat K co id F m := by
  ext m; simp only [gat, mul_sum]; scg; /-> m : ℕ;  x✝ : x✝¹ ∈ range K  ⊢ co m x✝¹ * (c * F (id m x✝¹)) = c * (co m x✝¹ * F (id m x✝¹)) -/ ring
theorem gat_ex {K co id n m} (h : ∀ a < m, ∀ k < K, id a k < n) (t) : ∃ x, ∀ y, dt n x y = dt m t (gat K co id y) := by
  refine ⟨fun i => ∑ a ∈ range m, ∑ k ∈ range K, if id a k = i then t a * co a k else 0, fun y => ?_⟩
  --> y : ℕ → ℝ
  --> ⊢ dt n (fun i => ∑ a ∈ range m, ∑ k ∈ range K, if id a k = i then t a * co a k else 0) y = dt m t (gat K co id y)
  simp only [dt, gat, sum_mul, mul_sum]; rw [sum_comm]; refine sum_congr rfl fun a ha => ?_
  --> a : ℕ;  ha : a ∈ range m
  --> ⊢ ∑ x ∈ range n, ∑ i ∈ range K, (if id a i = x then t a * co a i else 0) * y x = ∑ i ∈ range K, t a * (co a i * y (id a i))
  rw [sum_comm]; refine sum_congr rfl fun k hk => ?_
  --> k : ℕ;  hk : k ∈ range K
  --> ⊢ ∑ x ∈ range n, (if id a k = x then t a * co a k else 0) * y x = t a * (co a k * y (id a k))
  simp [h a (mem_range.1 ha) k (mem_range.1 hk), mul_assoc]
theorem gat_quad {K co id n m x t} (h : ∀ y, dt n x y = dt m t (gat K co id y)) (R) :
    quad n R x = quad m (fun a b => gat K co id (fun i => gat K co id (R i) b) a) t := by
  have : mv n R x = fun i => dt m t (gat K co id (R i)) := by ext i; rw [← h, dt_comm]; /-> i : ℕ  ⊢ mv n R x i = dt n (R i) x -/ rfl
  rw [quad_dt, quad_dt, h, this]; congr 1; ext a; simp only [dt, gat_sum, gat_mul, mv]; scg; /-> a : ℕ;  x✝ : x✝¹ ∈ range m  ⊢ t x✝¹ * gat K co id (fun i => gat K co id (R i) x✝¹) a = gat K co id (fun i => gat K co id (R i) x✝¹) a * t x✝¹ -/ ring
theorem dt_al (n) (x x' y : ℕ → ℝ) (e : ℝ) : dt n (fun i => x i + e * x' i) y = dt n x y + e * dt n x' y := by
  simp only [dt, add_mul, sum_add_distrib, mul_sum, mul_assoc]
theorem dt_ar (n) (x x' y : ℕ → ℝ) (e : ℝ) : dt n y (fun i => x i + e * x' i) = dt n y x + e * dt n y x' := by simp only [dt_comm n y, dt_al]
theorem mv_ar (n R) (x x' : ℕ → ℝ) (e : ℝ) : mv n R (fun i => x i + e * x' i) = fun i => mv n R x i + e * mv n R x' i := by ext i; /-> i : ℕ  ⊢ mv n R (fun i => x i + e * x' i) i = mv n R x i + e * mv n R x' i -/ exact dt_ar ..
theorem dt_sy {R : ℕ → ℕ → ℝ} (h : ∀ i j, R i j = R j i) (n x y) : dt n x (mv n R y) = dt n y (mv n R x) := by
  rw [dt_mv, dt_comm, ← funext₂ h]
theorem sum_lt {n M : ℕ} (h : n ≤ M) (F : ℕ → ℝ) : ∑ p ∈ range M, (if p < n then F p else 0) = ∑ p ∈ range n, F p := by
  rw [← sum_filter]; congr 1; ext p; simp; omega
theorem sum_spl {α} [AddCommMonoid α] {n M : ℕ} (h : n ≤ M) (F : ℕ → α) : ∑ p ∈ range M, F p = ∑ p ∈ range n, F p + ∑ v ∈ range (M - n), F (n + v) := by
  rw [← sum_range_add, Nat.add_sub_cancel' h]
theorem sum_blk (n m : ℕ) (F : ℕ → ℕ → ℝ) : ∑ i ∈ range (n * m), F (i / m) i = ∑ c ∈ range n, ∑ k ∈ range m, F c (c * m + k) := by
  rw [← sum_range_div_mod n m]; /-> ⊢ ∑ i ∈ range (n * m), F (i / m) i = ∑ p ∈ range (n * m), F (p / m) (p / m * m + p % m) -/ simp only [Nat.div_add_mod']
def half (M : ℕ) (f : ℕ → ℕ → ℕ → ℕ → ℕ → ℕ → ℝ) (J : ℕ → ℕ → ℕ → ℝ) (n n' : ℕ) (G : ℕ → ℕ → ℕ → ℕ → ℝ) : ℝ :=
  2 * ∑ a ∈ range n, ∑ b ∈ range n', ∑ p ∈ range M, ∑ q ∈ range M, f n n' a b p q * G p q a b +
    ∑ c ∈ range 4, ∑ v ∈ range (M - n'), ∑ w ∈ range (M - n'), J c (n' + v) (n' + w) * G c (n' + v) c (n' + w)
structure Fx where
  B : GB
  (M np MF MG : ℕ)
  (P Q : ℕ → ℕ)
  (E γ Y : ℕ → ℕ → ℝ)
  (Xs RF J : ℕ → ℕ → ℕ → ℝ)
namespace Fx
variable (F : Fx)
def Rd (i j) := F.B.R4 (F.P i) (F.Q i) (F.P j) (F.Q j)
def Rx (i j) := F.B.R4 (F.P i) (F.Q i) (F.Q j) (F.P j)
theorem Rd_s (i j) : F.Rd i j = F.Rd j i := by unfold Rd; /-> ⊢ F.B.R4 (F.P i) (F.Q i) (F.P j) (F.Q j) = F.B.R4 (F.P j) (F.Q j) (F.P i) (F.Q i) -/ rw [GB.R4_l, GB.R4_r]
theorem Rx_s (i j) : F.Rx i j = F.Rx j i := by unfold Rx; /-> ⊢ F.B.R4 (F.P i) (F.Q i) (F.Q j) (F.P j) = F.B.R4 (F.P j) (F.Q j) (F.Q i) (F.P i) -/ rw [GB.R4_l, GB.R4_r, GB.R4_sw]
def C1 := gat 16 (fun m p => F.γ p (m / F.MF)) fun m p => p * F.MF + m % F.MF
def C2 := gat F.MF F.Y fun m r => m / F.MG * F.MF + r
def Lc (m v) := ∑ r ∈ range F.MF, F.Y m r * F.E r v
def Cc (a b c v) := ∑ k ∈ range F.MG, F.C2 (F.C1 (F.RF a b)) (c * F.MG + k) * F.Lc (c * F.MG + k) v
def F1 (a b p q) := ∑ i ∈ range F.np, F.Xs a b i * (F.E (F.P i) p * F.E (F.Q i) q)
def e1 (n n' a b p q : ℕ) : ℝ := if q < n' then (if p < n then -(dt F.np (F.Xs a b) (F.RF p q) / 2) else 0) else if p < 4 then (if a = p then F.J p b q else 0) - F.Cc a b p q else 0
def f1 (n n' a b p q) := F.F1 a b p q + F.e1 n n' a b p q
def G2 (R : ℕ → ℕ → ℝ) (a b) := F.C1 (fun i => F.C1 (R i) b) a
def Fox (R : ℕ → ℕ → ℝ) : Prop := psd (4 * F.MG) fun a b => (if a = b then 1 else 0) - F.C2 (fun i => F.C2 (F.G2 R i) b) a
structure OK : Prop where
  sz : 16 * F.MF ≤ F.np
  PQ : ∀ i < F.np, F.P i < F.M ∧ F.Q i < F.M
  fx : ∀ p < 16, ∀ r < F.MF, F.P (p * F.MF + r) = p ∧ F.Q (p * F.MF + r) = r
  gam : ∀ c < 4, ∀ v, ∑ p ∈ range 16, F.γ p c * F.E p v = if c = v then 1 else 0
  rf : ∀ a b i, F.RF a b i = mv F.np F.Rd (F.Xs a b) i + mv F.np F.Rx (F.Xs b a) i
  j : ∀ c v w, F.J c v w = ∑ k ∈ range F.MG, F.Lc (c * F.MG + k) v * F.Lc (c * F.MG + k) w
  fp : F.Fox fun i j => F.Rd i j + 1 * F.Rx i j
  fm : F.Fox fun i j => F.Rd i j + -1 * F.Rx i j
def ac (X : ℕ → ℕ → ℕ → ℝ) (c : ℕ → ℕ → ℝ) (n n' : ℕ) : ℕ → ℝ := fun i => ∑ a ∈ range n, ∑ b ∈ range n', c a b * X a b i
theorem dt_ac (N X c n n' y) : dt N (ac X c n n') y = ∑ a ∈ range n, ∑ b ∈ range n', c a b * dt N (X a b) y := by
  simp only [dt, ac, sum_mul, mul_sum]; rw [sum_comm]; scg; rw [sum_comm]; scg; /-> x✝⁴ : x✝⁵ ∈ range n;  x✝² : x✝³ ∈ range n';  x✝ : x✝¹ ∈ range N  ⊢ c x✝⁵ x✝³ * X x✝⁵ x✝³ x✝¹ * y x✝¹ = c x✝⁵ x✝³ * (X x✝⁵ x✝³ x✝¹ * y x✝¹) -/ ring
theorem dt_ac' (N X c n n' y) : dt N y (ac X c n n') = ∑ a ∈ range n, ∑ b ∈ range n', c a b * dt N y (X a b) := by simp only [dt_comm N y, dt_ac]
theorem CC_ac (X c n n') : F.C2 (F.C1 (ac X c n n')) = ac (fun a b => F.C2 (F.C1 (X a b))) c n n' := by
  unfold ac; /-> ⊢ F.C2 (F.C1 fun i => ∑ a ∈ range n, ∑ b ∈ range n', c a b * X a b i) = fun i => ∑ a ∈ range n, ∑ b ∈ range n', c a b * (fun a b => F.C2 (F.C1 (X a b))) a b i -/ simp only [C1, C2, gat_sum, gat_mul]
def uu (c) := ac (fun v w i => F.E (F.P i) v * F.E (F.Q i) w) c F.M F.M
def tt (c : ℕ → ℕ → ℝ) (n' m) := ∑ v ∈ range (F.M - n'), F.Lc m (n' + v) * c (m / F.MG) (n' + v)
theorem dt_tt (c n') (y : ℕ → ℕ → ℝ) : dt (4 * F.MG) (F.tt c n') (fun m => y (m / F.MG) m) =
    ∑ p ∈ range 4, ∑ v ∈ range (F.M - n'), (∑ k ∈ range F.MG, y p (p * F.MG + k) * F.Lc (p * F.MG + k) (n' + v)) * c p (n' + v) := by
  refine (sum_blk 4 F.MG fun p m => (∑ v ∈ range (F.M - n'), F.Lc m (n' + v) * c p (n' + v)) * y p m).trans ?_
  --> ⊢ ∑ c_1 ∈ range 4, ∑ k ∈ range F.MG, (∑ v ∈ range (F.M - n'), F.Lc (c_1 * F.MG + k) (n' + v) * c c_1 (n' + v)) * y c_1 (c_1 * F.MG + k) = …
  simp only [sum_mul]; scg; rw [sum_comm]; scg; /-> x✝⁴ : x✝⁵ ∈ range 4;  x✝² : x✝³ ∈ range (F.M - n');  x✝ : x✝¹ ∈ range F.MG  ⊢ F.Lc (x✝⁵ * F.MG + x✝¹) (n' + x✝³) * c x✝⁵ (n' + x✝³) * y x✝⁵ (x✝⁵ * F.MG + x✝¹) = y x✝⁵ (x✝⁵ * F.MG + x✝¹) * F.Lc (x✝⁵ * F.MG + x✝¹) (n' + x✝³) * c x✝⁵ (n' + x✝³) -/ ring
variable {F}
theorem half_eq (H : F.OK) (c n n') (h4 : 4 ≤ n) (hn : n ≤ F.M) (hn' : n' ≤ F.M) : half F.M F.f1 F.J n n' (fun p q r s => c p q * c r s) =
    2 * dt F.np (ac F.Xs c n n') (F.uu c) - dt F.np (ac F.Xs c n n') (ac F.RF c n n') + 2 * dt (4 * F.MG) (F.tt c n') (F.C2 (F.C1 (F.uu c)))
      - 2 * dt (4 * F.MG) (F.tt c n') (F.C2 (F.C1 (ac F.RF c n n'))) - dt (4 * F.MG) (F.tt c n') (F.tt c n') := by
  have a1 : dt (4 * F.MG) (F.tt c n') (F.C2 (F.C1 (F.uu c))) = dt (4 * F.MG) (F.tt c n') (fun m => ∑ b ∈ range n', F.Lc m b * c (m / F.MG) b) + dt (4 * F.MG) (F.tt c n') (F.tt c n') := by
    simp only [dt, ← sum_add_distrib, ← mul_add]; refine sum_congr rfl fun m hm => ?_; congr 1
    --> m : ℕ;  hm : m ∈ range (4 * F.MG)
    --> ⊢ F.C2 (F.C1 (F.uu c)) m = ∑ b ∈ range n', F.Lc m b * c (m / F.MG) b + F.tt c n' m
    have m4 : m / F.MG < 4 := Nat.div_lt_of_lt_mul (by rw [mul_comm]; /-> ⊢ m < 4 * F.MG -/ exact mem_range.1 hm)
    have this (v w) : F.C2 (F.C1 fun i => F.E (F.P i) v * F.E (F.Q i) w) m = (if m / F.MG = v then 1 else 0) * F.Lc m w := by
      rw [← H.gam _ m4]; simp only [C1, C2, gat, Lc]; rw [mul_sum]; refine sum_congr rfl fun r hr => ?_
      --> r : ℕ;  hr : r ∈ range F.MF
      --> ⊢ F.Y m r * ∑ x ∈ range 16, F.γ x ((m / F.MG * F.MF + r) / F.MF) * (F.E (F.P (x * F.MF + (m / F.MG * F.MF + r) % F.MF)) v * F.E (F.Q (x * F.MF + (m / F.MG * F.MF + r) % F.MF)) w) = (∑ p ∈ range 16, F.γ p (m / F.MG) * F.E p v) * (F.Y m r * F.E r w)
      rw [mul_sum, sum_mul]; refine sum_congr rfl fun p hp => ?_
      --> p : ℕ;  hp : p ∈ range 16
      --> ⊢ F.Y m r * (F.γ p ((m / F.MG * F.MF + r) / F.MF) * (F.E (F.P (p * F.MF + (m / F.MG * F.MF + r) % F.MF)) v * F.E (F.Q (p * F.MF + (m / F.MG * F.MF + r) % F.MF)) w)) = F.γ p (m / F.MG) * F.E p v * (F.Y m r * F.E r w)
      rw [mem_range] at hr hp
      --> hr : r < F.MF;  hp : p < 16
      have : (m / F.MG * F.MF + r) / F.MF = m / F.MG := by rw [add_comm, Nat.add_mul_div_right _ _ (by omega), Nat.div_eq_of_lt hr, zero_add]
      rw [this, Nat.mul_add_mod_of_lt hr, (H.fx p hp r hr).1, (H.fx p hp r hr).2]; /-> ⊢ F.Y m r * (F.γ p (m / F.MG) * (F.E p v * F.E r w)) = F.γ p (m / F.MG) * F.E p v * (F.Y m r * F.E r w) -/ ring
    rw [tt, ← sum_spl hn' fun b => F.Lc m b * c (m / F.MG) b, uu, CC_ac]; simp only [ac, this]; rw [sum_comm]; scg; /-> x✝ : x✝¹ ∈ range F.M  ⊢ ∑ x ∈ range F.M, c x x✝¹ * ((if m / F.MG = x then 1 else 0) * F.Lc m x✝¹) = F.Lc m x✝¹ * c (m / F.MG) x✝¹ -/ simp [m4.trans_le (h4.trans hn), mul_comm]
  have a2 : dt (4 * F.MG) (F.tt c n') (F.tt c n') = ∑ p ∈ range 4, ∑ v ∈ range (F.M - n'), ∑ w ∈ range (F.M - n'), F.J p (n' + v) (n' + w) * (c p (n' + v) * c p (n' + w)) := by
    refine (F.dt_tt c n' fun p m => ∑ v ∈ range (F.M - n'), F.Lc m (n' + v) * c p (n' + v)).trans ?_
    --> ⊢ ∑ p ∈ range 4, ∑ v ∈ range (F.M - n'), (∑ k ∈ range F.MG, (∑ v ∈ range (F.M - n'), F.Lc (p * F.MG + k) (n' + v) * c p (n' + v)) * F.Lc (p * F.MG + k) (n' + v)) * c p (n' + v) = …
    scg; simp only [H.j, sum_mul]; rw [sum_comm]; scg; /-> x✝⁶ : x✝⁷ ∈ range 4;  x✝⁴ : x✝⁵ ∈ range (F.M - n');  x✝² : x✝³ ∈ range (F.M - n');  x✝ : x✝¹ ∈ range F.MG  ⊢ F.Lc (x✝⁷ * F.MG + x✝¹) (n' + x✝³) * c x✝⁷ (n' + x✝³) * F.Lc (x✝⁷ * F.MG + x✝¹) (n' + x✝⁵) * c x✝⁷ (n' + x✝⁵) = F.Lc (x✝⁷ * F.MG + x✝¹) (n' + x✝⁵) * F.Lc (x✝⁷ * F.MG + x✝¹) (n' + x✝³) * (c x✝⁷ (n' + x✝⁵) * c x✝⁷ (n' + x✝³)) -/ ring
  have a3 : dt (4 * F.MG) (F.tt c n') (fun m => ∑ b ∈ range n', F.Lc m b * c (m / F.MG) b) = ∑ a ∈ range n, ∑ b ∈ range n', c a b *
      ∑ p ∈ range 4, ∑ v ∈ range (F.M - n'), (if a = p then F.J p b (n' + v) else 0) * c p (n' + v) := by
    rw [F.dt_tt c n' fun p m => ∑ b ∈ range n', F.Lc m b * c p b, ← sum_lt h4]; refine sum_congr rfl fun a _ => ?_
    --> a : ℕ;  x✝ : a ∈ range n
    --> ⊢ (if a < 4 then ∑ v ∈ range (F.M - n'), (∑ k ∈ range F.MG, (∑ b ∈ range n', F.Lc (a * F.MG + k) b * c a b) * F.Lc (a * F.MG + k) (n' + v)) * c a (n' + v) else 0) = …
    simp only [ite_mul, zero_mul, sum_ite_irrel, sum_const_zero, sum_ite_eq, mem_range]; split_ifs; swap; /-> h✝ : ¬a < 4  ⊢ 0 = ∑ x ∈ range n', c a x * 0 -/ simp
    --> h✝ : a < 4
    --> ⊢ … = ∑ x ∈ range n', c a x * ∑ x_1 ∈ range (F.M - n'), F.J a x (n' + x_1) * c a (n' + x_1)
    simp only [H.j, sum_mul, mul_sum]; rw [sum_comm (s := range n')]; scg; rw [sum_comm]; scg; /-> x✝⁴ : x✝⁵ ∈ range (F.M - n');  x✝² : x✝³ ∈ range n';  x✝ : x✝¹ ∈ range F.MG  ⊢ F.Lc (a * F.MG + x✝¹) x✝³ * c a x✝³ * F.Lc (a * F.MG + x✝¹) (n' + x✝⁵) * c a (n' + x✝⁵) = c a x✝³ * (F.Lc (a * F.MG + x✝¹) x✝³ * F.Lc (a * F.MG + x✝¹) (n' + x✝⁵) * c a (n' + x✝⁵)) -/ ring
  have a4 (a b) : ∑ p ∈ range F.M, ∑ q ∈ range F.M, F.f1 n n' a b p q * c p q = dt F.np (F.Xs a b) (F.uu c) + (-(1 / 2) * dt F.np (F.Xs a b) (ac F.RF c n n') +
      (∑ p ∈ range 4, ∑ v ∈ range (F.M - n'), (if a = p then F.J p b (n' + v) else 0) * c p (n' + v) - dt (4 * F.MG) (F.tt c n') (F.C2 (F.C1 (F.RF a b))))) := by
    simp only [f1, add_mul, sum_add_distrib]; congr 1
    --> ⊢ ∑ x ∈ range F.M, ∑ x_1 ∈ range F.M, F.F1 a b x x_1 * c x x_1 = dt F.np (F.Xs a b) (F.uu c)
    · rw [uu, dt_ac']; scg; /-> x✝² : x✝³ ∈ range F.M;  x✝ : x✝¹ ∈ range F.M  ⊢ F.F1 a b x✝³ x✝¹ * c x✝³ x✝¹ = c x✝³ x✝¹ * dt F.np (F.Xs a b) fun i => F.E (F.P i) x✝³ * F.E (F.Q i) x✝¹ -/ exact mul_comm ..
    --> ⊢ ∑ x ∈ range F.M, ∑ x_1 ∈ range F.M, F.e1 n n' a b x x_1 * c x x_1 = … + …
    rw [sum_congr rfl fun p _ => sum_spl hn' _, sum_add_distrib]; congr 1
    --> ⊢ ∑ x ∈ range F.M, ∑ p ∈ range n', F.e1 n n' a b x p * c x p = -(1 / 2) * dt F.np (F.Xs a b) (ac F.RF c n n')
    · rw [dt_ac', mul_sum, ← sum_lt hn]; refine sum_congr rfl fun p _ => ?_
      --> p : ℕ;  x✝ : p ∈ range F.M
      --> ⊢ ∑ p_1 ∈ range n', F.e1 n n' a b p p_1 * c p p_1 = if p < n then -(1 / 2) * ∑ b_1 ∈ range n', c p b_1 * dt F.np (F.Xs a b) (F.RF p b_1) else 0
      split_ifs with h
      --> h : p < n
      --> ⊢ ∑ p_1 ∈ range n', F.e1 n n' a b p p_1 * c p p_1 = -(1 / 2) * ∑ b_1 ∈ range n', c p b_1 * dt F.np (F.Xs a b) (F.RF p b_1)
      · rw [mul_sum]; refine sum_congr rfl fun q hq => ?_; rw [e1, if_pos (mem_range.1 hq), if_pos h]; /-> q : ℕ;  hq : q ∈ range n'  ⊢ -(dt F.np (F.Xs a b) (F.RF p q) / 2) * c p q = -(1 / 2) * (c p q * dt F.np (F.Xs a b) (F.RF p q)) -/ ring
      --> h : ¬p < n  ⊢ ∑ p_1 ∈ range n', F.e1 n n' a b p p_1 * c p p_1 = 0
      · exact sum_eq_zero fun q hq => by simp [e1, mem_range.1 hq, h]
    --> ⊢ ∑ x ∈ range F.M, ∑ v ∈ range (F.M - n'), F.e1 n n' a b x (n' + v) * c x (n' + v) = … - …
    · rw [F.dt_tt c n' fun _ => F.C2 (F.C1 (F.RF a b)), ← sum_sub_distrib, ← sum_lt (h4.trans hn)]; refine sum_congr rfl fun p _ => ?_
      --> p : ℕ;  x✝ : p ∈ range F.M
      --> ⊢ ∑ v ∈ range (F.M - n'), F.e1 n n' a b p (n' + v) * c p (n' + v) = if p < 4 then … - ∑ v ∈ range (F.M - n'), (∑ k ∈ range F.MG, F.C2 (F.C1 (F.RF a b)) (p * F.MG + k) * F.Lc (p * F.MG + k) (n' + v)) * c p (n' + v) else 0
      by_cases h : p < 4
      --> h : p < 4
      · rw [if_pos h, ← sum_sub_distrib]; scg; /-> x✝ : x✝¹ ∈ range (F.M - n')  ⊢ F.e1 n n' a b p (n' + x✝¹) * c p (n' + x✝¹) = (if a = p then F.J p b (n' + x✝¹) else 0) * c p (n' + x✝¹) - (∑ k ∈ range F.MG, … * F.Lc (p * F.MG + k) (n' + x✝¹)) * c p (n' + x✝¹) -/ rw [e1, if_neg (by omega), if_pos h, sub_mul, Cc]
      --> h : ¬p < 4
      · simp [e1, h]
  rw [a1, a3, half, ← a2, dt_ac, dt_ac, CC_ac, dt_ac' (4 * F.MG)]
  have : ∀ A B C D E T : ℝ, A = B - 1 / 2 * C + D - E → 2 * A + T = 2 * B - C + 2 * (D + T) - 2 * E - T := by intros; /-> A✝ B✝ C✝ D✝ E✝ T✝ : ℝ;  a✝ : A✝ = B✝ - 1 / 2 * C✝ + D✝ - E✝  ⊢ 2 * A✝ + T✝ = 2 * B✝ - C✝ + 2 * (D✝ + T✝) - 2 * E✝ - T✝ -/ linarith
  apply this
  simp only [mul_sum _ _ (1 / 2 : ℝ), ← sum_sub_distrib, ← sum_add_distrib]
  --> ⊢ ∑ a ∈ range n, ∑ b ∈ range n', ∑ p ∈ range F.M, ∑ q ∈ range F.M, F.f1 n n' a b p q * (c p q * c a b) = ∑ x ∈ range n, ∑ x_1 ∈ range n', (c x x_1 * dt F.np (F.Xs x x_1) (F.uu c) - 1 / 2 * (c x x_1 * dt F.np (F.Xs x x_1) (ac F.RF c n n')) + c x x_1 * ∑ p ∈ range 4, ∑ v ∈ range (F.M - n'), (if x = p then F.J p x_1 (n' + v) else 0) * c p (n' + v) - c x x_1 * dt (4 * F.MG) (F.tt c n') (F.C2 (F.C1 (F.RF x x_1))))
  refine sum_congr rfl fun a _ => sum_congr rfl fun b _ => ?_
  --> a : ℕ;  x✝¹ : a ∈ range n;  b : ℕ;  x✝ : b ∈ range n'
  --> ⊢ … = c a b * dt F.np (F.Xs a b) (F.uu c) - 1 / 2 * (c a b * dt F.np (F.Xs a b) (ac F.RF c n n')) + c a b * ∑ p ∈ range 4, ∑ v ∈ range (F.M - n'), (if a = p then F.J p b (n' + v) else 0) * c p (n' + v) - c a b * dt (4 * F.MG) (F.tt c n') (F.C2 (F.C1 (F.RF a b)))
  simp only [← mul_assoc, ← sum_mul]; rw [a4]; /-> ⊢ (dt F.np (F.Xs a b) (F.uu c) + (-(1 / 2) * dt F.np (F.Xs a b) (ac F.RF c n n') + (… - …))) * c a b = c a b * dt F.np (F.Xs a b) (F.uu c) - 1 / 2 * c a b * dt F.np (F.Xs a b) (ac F.RF c n n') + c a b * ∑ p ∈ range 4, ∑ v ∈ range (F.M - n'), (if a = p then F.J p b (n' + v) else 0) * c p (n' + v) - c a b * dt (4 * F.MG) (F.tt c n') (F.C2 (F.C1 (F.RF a b))) -/ ring
theorem rf_ac (H : F.OK) (c n n') : ac F.RF c n n' = fun i => mv F.np F.Rd (ac F.Xs c n n') i + 1 * mv F.np F.Rx (ac F.Xs (fun a b => c b a) n' n) i := by
  ext i; rw [one_mul]; change _ = dt _ _ _ + dt _ _ _
  --> i : ℕ
  --> ⊢ ac F.RF c n n' i = dt F.np (F.Rd i) (ac F.Xs c n n') + dt F.np (F.Rx i) (ac F.Xs (fun a b => c b a) n' n)
  rw [dt_ac', dt_ac', sum_comm (s := range n')]; simp only [ac, H.rf, mul_add, sum_add_distrib]; /-> ⊢ ∑ x ∈ range n, ∑ x_1 ∈ range n', c x x_1 * mv F.np F.Rd (F.Xs x x_1) i + ∑ x ∈ range n, ∑ x_1 ∈ range n', c x x_1 * mv F.np F.Rx (F.Xs x_1 x) i = ∑ a ∈ range n, ∑ b ∈ range n', c a b * dt F.np (F.Rd i) (F.Xs a b) + ∑ y ∈ range n, ∑ x ∈ range n', c y x * dt F.np (F.Rx i) (F.Xs x y) -/ rfl
theorem I2 (H : F.OK) {f : ℕ → Space → ℝ} (hf : ∀ v, Trial (f v)) (hE : ∀ p < F.M, ∀ x, F.B.g p x = ∑ v ∈ range F.M, F.E p v * f v x)
    (n n') (h4 : 4 ≤ n) (h4' : 4 ≤ n') (hn : n ≤ F.M) (hn' : n' ≤ F.M) (u : Config 2 → ℝ) (hu : Test u) (c : ℕ → ℕ → ℝ)
    (hc : ∀ v w, c v w = ∫ y : Config 2, f v (y 0) * f w (y 1) * u y) :
    half F.M F.f1 F.J n n' (fun p q r s => c p q * c r s) + half F.M F.f1 F.J n' n (fun p q r s => c q p * c s r) ≤ ∫ y, ww y * u y ^ 2 := by
  have U (p q) (hp : p < F.M) (hq : q < F.M) : ∫ y : Config 2, F.B.g p (y 0) * F.B.g q (y 1) * u y = ∑ v ∈ range F.M, ∑ w ∈ range F.M, c v w * (F.E p v * F.E q w) := by
    have this (v w) : Integrable fun y : Config 2 => f v (y 0) * f w (y 1) * u y * (F.E p v * F.E q w) := by fun_prop
    simp only [hc, ← integral_mul_const]
    --> ⊢ … = ∑ x ∈ range F.M, ∑ x_1 ∈ range F.M, ∫ (a : Config 2), f x (a 0) * f x_1 (a 1) * u a * (F.E p x * F.E q x_1)
    rw [sum_congr rfl fun v _ => (integral_finsetSum _ fun w _ => this v w).symm, ← integral_finsetSum _ fun v _ => integrable_finsetSum _ fun w _ => this v w]
    --> ⊢ … = ∫ (a : Config 2), ∑ i ∈ range F.M, ∑ i_1 ∈ range F.M, f i (a 0) * f i_1 (a 1) * u a * (F.E p i * F.E q i_1)
    congr 1; ext y; rw [hE p hp, hE q hq, sum_mul_sum]; simp only [sum_mul]; scg; /-> y : Config 2;  x✝² : x✝³ ∈ range F.M;  x✝ : x✝¹ ∈ range F.M  ⊢ F.E p x✝³ * f x✝³ (y 0) * (F.E q x✝¹ * f x✝¹ (y 1)) * u y = f x✝³ (y 0) * f x✝¹ (y 1) * u y * (F.E p x✝³ * F.E q x✝¹) -/ ring
  have Q (x x') : 2 * (dt F.np x (F.uu c) + dt F.np x' (F.uu fun a b => c b a)) - (dt F.np x (mv F.np F.Rd x) + dt F.np x (mv F.np F.Rx x') +
      (dt F.np x' (mv F.np F.Rx x) + dt F.np x' (mv F.np F.Rd x'))) ≤ ∫ y, ww y * u y ^ 2 := by
    refine le_of_eq_of_le ?_ (pair_ineq F.B ((range F.np).disjSum (range F.np)) (Sum.elim x x') (Sum.elim F.P F.Q) (Sum.elim F.Q F.P) hu)
    --> ⊢ … = (2 * ∑ i ∈ (range F.np).disjSum (range F.np), Sum.elim x x' i * ∫ (y : Config 2), F.B.g (Sum.elim F.P F.Q i) (y 0) * F.B.g (Sum.elim F.Q F.P i) (y 1) * u y) - ∑ i ∈ (range F.np).disjSum (range F.np), ∑ j ∈ (range F.np).disjSum (range F.np), Sum.elim x x' i * F.B.R4 (Sum.elim F.P F.Q i) (Sum.elim F.Q F.P i) (Sum.elim F.P F.Q j) (Sum.elim F.Q F.P j) * Sum.elim x x' j
    simp only [sum_disjSum, Sum.elim_inl, Sum.elim_inr]; congr 2
    --> ⊢ dt F.np x (F.uu c) + dt F.np x' (F.uu fun a b => c b a) = (∑ x_1 ∈ range F.np, x x_1 * ∫ (y : Config 2), F.B.g (F.P x_1) (y 0) * F.B.g (F.Q x_1) (y 1) * u y) + ∑ x ∈ range F.np, x' x * ∫ (y : Config 2), F.B.g (F.Q x) (y 0) * F.B.g (F.P x) (y 1) * u y
    · congr 1 <;> refine sum_congr rfl fun i hi => ?_ <;> obtain ⟨a, b⟩ := H.PQ i (mem_range.1 hi)
      --> i : ℕ;  hi : i ∈ range F.np;  a : F.P i < F.M;  b : F.Q i < F.M
      --> ⊢ x i * F.uu c i = x i * ∫ (y : Config 2), F.B.g (F.P i) (y 0) * F.B.g (F.Q i) (y 1) * u y
      · rw [U _ _ a b]; /-> ⊢ x i * F.uu c i = x i * ∑ v ∈ range F.M, ∑ w ∈ range F.M, c v w * (F.E (F.P i) v * F.E (F.Q i) w) -/ rfl
      --> i : ℕ;  hi : i ∈ range F.np;  a : F.P i < F.M;  b : F.Q i < F.M
      --> ⊢ x' i * F.uu (fun a b => c b a) i = x' i * ∫ (y : Config 2), F.B.g (F.Q i) (y 0) * F.B.g (F.P i) (y 1) * u y
      · rw [U _ _ b a, sum_comm]; unfold uu ac; congr 1; scg; /-> x✝² : x✝³ ∈ range F.M;  x✝ : x✝¹ ∈ range F.M  ⊢ (fun a b => c b a) x✝³ x✝¹ * (fun v w i => F.E (F.P i) v * F.E (F.Q i) w) x✝³ x✝¹ i = c x✝¹ x✝³ * (F.E (F.Q i) x✝¹ * F.E (F.P i) x✝³) -/ ring
    --> ⊢ … = ∑ x_1 ∈ range F.np, (∑ x_2 ∈ range F.np, x x_1 * F.B.R4 (F.P x_1) (F.Q x_1) (F.P x_2) (F.Q x_2) * x x_2 + ∑ x_2 ∈ range F.np, x x_1 * F.B.R4 (F.P x_1) (F.Q x_1) (F.Q x_2) (F.P x_2) * x' x_2)
    all_goals simp only [dt, mv, mul_sum, ← sum_add_distrib, Rd, Rx]; refine sum_congr rfl fun i _ => sum_congr rfl fun j _ => ?_
    --> i : ℕ;  x✝¹ : i ∈ range F.np;  j : ℕ;  x✝ : j ∈ range F.np
    --> ⊢ x i * (F.B.R4 (F.P i) (F.Q i) (F.P j) (F.Q j) * x j) + x i * (F.B.R4 (F.P i) (F.Q i) (F.Q j) (F.P j) * x' j) = x i * F.B.R4 (F.P i) (F.Q i) (F.P j) (F.Q j) * x j + x i * F.B.R4 (F.P i) (F.Q i) (F.Q j) (F.P j) * x' j
    · ring
    --> i : ℕ;  x✝¹ : i ∈ range F.np;  j : ℕ;  x✝ : j ∈ range F.np
    --> ⊢ x' i * (F.B.R4 (F.P i) (F.Q i) (F.Q j) (F.P j) * x j) + x' i * (F.B.R4 (F.P i) (F.Q i) (F.P j) (F.Q j) * x' j) = x' i * F.B.R4 (F.Q i) (F.P i) (F.P j) (F.Q j) * x j + x' i * F.B.R4 (F.Q i) (F.P i) (F.Q j) (F.P j) * x' j
    · simp only [F.B.R4_sw (F.Q i) (F.P i)]; /-> ⊢ … = x' i * F.B.R4 (F.P i) (F.Q i) (F.Q j) (F.P j) * x j + x' i * F.B.R4 (F.P i) (F.Q i) (F.P j) (F.Q j) * x' j -/ ring
  have x1 := @gat_ex 16 (fun m p => F.γ p (m / F.MF)) (fun m p => p * F.MF + m % F.MF) F.np (4 * F.MF) (fun a ha k hk => by
    --> a : ℕ;  ha : a < 4 * F.MF;  k : ℕ;  hk : k < 16  ⊢ k * F.MF + a % F.MF < F.np
    have := Nat.mod_lt a (y := F.MF) (by omega); have := H.sz; /-> this✝ : a % F.MF < F.MF;  this : 16 * F.MF ≤ F.np -/ nlinarith)
  --> x1 : ∀ (t : ℕ → ℝ), ∃ x, ∀ (y : ℕ → ℝ), dt F.np x y = dt (4 * F.MF) t (gat 16 (fun m p => F.γ p (m / F.MF)) (fun m p => p * F.MF + m % F.MF) y)
  have x2 := @gat_ex F.MF F.Y (fun m r => m / F.MG * F.MF + r) (4 * F.MF) (4 * F.MG) (fun a ha k hk => by
    --> a : ℕ;  ha : a < 4 * F.MG;  k : ℕ;  hk : k < F.MF  ⊢ a / F.MG * F.MF + k < 4 * F.MF
    have : a / F.MG < 4 := Nat.div_lt_of_lt_mul (by omega)
    nlinarith)
  --> x2 : ∀ (t : ℕ → ℝ), ∃ x, ∀ (y : ℕ → ℝ), dt (4 * F.MF) x y = dt (4 * F.MG) t (gat F.MF F.Y (fun m r => m / F.MG * F.MF + r) y)
  rw [half_eq H c n n' h4 hn hn', half_eq H (fun a b => c b a) n' n h4' hn' hn]
  generalize F.tt c n' = t; generalize F.tt _ n = t'
  --> t t' : ℕ → ℝ  ⊢ (long)
  obtain ⟨z, hz⟩ := x2 t; obtain ⟨z', hz'⟩ := x2 t'; obtain ⟨x, hx⟩ := x1 z; obtain ⟨x', hx'⟩ := x1 z'
  --> z : ℕ → ℝ
  --> hz : ∀ (y : ℕ → ℝ), dt (4 * F.MF) z y = dt (4 * F.MG) t (gat F.MF F.Y (fun m r => m / F.MG * F.MF + r) y)
  --> z' : ℕ → ℝ
  --> hz' : ∀ (y : ℕ → ℝ), dt (4 * F.MF) z' y = dt (4 * F.MG) t' (gat F.MF F.Y (fun m r => m / F.MG * F.MF + r) y)
  --> x : ℕ → ℝ
  --> hx : ∀ (y : ℕ → ℝ), dt F.np x y = dt (4 * F.MF) z (gat 16 (fun m p => F.γ p (m / F.MF)) (fun m p => p * F.MF + m % F.MF) y)
  --> x' : ℕ → ℝ
  --> hx' : ∀ (y : ℕ → ℝ), dt F.np x' y = dt (4 * F.MF) z' (gat 16 (fun m p => F.γ p (m / F.MF)) (fun m p => p * F.MF + m % F.MF) y)
  --> ⊢ (long)
  have fo (e : ℝ) (h : F.Fox fun i j => F.Rd i j + e * F.Rx i j) : quad F.np (fun i j => F.Rd i j + e * F.Rx i j) (fun i => x i + e * x' i) ≤ dt (4 * F.MG) (fun i => t i + e * t' i) fun i => t i + e * t' i := by
    rw [gat_quad (m := 4 * F.MF) (t := fun i => z i + e * z' i) (K := 16) (co := fun m p => F.γ p (m / F.MF)) (id := fun m p => p * F.MF + m % F.MF) (by simp only [dt_al, hx, hx', implies_true]),
      gat_quad (m := 4 * F.MG) (t := fun i => t i + e * t' i) (K := F.MF) (co := F.Y) (id := fun m r => m / F.MG * F.MF + r) (by simp only [dt_al, hz, hz', implies_true])]
    --> ⊢ (quad (4 * F.MG) (fun a b => gat F.MF F.Y (fun m r => m / F.MG * F.MF + r) (fun i => gat F.MF F.Y (fun m r => m / F.MG * F.MF + r) (fun b => gat 16 (fun m p => F.γ p (m / F.MF)) (fun m p => p * F.MF + m % F.MF) (fun i => gat 16 (fun m p => F.γ p (m / F.MF)) (fun m p => p * F.MF + m % F.MF) (fun j => F.Rd i j + e * F.Rx i j) b) i) b) a) fun i => t i + e * t' i) ≤ …
    have : 0 ≤ quad _ _ _ := h fun i => t i + e * t' i
    --> this : 0 ≤ quad (4 * F.MG) (fun a b => (if a = b then 1 else 0) - F.C2 (fun i => F.C2 (F.G2 (fun i j => F.Rd i j + e * F.Rx i j) i) b) a) fun i => t i + e * t' i
    rw [quad_sub, sub_nonneg] at this; refine this.trans (le_of_eq ?_)
    --> this : (quad (4 * F.MG) (fun a b => …) fun i => t i + e * t' i) ≤ quad (4 * F.MG) (fun a b => if a = b then 1 else 0) fun i => t i + e * t' i
    --> ⊢ (quad (4 * F.MG) (fun a b => if a = b then 1 else 0) fun i => t i + e * t' i) = …
    refine sum_congr rfl fun i hi => ?_; /-> i : ℕ;  hi : i ∈ range (4 * F.MG)  ⊢ ∑ j ∈ range (4 * F.MG), (fun i => t i + e * t' i) i * (fun a b => if a = b then 1 else 0) i j * (fun i => t i + e * t' i) j = (fun i => t i + e * t' i) i * (fun i => t i + e * t' i) i -/ simp [mem_range.1 hi]
  have f1 := fo _ H.fp; have f2 := fo _ H.fm
  --> f1 : (quad F.np (fun i j => F.Rd i j + 1 * F.Rx i j) fun i => x i + 1 * x' i) ≤ dt (4 * F.MG) (fun i => t i + 1 * t' i) fun i => t i + 1 * t' i
  --> f2 : (quad F.np (fun i j => F.Rd i j + -1 * F.Rx i j) fun i => x i + -1 * x' i) ≤ dt (4 * F.MG) (fun i => t i + -1 * t' i) fun i => t i + -1 * t' i
  --> ⊢ (long)
  simp only [C1, C2, ← hz, ← hz', ← hx, ← hx', rf_ac H]
  change 2 * dt _ (ac F.Xs c n n') _ - _ + _ - _ - _ + (_ - dt _ _ (fun i => _ + 1 * mv _ _ (ac F.Xs c n n') i) + _ - 2 * dt _ _ (fun i => _ + 1 * mv _ _ (ac F.Xs c n n') i) - _) ≤ _
  generalize ac F.Xs c n n' = a; generalize ac F.Xs _ n' n = a'
  --> a a' : ℕ → ℝ  ⊢ (long)
  have q := Q (fun i => a i + 1 * x i) fun i => a' i + 1 * x' i
  rw [quad_add, quad_mul] at f1 f2
  --> f1 : ((quad F.np F.Rd fun i => x i + 1 * x' i) + 1 * quad F.np F.Rx fun i => x i + 1 * x' i) ≤ …
  --> f2 : ((quad F.np F.Rd fun i => x i + -1 * x' i) + -1 * quad F.np F.Rx fun i => x i + -1 * x' i) ≤ …
  --> ⊢ (long)
  simp only [quad_dt, dt_al, dt_ar, mv_ar] at f1 f2 q ⊢
  --> f1 : dt F.np x (mv F.np F.Rd x) + 1 * dt F.np x' (mv F.np F.Rd x) + 1 * (dt F.np x (mv F.np F.Rd x') + 1 * dt F.np x' (mv F.np F.Rd x')) + 1 * (dt F.np x (mv F.np F.Rx x) + 1 * dt F.np x' (mv F.np F.Rx x) + 1 * (dt F.np x (mv F.np F.Rx x') + 1 * dt F.np x' (mv F.np F.Rx x'))) ≤ dt (4 * F.MG) t t + 1 * dt (4 * F.MG) t' t + 1 * (dt (4 * F.MG) t t' + 1 * dt (4 * F.MG) t' t')
  --> f2 : dt F.np x (mv F.np F.Rd x) + -1 * dt F.np x' (mv F.np F.Rd x) + -1 * (dt F.np x (mv F.np F.Rd x') + -1 * dt F.np x' (mv F.np F.Rd x')) + -1 * (dt F.np x (mv F.np F.Rx x) + -1 * dt F.np x' (mv F.np F.Rx x) + -1 * (dt F.np x (mv F.np F.Rx x') + -1 * dt F.np x' (mv F.np F.Rx x'))) ≤ dt (4 * F.MG) t t + -1 * dt (4 * F.MG) t' t + -1 * (dt (4 * F.MG) t t' + -1 * dt (4 * F.MG) t' t')
  --> ⊢ (long)
  linear_combination q + (1 / 2) * f1 + (1 / 2) * f2 + dt_sy F.Rd_s F.np a x + dt_sy F.Rd_s F.np a' x' + dt_sy F.Rx_s F.np a x' + dt_sy F.Rx_s F.np a' x
end Fx
end QM
end
end

-- Module A3
section
noncomputable section
namespace QM
open Finset Real MeasureTheory Numerics
theorem sum_enum2 {n M : ℕ} {P Q : ℕ → ℕ} {ix : ℕ → ℕ → ℕ} (h1 : ∀ i < n, P i < M ∧ Q i < M ∧ ix (P i) (Q i) = i) (F : ℕ → ℕ → ℝ)
    (h2 : ∀ p < M, ∀ q < M, F p q ≠ 0 → ix p q < n ∧ P (ix p q) = p ∧ Q (ix p q) = q) : ∑ p ∈ range M, ∑ q ∈ range M, F p q = ∑ i ∈ range n, F (P i) (Q i) := by
  rw [← sum_product']; symm
  --> ⊢ ∑ i ∈ range n, F (P i) (Q i) = ∑ x ∈ range M ×ˢ range M, F x.1 x.2
  refine sum_bij_ne_zero (fun i _ _ => (P i, Q i)) ?_ ?_ ?_ fun _ _ _ => rfl
  --> ⊢ ∀ a ∈ range n, F (P a) (Q a) ≠ 0 → (P a, Q a) ∈ range M ×ˢ range M
  · intro i hi _; have := h1 i (mem_range.1 hi); /-> i : ℕ;  hi : i ∈ range n;  h₂✝ : F (P i) (Q i) ≠ 0;  this : P i < M ∧ Q i < M ∧ ix (P i) (Q i) = i  ⊢ (P i, Q i) ∈ range M ×ˢ range M -/ simp [this]
  --> ⊢ ∀ a₁ ∈ range n, F (P a₁) (Q a₁) ≠ 0 → ∀ a₂ ∈ range n, F (P a₂) (Q a₂) ≠ 0 → (P a₁, Q a₁) = (P a₂, Q a₂) → a₁ = a₂
  · intro i hi _ j hj _ e; /-> i : ℕ;  hi : i ∈ range n;  h₁₂✝ : F (P i) (Q i) ≠ 0;  j : ℕ;  hj : j ∈ range n;  h₂₂✝ : F (P j) (Q j) ≠ 0;  e : (P i, Q i) = (P j, Q j)  ⊢ i = j -/ rw [← (h1 i (mem_range.1 hi)).2.2, (Prod.mk.inj e).1, (Prod.mk.inj e).2, (h1 j (mem_range.1 hj)).2.2]
  --> ⊢ ∀ b ∈ range M ×ˢ range M, F b.1 b.2 ≠ 0 → ∃ a, ∃ (_ : a ∈ range n) (_ : F (P a) (Q a) ≠ 0), (P a, Q a) = b
  · rintro ⟨p, q⟩ h z; simp only [mem_product, mem_range] at h; obtain ⟨a, b, c⟩ := h2 p h.1 q h.2 z
    --> p q : ℕ;  z : F (p, q).1 (p, q).2 ≠ 0;  h : p < M ∧ q < M;  a : ix p q < n;  b : P (ix p q) = p
    --> c : Q (ix p q) = q  ⊢ ∃ a, ∃ (_ : a ∈ range n) (_ : F (P a) (Q a) ≠ 0), (P a, Q a) = (p, q)
    exact ⟨ix p q, mem_range.2 a, by rwa [b, c], by rw [b, c]⟩
theorem xe_eq (M : ℕ) (X E : ℕ → ℕ) (e : ℕ) (h : e = ∑ q ∈ range M, X q * E q + (M + 1) * 140737488355328 - (2147483648 * ∑ q ∈ range M, X q + 65536 * ∑ q ∈ range M, E q)) (h0 : 0 < e) :
    ((e : ℝ) - 140737488355328) / 35184372088832 = ∑ q ∈ range M, ((X q : ℝ) - 65536) / 32768 * (((E q : ℝ) - 2147483648) / 1073741824) := by
  have : e + (2147483648 * ∑ q ∈ range M, X q + 65536 * ∑ q ∈ range M, E q) = ∑ q ∈ range M, X q * E q + (M + 1) * 140737488355328 := by omega
  have := congrArg (Nat.cast : ℕ → ℝ) this; push_cast at this
  --> this : ↑e + (2147483648 * ∑ x ∈ range M, ↑(X x) + 65536 * ∑ x ∈ range M, ↑(E x)) = ∑ x ∈ range M, ↑(X x) * ↑(E x) + (↑M + 1) * 140737488355328
  have k (q) : ((X q : ℝ) - 65536) / 32768 * (((E q : ℝ) - 2147483648) / 1073741824) = (X q * E q + 140737488355328 - 2147483648 * X q - 65536 * E q) / 35184372088832 := by ring
  simp only [k, ← sum_div, sum_sub_distrib, sum_add_distrib, ← mul_sum, sum_const, card_range, nsmul_eq_mul]; /-> ⊢ … = (∑ x ∈ range M, ↑(X x) * ↑(E x) + ↑M * 140737488355328 - 2147483648 * ∑ i ∈ range M, ↑(X i) - 65536 * ∑ i ∈ range M, ↑(E i)) / 35184372088832 -/ linarith
theorem limb_eq (M : ℕ) (E X : ℕ → ℕ) : (((∑ p ∈ range M, E p * (X p % 16777216) : ℕ) : ℝ) / 16777216 + ((∑ p ∈ range M, E p * (X p / 16777216) : ℕ) : ℝ) - 8388608 * ((∑ p ∈ range M, E p : ℕ) : ℝ)) / 2251799813685248
    - 2 * ∑ p ∈ range M, ((X p : ℝ) - 140737488355328) / 35184372088832 = ∑ p ∈ range M, ((E p : ℝ) - 2147483648) / 1073741824 * (((X p : ℝ) - 140737488355328) / 35184372088832) := by
  simp only [Nat.cast_sum, Nat.cast_mul, sum_div, mul_sum, ← sum_add_distrib, ← sum_sub_distrib]; refine sum_congr rfl fun p _ => ?_
  --> p : ℕ;  x✝ : p ∈ range M
  --> ⊢ (↑(E p) * ↑(X p % 16777216) / 16777216 + ↑(E p) * ↑(X p / 16777216) - 8388608 * ↑(E p)) / 2251799813685248 - 2 * … = (↑(E p) - 2147483648) / 1073741824 * ((↑(X p) - 140737488355328) / 35184372088832)
  have : (X p : ℝ) = (X p % 16777216 : ℕ) + 16777216 * (X p / 16777216 : ℕ) := by exact_mod_cast (Nat.mod_add_div _ _).symm
  rw [this]; /-> ⊢ … - 2 * ((↑(X p % 16777216) + 16777216 * ↑(X p / 16777216) - 140737488355328) / 35184372088832) = (↑(E p) - 2147483648) / 1073741824 * ((↑(X p % 16777216) + 16777216 * ↑(X p / 16777216) - 140737488355328) / 35184372088832) -/ ring
theorem priv_eq {M : ℕ} (h : 4 ≤ M) (A0 A1 B0 B1 Y : ℕ → ℝ) (X : ℕ → ℕ → ℝ) (hY : ∀ p < M, Y p = ∑ q ∈ range M, X p q * B0 q) {Z : ℝ} (hZ : Z = ∑ p ∈ range M, A0 p * Y p) :
    Z + ∑ q ∈ range 4, (A1 q * Y q + (∑ p ∈ range M, (A0 p + if p < 4 then A1 p else 0) * X p q) * B1 q) =
      ∑ p ∈ range M, ∑ q ∈ range M, X p q * ((A0 p + if p < 4 then A1 p else 0) * (B0 q + if q < 4 then B1 q else 0)) := by
  have a : ∑ q ∈ range 4, A1 q * Y q = ∑ p ∈ range M, (if p < 4 then A1 p else 0) * Y p := by simp only [ite_mul, zero_mul, sum_lt h]
  have b (F : ℕ → ℝ) : ∑ q ∈ range 4, F q * B1 q = ∑ p ∈ range M, F p * (if p < 4 then B1 p else 0) := by simp only [mul_ite, mul_zero, sum_lt h]
  rw [hZ, sum_add_distrib, a, b]; simp only [sum_mul]; rw [sum_comm, ← sum_add_distrib, ← sum_add_distrib]
  --> ⊢ ∑ x ∈ range M, (A0 x * Y x + ((if x < 4 then A1 x else 0) * Y x + ∑ x_1 ∈ range M, (A0 x + if x < 4 then A1 x else 0) * X x x_1 * if x_1 < 4 then B1 x_1 else 0)) = …
  refine sum_congr rfl fun p hp => ?_; simp only [hY p (mem_range.1 hp), mul_sum, ← sum_add_distrib]; scg; /-> p : ℕ;  hp : p ∈ range M;  x✝ : x✝¹ ∈ range M  ⊢ A0 p * (X p x✝¹ * B0 x✝¹) + ((if p < 4 then A1 p else 0) * (X p x✝¹ * B0 x✝¹) + (A0 p + if p < 4 then A1 p else 0) * X p x✝¹ * if x✝¹ < 4 then B1 x✝¹ else 0) = X p x✝¹ * ((A0 p + if p < 4 then A1 p else 0) * (B0 x✝¹ + if x✝¹ < 4 then B1 x✝¹ else 0)) -/ ring
end QM
end
end

-- Module DF
def DF.Facts : Prop :=
  ((((16 : ℕ) * (Numerics.«d_MF»)) ≤ (Numerics.«d_np»)) ∧ (∀ «p» : ℕ, «p» < (16 : ℕ) → (∀ «r» : ℕ, «r» < (Numerics.«d_MF») → (((Numerics.«d_P» ((«p» * (Numerics.«d_MF»)) + «r»)) = «p») ∧ ((Numerics.«d_Q» ((«p» * (Numerics.«d_MF»)) + «r»)) = «r»))))) ∧
  (∀ «i» : ℕ, «i» < … (the rest restates the numerics in Lean)
section
noncomputable section
namespace QM
open Finset Real MeasureTheory Numerics
def d_F : Fx := ⟨d_B, d_M, d_np, d_MF, d_MG, d_P, d_Q, d_E, d_gam, d_FY, d_Xs, d_RF, d_J⟩
theorem d_R6e (p q r s) : d_R6 p q r s = d_B.R4 p q r s := by
  unfold d_R6; split_ifs
  --> h✝ : max p r < 16 ∧ max q s < d_MF  ⊢ d_R5 (max q s) (min q s) (max p r) (min p r) = d_B.R4 p q r s
  · rw [d_R5, if_pos ⟨min_le_max, min_le_max⟩]; /-> ⊢ d_R4 (max p r) (max q s) (min p r) (min q s) = d_B.R4 p q r s -/ exact d_B.R4_mm p q r s
  --> h✝ : ¬(max p r < 16 ∧ max q s < d_MF)  ⊢ d_R4 p q r s = d_B.R4 p q r s
  · rfl
theorem d_R0e (i j) : d_R0 i j = if j ≤ i then d_F.Rd i j else d_F.Rx i (j - 1) := by rw [d_R0, d_R6e, d_R6e]; /-> ⊢ (if j ≤ i then d_B.R4 (d_P i) (d_Q i) (d_P j) (d_Q j) else d_B.R4 (d_P i) (d_Q i) (d_Q (j - 1)) (d_P (j - 1))) = … -/ rfl
theorem d_R1p (i j) : d_R1 (max i j) (min i j) = d_F.Rd i j + 1 * d_F.Rx i j := by
  rw [d_R1, if_pos min_le_max, d_R0e, d_R0e, if_pos min_le_max, if_neg (by omega)]
  --> ⊢ d_F.Rd (max i j) (min i j) + d_F.Rx (min i j) (max i j + 1 - 1) = d_F.Rd i j + 1 * d_F.Rx i j
  rcases le_total i j with h | h <;> simp [h, d_F.Rd_s j i, d_F.Rx_s j i]
theorem d_R1m (i j) : d_R1 (min i j) (max i j + 1) = d_F.Rd i j + -1 * d_F.Rx i j := by
  rw [d_R1, if_neg (by omega), d_R0e, d_R0e, if_pos (by omega), if_neg (by omega), Nat.add_sub_cancel, sub_eq_add_neg]
  --> ⊢ d_F.Rd (max i j) (min i j) + -d_F.Rx (min i j) (max i j) = d_F.Rd i j + -1 * d_F.Rx i j
  rcases le_total i j with h | h <;> simp [h, d_F.Rd_s j i, d_F.Rx_s j i]
theorem d_Fok (HS : DS.Facts) (H : DF.Facts) : d_F.OK := by
  obtain ⟨⟨h1, h2⟩, h3, -, -, h6, -⟩ := H
  --> h1 : 16 * d_MF ≤ d_np;  h2 : ∀ p < 16, ∀ r < d_MF, d_P (p * d_MF + r) = p ∧ d_Q (p * d_MF + r) = r
  --> h3 : ∀ i < d_np, d_P i < d_M ∧ d_Q i < d_M ∧ d_ix (d_P i) (d_Q i) = i
  --> h6 : ∀ t < 2, psd (4 * d_MG) fun a b => ↑(if a = b then 1 else 0) - d_G4 b t a
  refine ⟨h1, fun i hi => ⟨(h3 i hi).1, (h3 i hi).2.1⟩, h2, d_gamE HS, fun a b i => ?_, fun c v w => ?_, ?_, ?_⟩
  --> a b i : ℕ  ⊢ d_F.RF a b i = mv d_F.np d_F.Rd (d_F.Xs a b) i + mv d_F.np d_F.Rx (d_F.Xs b a) i
  · change d_RF a b i = mv d_np _ (d_Xs a b) i + mv d_np _ (d_Xs b a) i
    --> ⊢ d_RF a b i = mv d_np d_F.Rd (d_Xs a b) i + mv d_np d_F.Rx (d_Xs b a) i
    simp only [d_RF, d_RT, d_Xp, d_R1p, d_R1m, mv]
    rcases lt_trichotomy a b with h | rfl | h
    --> h : a < b  ⊢ (long)
    · simp only [h, h.le, h.ne, not_le.2 h, if_true, if_false, ← sum_add_distrib, ← sum_sub_distrib]; scg; /-> x✝ : x✝¹ ∈ range d_np  ⊢ (d_Xs a b x✝¹ + d_Xs b a x✝¹) / 2 * (d_F.Rd i x✝¹ + 1 * d_F.Rx i x✝¹) - (d_Xs b a x✝¹ - d_Xs a b x✝¹) / 2 * (d_F.Rd i x✝¹ + -1 * d_F.Rx i x✝¹) = d_F.Rd i x✝¹ * d_Xs a b x✝¹ + d_F.Rx i x✝¹ * d_Xs b a x✝¹ -/ ring
    · simp only [le_refl, if_true, ← sum_add_distrib]; scg; /-> x✝ : x✝¹ ∈ range d_np  ⊢ (d_Xs a a x✝¹ + d_Xs a a x✝¹) / 2 * (d_F.Rd i x✝¹ + 1 * d_F.Rx i x✝¹) = d_F.Rd i x✝¹ * d_Xs a a x✝¹ + d_F.Rx i x✝¹ * d_Xs a a x✝¹ -/ ring
    --> h : b < a  ⊢ (long)
    · simp only [h.le, h.ne', not_le.2 h, not_lt.2 h.le, if_true, if_false, ← sum_add_distrib]; scg; /-> x✝ : x✝¹ ∈ range d_np  ⊢ (d_Xs b a x✝¹ + d_Xs a b x✝¹) / 2 * (d_F.Rd i x✝¹ + 1 * d_F.Rx i x✝¹) + (d_Xs a b x✝¹ - d_Xs b a x✝¹) / 2 * (d_F.Rd i x✝¹ + -1 * d_F.Rx i x✝¹) = d_F.Rd i x✝¹ * d_Xs a b x✝¹ + d_F.Rx i x✝¹ * d_Xs b a x✝¹ -/ ring
  --> c v w : ℕ  ⊢ d_F.J c v w = ∑ k ∈ range d_F.MG, d_F.Lc (c * d_F.MG + k) v * d_F.Lc (c * d_F.MG + k) w
  · change d_J c v w = ∑ k ∈ range d_MG, d_FL (c * d_MG + k) v * d_FL (c * d_MG + k) w
    rcases le_total v w with h | h <;> simp [d_J, d_J0, h, mul_comm]
  --> ⊢ d_F.Fox fun i j => d_F.Rd i j + 1 * d_F.Rx i j
  · have : d_F.Fox (d_Rs 0) := by have h := h6 0 (by omega); push_cast at h; /-> h : psd (4 * d_MG) fun a b => (if a = b then 1 else 0) - d_G4 b 0 a -/ exact h
    rwa [show d_Rs 0 = _ from funext₂ d_R1p] at this
  --> ⊢ d_F.Fox fun i j => d_F.Rd i j + -1 * d_F.Rx i j
  · have : d_F.Fox (d_Rs 1) := by have h := h6 1 (by omega); push_cast at h; /-> h : psd (4 * d_MG) fun a b => (if a = b then 1 else 0) - d_G4 b 1 a -/ exact h
    rwa [show d_Rs 1 = _ from funext₂ d_R1m] at this
theorem d_ffe (HS : DS.Facts) (H : DF.Facts) (n m) : ∀ a < d_ni, ∀ b < d_ni, ∀ v < d_M, ∀ w < d_M, d_ff n m a b v w = d_F.f1 n m a b v w + d_F.f1 m n b a w v := by
  obtain ⟨-, h3, h4, h5, -⟩ := H
  --> h3 : ∀ i < d_np, d_P i < d_M ∧ d_Q i < d_M ∧ d_ix (d_P i) (d_Q i) = i
  --> h4 : ∀ p < d_M, ∀ q < d_M, d_np ≤ d_ix p q ∨ d_P (d_ix p q) = p ∧ d_Q (d_ix p q) = q
  --> h5 : ∀ p < d_M, ∀ a < d_ni, ∀ b < d_ni, ∀ w < d_M, 0 < d_Xe p a b w
  have x (a b v w) : d_F.F1 a b v w = ∑ p ∈ range d_M, ∑ q ∈ range d_M, ((d_X1 a b p q : ℝ) - 32768) / 32768 * (d_E p v * d_E q w) := by
    rw [sum_enum2 h3]
    --> ⊢ d_F.F1 a b v w = ∑ i ∈ range d_np, (↑(d_X1 a b (d_P i) (d_Q i)) - 32768) / 32768 * (d_E (d_P i) v * d_E (d_Q i) w)
    · refine sum_congr rfl fun i hi => ?_
      --> i : ℕ;  hi : i ∈ range d_np  ⊢ d_F.Xs a b i * (d_F.E (d_F.P i) v * d_F.E (d_F.Q i) w) = …
      have hi : i < d_np := mem_range.1 hi
      rw [d_X1, (h3 i hi).2.2, if_pos hi]; /-> ⊢ … = (↑(d_Xi a b i) - 32768) / 32768 * (d_E (d_P i) v * d_E (d_Q i) w) -/ rfl
    --> ⊢ ∀ p < d_M, ∀ q < d_M, … ≠ 0 → d_ix p q < d_np ∧ d_P (d_ix p q) = p ∧ d_Q (d_ix p q) = q
    · intro p hp q hq z; by_cases h : d_ix p q < d_np
      --> p : ℕ;  hp : p < d_M;  q : ℕ;  hq : q < d_M
      --> z : (↑(d_X1 a b p q) - 32768) / 32768 * (d_E p v * d_E q w) ≠ 0;  h : d_ix p q < d_np
      · exact ⟨h, (h4 p hp q hq).resolve_left (by omega)⟩
      --> p : ℕ;  hp : p < d_M;  q : ℕ;  hq : q < d_M
      --> z : (↑(d_X1 a b p q) - 32768) / 32768 * (d_E p v * d_E q w) ≠ 0;  h : ¬d_ix p q < d_np
      · simp [d_X1, h] at z
  have k (a) (ha : a < d_ni) (b) (hb : b < d_ni) (v w) (hw : w < d_M) (h : a ≤ b) : d_F0 v a b w = d_F.F1 a b v w + d_F.F1 b a w v := by
    rw [d_F0, if_pos h]
    --> ⊢ (↑(∑ p ∈ range d_M, d_ET v p * d_Xlo w a b p) / 16777216 + ↑(∑ p ∈ range d_M, d_ET v p * d_Xhi w a b p) - 8388608 * ↑(d_Es v)) / 2251799813685248 - d_Xc w a b + ∑ p ∈ range 4, (d_E1 p v * d_XE1 w a b p + d_XE2 v a b p * d_E1 p w) = d_F.F1 a b v w + d_F.F1 b a w v
    refine (priv_eq (M := d_M) (by have := HS.1.1; omega) (d_E0 · v) (d_E1 · v) (d_E0 · w) (d_E1 · w) (d_XE0 · a b w) (fun p q => ((d_Xd p a b q : ℝ) - 65536) / 32768)
      (fun p hp => xe_eq d_M (d_Xd p a b) (d_ET w) _ (if_pos h) (h5 p hp a ha b hb w hw)) (limb_eq d_M (d_ET v) (d_Xe · a b w))).trans ?_
    --> ⊢ ∑ p ∈ range d_M, ∑ q ∈ range d_M, (↑(d_Xd p a b q) - 65536) / 32768 * ((d_E0 p v + if p < 4 then d_E1 p v else 0) * (d_E0 q w + if q < 4 then d_E1 q w else 0)) = d_F.F1 a b v w + d_F.F1 b a w v
    rw [x a b, x b a, sum_comm (f := fun p q => ((d_X1 b a p q : ℝ) - 32768) / 32768 * _)]; simp only [← sum_add_distrib, d_Xd, d_E, Nat.cast_add]; scg; /-> x✝² : x✝³ ∈ range d_M;  x✝ : x✝¹ ∈ range d_M  ⊢ (long) -/ ring
  intro a ha b hb v hv w hw
  --> a : ℕ;  ha : a < d_ni;  b : ℕ;  hb : b < d_ni;  v : ℕ;  hv : v < d_M;  w : ℕ;  hw : w < d_M
  have e : d_e1 = d_F.e1 := rfl
  rw [d_ff, e, Fx.f1, Fx.f1]; split_ifs with h
  --> h : a ≤ b
  --> ⊢ d_F0 v a b w + d_F.e1 n m a b v w + d_F.e1 m n b a w v = d_F.F1 a b v w + d_F.e1 n m a b v w + (d_F.F1 b a w v + d_F.e1 m n b a w v)
  · rw [k a ha b hb v w hw h]; /-> ⊢ d_F.F1 a b v w + d_F.F1 b a w v + d_F.e1 n m a b v w + d_F.e1 m n b a w v = … -/ ring
  --> h : ¬a ≤ b
  --> ⊢ d_F0 w b a v + d_F.e1 n m a b v w + d_F.e1 m n b a w v = d_F.F1 a b v w + d_F.e1 n m a b v w + (d_F.F1 b a w v + d_F.e1 m n b a w v)
  · rw [k b hb a ha w v hv (by omega)]; /-> ⊢ d_F.F1 b a w v + d_F.F1 a b v w + d_F.e1 n m a b v w + d_F.e1 m n b a w v = … -/ ring
end QM
end
end

-- Module Bk
def Bk.Facts : Prop :=
  (∀ «I» : ℕ, «I» < (4096 : ℕ) → (∀ «i» : ℕ, «i» < (12 : ℕ) → (((Numerics.«b_fl» «I» «i») < (4096 : ℕ)) ∧ ((((Numerics.«b_bit» (Numerics.«b_fl» «I» «i») «i») + (Numerics.«b_bit» «I» «i»)) = (1 : ℕ)) ∧ (∀ «j» : ℕ, «j» < (12 : ℕ) → ((«j» = «i») ∨ ((Numerics.«b_bit» «I» «j») = (Numerics.«b_bit» (Numerics.«b_fl» «I» «i») «j»)))))))) ∧
  (∀ «n» : ℕ, «n» < (12 : ℕ) → (∀ «I» : ℕ, «I» < ((2 : ℕ) ^ «n») → (((Numerics.«b_bit» «I» «n») = (0 : ℕ)) ∧ (((Numerics.«b_bit» (((2 : ℕ) ^ «n») + «I») «n») = (1 : ℕ)) ∧ (∀ «j» : ℕ, «j» < «n» → ((Numerics.«b_bit» (((2 : ℕ) ^ «n») + «I») «j») = (Numerics.«b_bit» «I» «j»))))))) ∧
  (∀ «I» : ℕ, «I» < (4096 : ℕ) → (∀ «i» : ℕ, «i» < (12 : ℕ) → (((Numerics.«b_fl» (Numerics.«b_fl» «I» «i») «i») = «I») ∧ ((Numerics.«b_pc» (Numerics.«b_fl» «I» «i») «i») = (Numerics.«b_pc» «I» «i»))))) ∧
  True
section
noncomputable section
namespace QM
open Finset Real MeasureTheory Numerics
notation "⟪" x "," y "⟫ᵣ" => @inner ℝ Fock _ x y
section
variable {σ cn : ℕ → ℕ} (m : SpinOrbitals σ cn) (o : ℕ → ℕ)
def chi (b : ℕ → ℕ) : ℕ → Module.End ℝ Fock
  | 0 => 1
  | n + 1 => (if b n = 0 then m.a (o n) * m.c (o n) else m.a (o n)) * chi b n
theorem chi_s (b n u) : chi m o b (n + 1) u = if b n = 0 then m.a (o n) (m.c (o n) (chi m o b n u)) else m.a (o n) (chi m o b n u) := by
  rw [chi]; /-> ⊢ ((if b n = 0 then m.a (o n) * m.c (o n) else m.a (o n)) * chi m o b n) u = … -/ split_ifs <;> rfl
theorem chi_cg {b b' : ℕ → ℕ} {n} (h : ∀ j < n, b j = b' j) : chi m o b n = chi m o b' n := by
  induction n with
  --> h : ∀ j < 0, b j = b' j  ⊢ chi m o b 0 = chi m o b' 0
  | zero => rfl
  --> ih : (∀ j < n, b j = b' j) → chi m o b n = chi m o b' n;  h : ∀ j < n + 1, b j = b' j
  --> ⊢ chi m o b (n + 1) = chi m o b' (n + 1)
  | succ n ih => rw [chi, chi, h n (by omega), ih fun j hj => h j (by omega)]
theorem chi_anti {b : ℕ → ℕ} (hb : ∀ j, b j < 2) (X : Module.End ℝ Fock) (n) (ha : ∀ j < n, ∀ u, m.a (o j) (X u) = -X (m.a (o j) u))
    (hc : ∀ j < n, ∀ u, m.c (o j) (X u) = -X (m.c (o j) u)) (u) : chi m o b n (X u) = (-1 : ℝ) ^ (∑ j ∈ range n, b j) • X (chi m o b n u) := by
  induction n with
  --> ha : ∀ j < 0, ∀ (u : Fock), (m.a (o j)) (X u) = -X ((m.a (o j)) u)
  --> hc : ∀ j < 0, ∀ (u : Fock), (m.c (o j)) (X u) = -X ((m.c (o j)) u)
  --> ⊢ (chi m o b 0) (X u) = ((-1) ^ ∑ j ∈ range 0, b j) • X ((chi m o b 0) u)
  | zero => simp [chi]
  | succ n ih =>
    --> ih : (∀ j < n, ∀ (u : Fock), (m.a (o j)) (X u) = -X ((m.a (o j)) u)) → (∀ j < n, ∀ (u : Fock), (m.c (o j)) (X u) = -X ((m.c (o j)) u)) → (chi m o b n) (X u) = ((-1) ^ ∑ j ∈ range n, b j) • X ((chi m o b n) u)
    --> ha : ∀ j < n + 1, ∀ (u : Fock), (m.a (o j)) (X u) = -X ((m.a (o j)) u)
    --> hc : ∀ j < n + 1, ∀ (u : Fock), (m.c (o j)) (X u) = -X ((m.c (o j)) u)
    --> ⊢ (chi m o b (n + 1)) (X u) = ((-1) ^ ∑ j ∈ range (n + 1), b j) • X ((chi m o b (n + 1)) u)
    rw [chi_s, chi_s, ih (fun j hj => ha j (by omega)) (fun j hj => hc j (by omega)), sum_range_succ]
    --> ⊢ (if b n = 0 then (m.a (o n)) ((m.c (o n)) (((-1) ^ ∑ j ∈ range n, b j) • X ((chi m o b n) u))) else (m.a (o n)) (((-1) ^ ∑ j ∈ range n, b j) • X ((chi m o b n) u))) = (-1) ^ (∑ x ∈ range n, b x + b n) • X (if b n = 0 then (m.a (o n)) ((m.c (o n)) ((chi m o b n) u)) else (m.a (o n)) ((chi m o b n) u))
    obtain h | h : b n = 0 ∨ b n = 1 := by have := hb n; /-> this : b n < 2 -/ omega
    all_goals simp [h, ha n (by omega), hc n (by omega), pow_succ]
theorem chi_ext {b b' : ℕ → ℕ} {i n u w} {t : ℝ} (hi : i + 1 ≤ n) (h : ∀ j < n, j = i ∨ b j = b' j) (e : chi m o b (i + 1) u = t • chi m o b' (i + 1) w) :
    chi m o b n u = t • chi m o b' n w := by
  induction n, hi using Nat.le_induction with
  --> h : ∀ j < i + 1, j = i ∨ b j = b' j  ⊢ (chi m o b (i + 1)) u = t • (chi m o b' (i + 1)) w
  | base => exact e
  --> hn : i + 1 ≤ n;  ih : (∀ j < n, j = i ∨ b j = b' j) → (chi m o b n) u = t • (chi m o b' n) w
  --> h : ∀ j < n + 1, j = i ∨ b j = b' j  ⊢ (chi m o b (n + 1)) u = t • (chi m o b' (n + 1)) w
  | succ n hn ih => rw [chi_s, chi_s, ih fun j hj => h j (by omega), (h n (by omega)).resolve_left (by omega)]; /-> ⊢ (if b' n = 0 then (m.a (o n)) ((m.c (o n)) (t • (chi m o b' n) w)) else (m.a (o n)) (t • (chi m o b' n) w)) = t • if b' n = 0 then (m.a (o n)) ((m.c (o n)) ((chi m o b' n) w)) else (m.a (o n)) ((chi m o b' n) w) -/ split_ifs <;> simp
theorem so_z {x : Fock} (h : x = -x) : x = 0 := by
  have : (2 : ℝ) • x = 0 := by rw [two_smul]; exact eq_neg_iff_add_eq_zero.1 h
  simpa using this
theorem so_ac {p q} (h : p ≠ q) (u) : m.a p (m.c q u) = -m.c q (m.a p u) := by simp [m.ac, SpinOrbitals.δ, h]
theorem so_ca {p q} (h : p ≠ q) (u) : m.c p (m.a q u) = -m.a q (m.c p u) := by rw [so_ac m h.symm, neg_neg]
theorem so_aca (p u) : m.a p (m.c p (m.a p u)) = m.a p u := by simp [m.ac, SpinOrbitals.δ, so_z (m.aa p p u)]
theorem so_cp (p u w) : ⟪m.a p (m.c p u), m.a p (m.c p w)⟫ᵣ + ⟪m.a p u, m.a p w⟫ᵣ = ⟪u, w⟫ᵣ := by
  have h (u w) : ⟪u, m.c p w⟫ᵣ = ⟪m.a p u, w⟫ᵣ := by rw [real_inner_comm, m.adjoint, real_inner_comm]
  rw [m.ac p p u, inner_sub_left, m.adjoint, so_z (m.aa p p _)]; /-> ⊢ inner ℝ (SpinOrbitals.δ p p • u) ((m.a p) ((m.c p) w)) - inner ℝ ((m.a p) u) 0 + inner ℝ ((m.a p) u) ((m.a p) w) = inner ℝ u w -/ simp [m.ac, SpinOrbitals.δ, inner_sub_right, h]
theorem so_ea {s u} {k : ℝ} (h : m.total s u = k • u) (p) : m.total s (m.a p u) = (k - SpinOrbitals.δ (σ p) s) • m.a p u := by
  rw [m.total_a, h, map_smul, sub_smul]
theorem so_ec {s u} {k : ℝ} (h : m.total s u = k • u) (p) : m.total s (m.c p u) = (k + SpinOrbitals.δ (σ p) s) • m.c p u := by
  rw [m.total_c, h, map_smul, add_smul]
theorem chi_tot {b : ℕ → ℕ} (hb : ∀ j, b j < 2) {s u} {k : ℝ} (h : m.total s u = k • u) (n) :
    m.total s (chi m o b n u) = (k - (∑ i ∈ range n, if σ (o i) = s then b i else 0 : ℕ)) • chi m o b n u := by
  induction n with
  --> ⊢ (m.total s) ((chi m o b 0) u) = (k - ↑(∑ i ∈ range 0, if σ (o i) = s then b i else 0)) • (chi m o b 0) u
  | zero => simpa [chi]
  | succ n ih =>
    --> ih : (m.total s) ((chi m o b n) u) = (k - ↑(∑ i ∈ range n, if σ (o i) = s then b i else 0)) • (chi m o b n) u
    --> ⊢ (m.total s) ((chi m o b (n + 1)) u) = (k - ↑(∑ i ∈ range (n + 1), if σ (o i) = s then b i else 0)) • (chi m o b (n + 1)) u
    rw [chi_s, sum_range_succ, Nat.cast_add, ← sub_sub]
    --> ⊢ (m.total s) (if b n = 0 then (m.a (o n)) ((m.c (o n)) ((chi m o b n) u)) else (m.a (o n)) ((chi m o b n) u)) = (k - ↑(∑ x ∈ range n, if σ (o x) = s then b x else 0) - ↑(if σ (o n) = s then b n else 0)) • if b n = 0 then (m.a (o n)) ((m.c (o n)) ((chi m o b n) u)) else (m.a (o n)) ((chi m o b n) u)
    obtain h | h : b n = 0 ∨ b n = 1 := by have := hb n; omega
    · rw [if_pos h, so_ea m (so_ec m ih _)]; /-> ⊢ (k - ↑(∑ i ∈ range n, if σ (o i) = s then b i else 0) + SpinOrbitals.δ (σ (o n)) s - SpinOrbitals.δ (σ (o n)) s) • … = … • … -/ simp [h]
    · rw [if_neg (by omega), so_ea m ih]; /-> ⊢ (k - ↑(∑ i ∈ range n, if σ (o i) = s then b i else 0) - SpinOrbitals.δ (σ (o n)) s) • (m.a (o n)) ((chi m o b n) u) = … • (m.a (o n)) ((chi m o b n) u) -/ simp [h, SpinOrbitals.δ]
theorem so_num (ho : o.Injective) {s u} {k : ℝ} (hs : ∀ v, σ (o v) = s) (h : m.total s u = k • u) (n) : ∑ v ∈ range n, ⟪m.a (o v) u, m.a (o v) u⟫ᵣ ≤ k * ⟪u, u⟫ᵣ := by
  have := m.le_total s ((range n).image o) u (by simp [hs])
  --> this : ∑ p ∈ image o (range n), inner ℝ ((m.a p) u) ((m.a p) u) ≤ inner ℝ u ((m.total s) u)
  rwa [sum_image ho.injOn, h, real_inner_smul_right] at this
theorem so_pl (ho : o.Injective) (u n) (τ : ℕ → ℝ) : ⟪∑ v ∈ range n, τ v • m.a (o v) u, ∑ v ∈ range n, τ v • m.a (o v) u⟫ᵣ ≤ (∑ v ∈ range n, τ v * τ v) * ⟪u, u⟫ᵣ := by
  have h (p q) : ⟪m.c (o p) u, m.c (o q) u⟫ᵣ = (if p = q then ⟪u, u⟫ᵣ else 0) - ⟪m.a (o p) u, m.a (o q) u⟫ᵣ := by
    rw [m.adjoint, real_inner_comm, m.ac, inner_sub_left, m.adjoint, real_inner_smul_left]; /-> ⊢ SpinOrbitals.δ (o p) (o q) * inner ℝ u u - … = (if p = q then inner ℝ u u else 0) - inner ℝ ((m.a (o p)) u) ((m.a (o q)) u) -/ simp only [SpinOrbitals.δ, ho.eq_iff, ite_mul, one_mul, zero_mul]
  have := real_inner_self_nonneg (x := ∑ v ∈ range n, τ v • m.c (o v) u)
  --> this : 0 ≤ inner ℝ (∑ v ∈ range n, τ v • (m.c (o v)) u) (∑ v ∈ range n, τ v • (m.c (o v)) u)
  simp +contextual only [sum_inner, inner_sum, real_inner_smul_left, real_inner_smul_right, h, mul_sub, sum_sub_distrib, mul_ite, mul_zero, sum_ite_eq, sum_ite_eq', if_true, sub_nonneg, sum_mul, mul_assoc] at this ⊢
  --> this : ∑ x ∈ range n, ∑ x_1 ∈ range n, τ x * (τ x_1 * inner ℝ ((m.a (o x_1)) u) ((m.a (o x)) u)) ≤ ∑ x ∈ range n, τ x * (τ x * inner ℝ u u)
  --> ⊢ ∑ x ∈ range n, ∑ x_1 ∈ range n, τ x * (τ x_1 * inner ℝ ((m.a (o x_1)) u) ((m.a (o x)) u)) ≤ ∑ x ∈ range n, τ x * (τ x * inner ℝ u u)
  exact this
end
abbrev SO (up : ℕ) := SpinOrbitals (· % 2) (spinCount 7 up)
def io (n i : ℕ) := 2 * b_ob n i + b_sp n i
theorem io_i (n) : (io n).Injective := fun i j => by unfold io b_ob b_sp; /-> ⊢ (((2 * if i < n then i else i - n) + if i < n then 0 else 1) = (2 * if j < n then j else j - n) + if j < n then 0 else 1) → i = j -/ split_ifs <;> omega
theorem io_s (n i) : io n i % 2 = b_sp n i := by unfold io b_sp; /-> ⊢ (2 * b_ob n i + if i < n then 0 else 1) % 2 = if i < n then 0 else 1 -/ split_ifs <;> omega
theorem bit2 (I j) : b_bit I j < 2 := Nat.mod_lt _ (by omega)
variable {up : ℕ} (m : SO up) (n : ℕ)
def Ch (I : ℕ) := chi m (io n) (b_bit I) (n + 4)
def Vi (s v : ℕ) := m.a (2 * (b_ns n s + v) + s)
theorem Ch_V (I s) (hs : s < 2) : ∃ e : ℝ, e * e = 1 ∧ ∀ v u, Ch m n I (Vi m n s v u) = Vi m n s v (e • Ch m n I u) := by
  refine ⟨(-1) ^ b_pc I (n + 4), by simp [← mul_pow], fun v u => ?_⟩
  --> v : ℕ;  u : Fock  ⊢ (Ch m n I) ((Vi m n s v) u) = (Vi m n s v) ((-1) ^ b_pc I (n + 4) • (Ch m n I) u)
  rw [map_smul]; refine chi_anti m _ (bit2 I) _ _ (fun _ _ _ => m.aa ..) (fun j hj _ => so_ca m ?_ _) _
  --> j : ℕ;  hj : j < n + 4  ⊢ io n j ≠ 2 * (b_ns n s + v) + s
  unfold io b_ob b_sp b_ns; /-> ⊢ ((2 * if j < n then j else j - n) + if j < n then 0 else 1) ≠ 2 * ((if s = 0 then n else 4) + v) + s -/ split_ifs <;> omega
theorem Ch_t (I) {s u} {k : ℝ} (h : m.total s u = k • u) : m.total s (Ch m n I u) = (k - b_nn n I s) • Ch m n I u := by
  have := chi_tot m (io n) (bit2 I) h (n + 4); simp only [io_s] at this; /-> this : (m.total s) ((chi m (io n) (b_bit I) (n + 4)) u) = (k - ↑(∑ x ∈ range (n + 4), if b_sp n x = s then b_bit I x else 0)) • (chi m (io n) (b_bit I) (n + 4)) u -/ exact this
theorem Ch_num (I) {s u} (hs : s < 2) {k : ℝ} (h : m.total s u = k • u) (N) :
    ∑ v ∈ range N, ⟪Ch m n I (Vi m n s v u), Ch m n I (Vi m n s v u)⟫ᵣ ≤ (k - b_nn n I s) * ⟪Ch m n I u, Ch m n I u⟫ᵣ := by
  obtain ⟨e, h1, h2⟩ := Ch_V m n I s hs
  --> e : ℝ;  h1 : e * e = 1
  --> h2 : ∀ (v : ℕ) (u : Fock), (Ch m n I) ((Vi m n s v) u) = (Vi m n s v) (e • (Ch m n I) u)
  simp only [h2, map_smul, real_inner_smul_left, real_inner_smul_right, ← mul_assoc, h1, one_mul]
  --> ⊢ ∑ x ∈ range N, inner ℝ ((Vi m n s x) ((Ch m n I) u)) ((Vi m n s x) ((Ch m n I) u)) ≤ …
  exact so_num m (fun v => 2 * (b_ns n s + v) + s) (fun _ _ => by simp) (fun _ => by omega) (Ch_t m n I h) N
theorem Ch_pl (I) {s} (hs : s < 2) (u N) (τ : ℕ → ℝ) : ⟪∑ v ∈ range N, τ v • Ch m n I (Vi m n s v u), ∑ v ∈ range N, τ v • Ch m n I (Vi m n s v u)⟫ᵣ ≤
    (∑ v ∈ range N, τ v * τ v) * ⟪Ch m n I u, Ch m n I u⟫ᵣ := by
  obtain ⟨e, h1, h2⟩ := Ch_V m n I s hs
  --> e : ℝ;  h1 : e * e = 1
  --> h2 : ∀ (v : ℕ) (u : Fock), (Ch m n I) ((Vi m n s v) u) = (Vi m n s v) (e • (Ch m n I) u)
  simp only [h2]; refine (so_pl m (fun v => 2 * (b_ns n s + v) + s) (fun _ _ => by simp) _ N τ).trans_eq ?_
  --> ⊢ (∑ v ∈ range N, τ v * τ v) * inner ℝ (e • (Ch m n I) u) (e • (Ch m n I) u) = …
  rw [real_inner_smul_left, real_inner_smul_right, ← mul_assoc e, h1, one_mul]
theorem nul {x : Fock} (h : ⟪x, x⟫ᵣ ≤ 0) (y) : ⟪x, y⟫ᵣ = 0 := by
  have := real_inner_mul_inner_self_le x y
  --> this : inner ℝ x y * inner ℝ x y ≤ inner ℝ x x * inner ℝ y y
  have := mul_nonpos_of_nonpos_of_nonneg h (real_inner_self_nonneg (x := y))
  --> this : inner ℝ x x * inner ℝ y y ≤ 0
  exact mul_self_eq_zero.1 (le_antisymm (by linarith) (mul_self_nonneg _))
theorem Ch_vl {I y} (h : ⟪Ch m n I m.Ψ, y⟫ᵣ ≠ 0) (s) (hs : s < 2) : b_nn n I s ≤ spinCount 7 up s := by
  have := Ch_num m n I hs (m.total_Ψ s) 0
  --> this : ∑ v ∈ range 0, inner ℝ ((Ch m n I) ((Vi m n s v) m.Ψ)) ((Ch m n I) ((Vi m n s v) m.Ψ)) ≤ (↑(spinCount 7 up s) - ↑(b_nn n I s)) * inner ℝ ((Ch m n I) m.Ψ) ((Ch m n I) m.Ψ)
  contrapose! h; rw [← Nat.cast_lt (α := ℝ)] at h; rw [sum_range_zero] at this
  --> this : 0 ≤ (↑(spinCount 7 up s) - ↑(b_nn n I s)) * inner ℝ ((Ch m n I) m.Ψ) ((Ch m n I) m.Ψ)
  --> h : ↑(spinCount 7 up s) < ↑(b_nn n I s)  ⊢ inner ℝ ((Ch m n I) m.Ψ) y = 0
  exact nul (by nlinarith) _
theorem Ch_or {I J} (h : ⟪Ch m n I m.Ψ, Ch m n J m.Ψ⟫ᵣ ≠ 0) (s) : b_nn n J s = b_nn n I s := by
  have := m.total_symm s (Ch m n I m.Ψ) (Ch m n J m.Ψ)
  --> this : inner ℝ ((m.total s) ((Ch m n I) m.Ψ)) ((Ch m n J) m.Ψ) = inner ℝ ((Ch m n I) m.Ψ) ((m.total s) ((Ch m n J) m.Ψ))
  rw [Ch_t m n I (m.total_Ψ s), Ch_t m n J (m.total_Ψ s), real_inner_smul_left, real_inner_smul_right] at this
  --> this : (↑(spinCount 7 up s) - ↑(b_nn n I s)) * inner ℝ ((Ch m n I) m.Ψ) ((Ch m n J) m.Ψ) = (↑(spinCount 7 up s) - ↑(b_nn n J s)) * inner ℝ ((Ch m n I) m.Ψ) ((Ch m n J) m.Ψ)
  simpa using (mul_right_cancel₀ h this).symm
variable {n} (H : Bk.Facts) (hn : n ≤ 8)
include H hn
theorem Ch_a {I i} (hI : I < 4096) (hi : i < n + 4) (u) : Ch m n I (m.a (io n i) u) = b_sa I i • Ch m n (b_fl I i) u := by
  obtain ⟨-, h1, h2⟩ := H.1 I hI i (by omega)
  --> h1 : b_bit (b_fl I i) i + b_bit I i = 1;  h2 : ∀ j < 12, j = i ∨ b_bit I j = b_bit (b_fl I i) j
  refine chi_ext m _ hi (fun j hj => h2 j (by omega)) ?_
  --> ⊢ (chi m (io n) (b_bit I) (i + 1)) ((m.a (io n i)) u) = b_sa I i • (chi m (io n) (b_bit (b_fl I i)) (i + 1)) u
  rw [chi_s, chi_s, chi_anti m _ (bit2 I) _ _ (fun _ _ _ => m.aa ..) (fun j hj _ => so_ca m ((io_i n).ne hj.ne) _), chi_cg m _ fun j hj => (h2 j (by omega)).resolve_left (Nat.ne_of_lt hj), b_sa, b_pc]
  split_ifs <;> first | omega | simp [so_aca, so_z (m.aa _ _ _)]
theorem Ch_c {I i} (hI : I < 4096) (hi : i < n + 4) (u) : Ch m n I (m.c (io n i) u) = b_sc I i • Ch m n (b_fl I i) u := by
  obtain ⟨-, h1, h2⟩ := H.1 I hI i (by omega)
  --> h1 : b_bit (b_fl I i) i + b_bit I i = 1;  h2 : ∀ j < 12, j = i ∨ b_bit I j = b_bit (b_fl I i) j
  refine chi_ext m _ hi (fun j hj => h2 j (by omega)) ?_
  --> ⊢ (chi m (io n) (b_bit I) (i + 1)) ((m.c (io n i)) u) = b_sc I i • (chi m (io n) (b_bit (b_fl I i)) (i + 1)) u
  rw [chi_s, chi_s, chi_anti m _ (bit2 I) _ _ (fun j hj _ => so_ac m ((io_i n).ne hj.ne) _) (fun _ _ _ => m.cc ..), chi_cg m _ fun j hj => (h2 j (by omega)).resolve_left (Nat.ne_of_lt hj), b_sc, b_pc]
  split_ifs <;> first | omega | simp [so_z (m.cc _ _ _)]
theorem Ch_cp (u w) : ⟪u, w⟫ᵣ = ∑ I ∈ range (2 ^ (n + 4)), ⟪Ch m n I u, Ch m n I w⟫ᵣ := by
  suffices ∀ k ≤ 12, ⟪u, w⟫ᵣ = ∑ I ∈ range (2 ^ k), ⟪chi m (io n) (b_bit I) k u, chi m (io n) (b_bit I) k w⟫ᵣ from this _ (by omega)
  --> ⊢ ∀ k ≤ 12, inner ℝ u w = ∑ I ∈ range (2 ^ k), inner ℝ ((chi m (io n) (b_bit I) k) u) ((chi m (io n) (b_bit I) k) w)
  intro k hk; induction k with
  --> hk : 0 ≤ 12
  --> ⊢ inner ℝ u w = ∑ I ∈ range (2 ^ 0), inner ℝ ((chi m (io n) (b_bit I) 0) u) ((chi m (io n) (b_bit I) 0) w)
  | zero => simp [chi]
  | succ k ih =>
    --> k : ℕ
    --> ih : k ≤ 12 → inner ℝ u w = ∑ I ∈ range (2 ^ k), inner ℝ ((chi m (io n) (b_bit I) k) u) ((chi m (io n) (b_bit I) k) w)
    --> hk : k + 1 ≤ 12
    --> ⊢ inner ℝ u w = ∑ I ∈ range (2 ^ (k + 1)), inner ℝ ((chi m (io n) (b_bit I) (k + 1)) u) ((chi m (io n) (b_bit I) (k + 1)) w)
    rw [ih (by omega), pow_succ, mul_two, sum_range_add, ← sum_add_distrib]; refine sum_congr rfl fun I hI => ?_
    --> I : ℕ;  hI : I ∈ range (2 ^ k)
    --> ⊢ inner ℝ ((chi m (io n) (b_bit I) k) u) ((chi m (io n) (b_bit I) k) w) = … + inner ℝ ((chi m (io n) (b_bit (2 ^ k + I)) (k + 1)) u) ((chi m (io n) (b_bit (2 ^ k + I)) (k + 1)) w)
    obtain ⟨h1, h2, h3⟩ := H.2.1 k hk I (mem_range.1 hI)
    --> h1 : b_bit I k = 0;  h2 : b_bit (2 ^ k + I) k = 1;  h3 : ∀ j < k, b_bit (2 ^ k + I) j = b_bit I j
    simp [chi_s, h1, h2, chi_cg m _ h3, so_cp]
omit H in
theorem lt4096 {I} (h : I < 2 ^ (n + 4)) : I < 4096 := h.trans_le (Nat.pow_le_pow_right (n := 2) (j := 12) (by omega) (by omega))
theorem Ch_n {i} (hi : i < n + 4) (u w) : ⟪m.a (io n i) u, m.a (io n i) w⟫ᵣ = ∑ I ∈ range (2 ^ (n + 4)), b_bit I i * ⟪Ch m n I u, Ch m n I w⟫ᵣ := by
  rw [← m.adjoint, Ch_cp m H hn]; refine sum_congr rfl fun I hI => ?_
  --> I : ℕ;  hI : I ∈ range (2 ^ (n + 4))
  --> ⊢ inner ℝ ((Ch m n I) ((m.c (io n i)) ((m.a (io n i)) u))) ((Ch m n I) w) = …
  have hI := lt4096 hn (mem_range.1 hI)
  --> hI : I < 4096
  obtain ⟨h0, h1, h2⟩ := H.1 I hI i (by omega)
  --> h0 : b_fl I i < 4096;  h1 : b_bit (b_fl I i) i + b_bit I i = 1
  --> h2 : ∀ j < 12, j = i ∨ b_bit I j = b_bit (b_fl I i) j
  obtain ⟨h3, h4⟩ := H.2.2.1 I hI i (by omega)
  --> h3 : b_fl (b_fl I i) i = I;  h4 : b_pc (b_fl I i) i = b_pc I i
  rw [Ch_c m H hn hI hi, Ch_a m H hn h0 hi, h3, smul_smul, real_inner_smul_left, b_sa, b_sc, h4]
  --> ⊢ ((if b_bit I i = 0 then 0 else (-1) ^ b_pc I i) * if b_bit (b_fl I i) i = 0 then (-1) ^ b_pc I i else 0) * … = ↑(b_bit I i) * inner ℝ ((Ch m n I) u) ((Ch m n I) w)
  obtain ⟨a, b⟩ | ⟨a, b⟩ := Nat.add_eq_one_iff.1 h1 <;> simp [a, b, ← mul_pow]
end QM
end
end

-- Module Bm
section
noncomputable section
namespace QM
open Finset Real MeasureTheory Numerics
def qf (n n' : ℕ) (A : ℕ → ℕ → ℝ) (u w : ℕ → Fock) : ℝ := ∑ i ∈ range n, ∑ j ∈ range n', A i j * ⟪u i, w j⟫ᵣ
theorem yng {t : ℝ} (h : 0 < t) (x y : Fock) : 0 ≤ t * ⟪x, x⟫ᵣ + 2 * ⟪x, y⟫ᵣ + ⟪y, y⟫ᵣ / t := by
  refine (div_nonneg (real_inner_self_nonneg (x := t • x + y)) h.le).trans_eq ?_
  simp only [real_inner_add_add_self, real_inner_smul_left, real_inner_smul_right]; field_simp
theorem db0 {n L} (z u : ℕ → Fock) (T : ℕ → ℕ → ℝ) {t k : ℝ} (h : 0 < t) (hz : ∑ w ∈ range n, ⟪z w, z w⟫ᵣ ≤ k) :
    0 ≤ t * k + 2 * qf n L (fun w l => T l w) z u + qf L L (fun l l' => (∑ w ∈ range n, T l w * T l' w) / t) u u := by
  have := sum_nonneg fun w (_ : w ∈ range n) => yng h (z w) (∑ l ∈ range L, T l w • u l)
  --> this : 0 ≤ ∑ i ∈ range n, (t * inner ℝ (z i) (z i) + 2 * inner ℝ (z i) (∑ l ∈ range L, T l i • u l) + inner ℝ (∑ l ∈ range L, T l i • u l) (∑ l ∈ range L, T l i • u l) / t)
  rw [sum_add_distrib, sum_add_distrib, ← mul_sum, ← mul_sum] at this
  --> this : 0 ≤ t * ∑ i ∈ range n, inner ℝ (z i) (z i) + 2 * ∑ i ∈ range n, … + ∑ x ∈ range n, inner ℝ (∑ l ∈ range L, T l x • u l) (∑ l ∈ range L, T l x • u l) / t
  refine this.trans (add_le_add (add_le_add (by gcongr) (le_of_eq ?_)) (le_of_eq ?_))
  --> ⊢ 2 * ∑ i ∈ range n, inner ℝ (z i) (∑ l ∈ range L, T l i • u l) = 2 * qf n L (fun w l => T l w) z u
  · simp only [qf, inner_sum, real_inner_smul_right]
  --> ⊢ ∑ x ∈ range n, inner ℝ (∑ l ∈ range L, T l x • u l) (∑ l ∈ range L, T l x • u l) / t = …
  · simp only [sum_inner]; simp only [qf, inner_sum, real_inner_smul_right, real_inner_smul_left, sum_div, sum_mul, mul_sum]
    --> ⊢ ∑ x ∈ range n, ∑ x_1 ∈ range L, ∑ i ∈ range L, T i x * (T x_1 x * inner ℝ (u x_1) (u i)) / t = ∑ x ∈ range L, ∑ x_1 ∈ range L, ∑ i ∈ range n, T x i * T x_1 i / t * inner ℝ (u x) (u x_1)
    rw [sum_comm]; scg; rw [sum_comm]; scg; /-> x✝⁴ : x✝⁵ ∈ range L;  x✝² : x✝³ ∈ range L;  x✝ : x✝¹ ∈ range n  ⊢ T x✝³ x✝¹ * (T x✝⁵ x✝¹ * inner ℝ (u x✝⁵) (u x✝³)) / t = T x✝⁵ x✝¹ * T x✝³ x✝¹ / t * inner ℝ (u x✝⁵) (u x✝³) -/ ring
theorem db1 {n} (z : ℕ → Fock) (u : Fock) (T : ℕ → ℝ) {t k : ℝ} (h : 0 < t) (hk : 0 ≤ k)
    (hz : ⟪∑ w ∈ range n, T w • z w, ∑ w ∈ range n, T w • z w⟫ᵣ ≤ (∑ w ∈ range n, T w * T w) * k) :
    0 ≤ t * k + 2 * ∑ w ∈ range n, T w * ⟪z w, u⟫ᵣ + (∑ w ∈ range n, T w * T w) / t * ⟪u, u⟫ᵣ := by
  have e : ∑ w ∈ range n, T w * ⟪z w, u⟫ᵣ = ⟪∑ w ∈ range n, T w • z w, u⟫ᵣ := by simp only [sum_inner, real_inner_smul_left]
  have r0 : 0 ≤ ∑ w ∈ range n, T w * T w := sum_nonneg fun _ _ => mul_self_nonneg _
  rw [e]; generalize ∑ w ∈ range n, T w • z w = x, ∑ w ∈ range n, T w * T w = r at *
  --> x : Fock;  r : ℝ;  hz : inner ℝ x x ≤ r * k;  e : ∑ w ∈ range n, T w * inner ℝ (z w) u = inner ℝ x u
  --> r0 : 0 ≤ r  ⊢ 0 ≤ t * k + 2 * inner ℝ x u + r / t * inner ℝ u u
  obtain rfl | r0 := r0.eq_or_lt
  --> hz : inner ℝ x x ≤ 0 * k;  r0 : 0 ≤ 0  ⊢ 0 ≤ t * k + 2 * inner ℝ x u + 0 / t * inner ℝ u u
  · rw [nul (x := x) (by linarith)]; simp; /-> ⊢ 0 ≤ t * k -/ positivity
  --> r0 : 0 < r
  · refine (yng (div_pos h r0) x u).trans (add_le_add (add_le_add ?_ le_rfl) (le_of_eq (by field_simp)))
    --> ⊢ t / r * inner ℝ x x ≤ t * k
    exact (mul_le_mul_of_nonneg_left hz (div_pos h r0).le).trans_eq (by field_simp)
theorem dbl {N n L md : ℕ} (y u : ℕ → Fock) (z : ℕ → ℕ → Fock) (T : ℕ → ℕ → ℕ → ℝ) (W : ℕ → ℕ → ℝ) (D la : ℕ → ℝ) (ac : ℕ → Prop) [DecidablePred ac] {b k : ℝ}
    (hb : 0 < b) (hD : ∀ v, 0 < D v) (hl : ∀ l, 0 < la l) (hW : ∀ l l', W l l' = ∑ v ∈ range N, (∑ w ∈ range n, T l v w * T l' v w) * (1 / D v))
    (h0 : ∀ v, ∑ w ∈ range n, ⟪z v w, z v w⟫ᵣ ≤ k * ⟪y v, y v⟫ᵣ)
    (h1 : ∀ v (τ : ℕ → ℝ), ⟪∑ w ∈ range n, τ w • z v w, ∑ w ∈ range n, τ w • z v w⟫ᵣ ≤ (∑ w ∈ range n, τ w * τ w) * ⟪y v, y v⟫ᵣ)
    (ha : ∀ l < L, ¬ac l → u l = 0 ∨ ∀ v w, T l v w = 0) :
    0 ≤ (if md = 0 then b * k else ∑ l ∈ range L, if ac l then la l else 0) * ∑ v ∈ range N, D v * ⟪y v, y v⟫ᵣ +
      2 * ∑ v ∈ range N, qf n L (fun w l => T l v w) (z v) u + qf L L (fun l l' => if md = 0 then W l l' / b else if l = l' then W l l / la l else 0) u u := by
  by_cases h : md = 0 <;> simp only [h, if_true, if_false]
  --> h : md = 0  ⊢ 0 ≤ b * k * … + … + qf L L (fun l l' => W l l' / b) u u
  · refine (sum_nonneg fun v (_ : v ∈ range N) => db0 (L := L) (z v) u (T · v) (mul_pos hb (hD v)) (h0 v)).trans_eq ?_
    --> ⊢ ∑ i ∈ range N, (b * D i * (k * inner ℝ (y i) (y i)) + 2 * qf n L (fun w l => T l i w) (z i) u + qf L L (fun l l' => (∑ w ∈ range n, T l i w * T l' i w) / (b * D i)) u u) = …
    simp only [sum_add_distrib, mul_sum]; congr 1
    --> ⊢ ∑ x ∈ range N, b * D x * (k * inner ℝ (y x) (y x)) + ∑ x ∈ range N, 2 * qf n L (fun w l => T l x w) (z x) u = ∑ i ∈ range N, b * k * (D i * inner ℝ (y i) (y i)) + ∑ i ∈ range N, …
    · congr 1; scg; /-> x✝ : x✝¹ ∈ range N  ⊢ b * D x✝¹ * (k * inner ℝ (y x✝¹) (y x✝¹)) = b * k * (D x✝¹ * inner ℝ (y x✝¹) (y x✝¹)) -/ ring
    --> ⊢ ∑ x ∈ range N, qf L L (fun l l' => (∑ w ∈ range n, T l x w * T l' x w) / (b * D x)) u u = qf L L (fun l l' => W l l' / b) u u
    · simp only [qf, hW]; rw [sum_comm]; scg; rw [sum_comm]; scg; rw [sum_div, sum_mul]; scg; /-> x✝⁴ : x✝⁵ ∈ range L;  x✝² : x✝³ ∈ range L;  x✝ : x✝¹ ∈ range N  ⊢ (∑ w ∈ range n, T x✝⁵ x✝¹ w * T x✝³ x✝¹ w) / (b * D x✝¹) * inner ℝ (u x✝⁵) (u x✝³) = (∑ w ∈ range n, T x✝⁵ x✝¹ w * T x✝³ x✝¹ w) * (1 / D x✝¹) / b * inner ℝ (u x✝⁵) (u x✝³) -/ ring
  --> h : ¬md = 0
  --> ⊢ 0 ≤ (∑ l ∈ range L, if ac l then la l else 0) * … + … + qf L L (fun l l' => if l = l' then W l l / la l else 0) u u
  · have this (v) (l) (hL : l ∈ range L) : 0 ≤ (if ac l then la l else 0) * (D v * ⟪y v, y v⟫ᵣ) + 2 * ∑ w ∈ range n, T l v w * ⟪z v w, u l⟫ᵣ + (∑ w ∈ range n, T l v w * T l v w) / (la l * D v) * ⟪u l, u l⟫ᵣ := by
      split_ifs with a
      --> a : ac l  ⊢ 0 ≤ la l * (D v * inner ℝ (y v) (y v)) + … + …
      · rw [← mul_assoc]; /-> ⊢ 0 ≤ la l * D v * inner ℝ (y v) (y v) + … + … -/ exact db1 _ _ _ (mul_pos (hl l) (hD v)) real_inner_self_nonneg (h1 _ _)
      --> a : ¬ac l  ⊢ 0 ≤ 0 * (D v * inner ℝ (y v) (y v)) + … + …
      · obtain a | a := ha l (mem_range.1 hL) a <;> simp [a]
    refine (sum_nonneg fun v (_ : v ∈ range N) => sum_nonneg (this v)).trans_eq ?_
    --> ⊢ ∑ i ∈ range N, ∑ i_1 ∈ range L, ((if ac i_1 then la i_1 else 0) * (D i * inner ℝ (y i) (y i)) + 2 * ∑ w ∈ range n, T i_1 i w * inner ℝ (z i w) (u i_1) + (∑ w ∈ range n, T i_1 i w * T i_1 i w) / (la i_1 * D i) * inner ℝ (u i_1) (u i_1)) = …
    simp only [sum_add_distrib]; congr 1
    --> ⊢ ∑ x ∈ range N, ∑ x_1 ∈ range L, (if ac x_1 then la x_1 else 0) * (D x * inner ℝ (y x) (y x)) + ∑ x ∈ range N, ∑ x_1 ∈ range L, 2 * ∑ w ∈ range n, T x_1 x w * inner ℝ (z x w) (u x_1) = …
    · congr 1
      --> ⊢ ∑ x ∈ range N, ∑ x_1 ∈ range L, (if ac x_1 then la x_1 else 0) * (D x * inner ℝ (y x) (y x)) = (∑ l ∈ range L, if ac l then la l else 0) * ∑ v ∈ range N, D v * inner ℝ (y v) (y v)
      · simp only [← sum_mul, ← mul_sum]
      --> ⊢ ∑ x ∈ range N, ∑ x_1 ∈ range L, 2 * ∑ w ∈ range n, T x_1 x w * inner ℝ (z x w) (u x_1) = 2 * ∑ v ∈ range N, qf n L (fun w l => T l v w) (z v) u
      · simp only [← mul_sum, qf]; congr 1; scg; /-> x✝ : x✝¹ ∈ range N  ⊢ ∑ i ∈ range L, ∑ w ∈ range n, T i x✝¹ w * inner ℝ (z x✝¹ w) (u i) = ∑ x ∈ range n, ∑ x_1 ∈ range L, T x_1 x✝¹ x * inner ℝ (z x✝¹ x) (u x_1) -/ exact sum_comm
    --> ⊢ ∑ x ∈ range N, ∑ x_1 ∈ range L, (∑ w ∈ range n, T x_1 x w * T x_1 x w) / (la x_1 * D x) * inner ℝ (u x_1) (u x_1) = …
    · simp +contextual only [qf, ite_mul, zero_mul, sum_ite_eq, if_true]; rw [sum_comm]; scg; rw [hW, sum_div, sum_mul]; scg; /-> x✝² : x✝³ ∈ range L;  x✝ : x✝¹ ∈ range N  ⊢ (∑ w ∈ range n, T x✝³ x✝¹ w * T x✝³ x✝¹ w) / (la x✝³ * D x✝¹) * inner ℝ (u x✝³) (u x✝³) = (∑ w ∈ range n, T x✝³ x✝¹ w * T x✝³ x✝¹ w) * (1 / D x✝¹) / la x✝³ * inner ℝ (u x✝³) (u x✝³) -/ ring
theorem enum {n N : ℕ} {e p : ℕ → ℕ} (h1 : ∀ r < n, e r < N ∧ p (e r) = r) (F : ℕ → ℝ) (h2 : ∀ x < N, F x ≠ 0 → p x < n ∧ e (p x) = x) :
    ∑ x ∈ range N, F x = ∑ r ∈ range n, F (e r) := by
  symm; refine sum_of_injOn e (fun a ha b hb h => ?_) (fun a ha => ?_) (fun x hx h => ?_) fun _ _ => rfl
  --> a : ℕ;  ha : a ∈ ↑(range n);  b : ℕ;  hb : b ∈ ↑(range n);  h : e a = e b  ⊢ a = b
  · rw [← (h1 a (by simpa using ha)).2, h, (h1 b (by simpa using hb)).2]
  --> a : ℕ;  ha : a ∈ ↑(range n)  ⊢ e a ∈ ↑(range N)
  · simpa using (h1 a (by simpa using ha)).1
  --> x : ℕ;  hx : x ∈ range N;  h : x ∉ e '' ↑(range n)  ⊢ F x = 0
  · by_contra z; have := h2 x (mem_range.1 hx) z; /-> z : ¬F x = 0;  this : p x < n ∧ e (p x) = x  ⊢ False -/ exact h ⟨p x, by simpa using this.1, this.2⟩
theorem enum2 {n N : ℕ} {e p : ℕ → ℕ} (h1 : ∀ r < n, e r < N ∧ p (e r) = r) (F : ℕ → ℕ → ℝ)
    (h2 : ∀ x < N, ∀ y < N, F x y ≠ 0 → (p x < n ∧ e (p x) = x) ∧ p y < n ∧ e (p y) = y) :
    ∑ x ∈ range N, ∑ y ∈ range N, F x y = ∑ r ∈ range n, ∑ s ∈ range n, F (e r) (e s) := by
  rw [enum h1]
  --> ⊢ ∑ r ∈ range n, ∑ y ∈ range N, F (e r) y = ∑ r ∈ range n, ∑ s ∈ range n, F (e r) (e s)
  · exact sum_congr rfl fun r hr => enum h1 _ fun y hy z => (h2 _ (h1 r (mem_range.1 hr)).1 y hy z).2
  --> ⊢ ∀ x < N, ∑ y ∈ range N, F x y ≠ 0 → p x < n ∧ e (p x) = x
  · intro x hx z; obtain ⟨y, hy, z⟩ := exists_ne_zero_of_sum_ne_zero z; /-> x : ℕ;  hx : x < N;  z✝ : ∑ y ∈ range N, F x y ≠ 0;  y : ℕ;  hy : y ∈ range N;  z : F x y ≠ 0 -/ exact (h2 x hx y (mem_range.1 hy) z).1
theorem tst {n na nx : ℕ} {e p : ℕ → ℕ} (H S G : ℕ → ℕ → ℝ) (d : ℕ → ℝ) (y u : ℕ → Fock) (h1 : ∀ r < na, e r < nx ∧ p (e r) = r)
    (h2 : ∀ x < nx, na ≤ p x ∨ e (p x) = x) (h3 : ∀ x < nx, p x < na ∨ u x = 0 ∨ ∀ v < n, S v x = 0)
    (P : psd (n + na) fun i j => if i < n then (if j < n then H i j + (if i = j then d i else 0) else 2 * S i (e (j - n))) else if j < n then 0 else G (i - n) (j - n)) :
    0 ≤ qf n n H y y + ∑ v ∈ range n, d v * ⟪y v, y v⟫ᵣ + 2 * qf n nx S y u + qf nx nx (fun x y => if p x < na ∧ p y < na then G (p x) (p y) else 0) u u := by
  have k (x) (hx : x < nx) (h : p x < na) : p x < na ∧ e (p x) = x := ⟨h, (h2 x hx).resolve_left (by omega)⟩
  have a : qf n nx S y u = qf n na (fun v r => S v (e r)) y (fun r => u (e r)) := sum_congr rfl fun v hv => enum h1 _ fun x hx z => k x hx <| by
    --> v : ℕ;  hv : v ∈ range n;  x : ℕ;  hx : x < nx;  z : S v x * inner ℝ (y v) (u x) ≠ 0  ⊢ p x < na
    obtain h | h | h := h3 x hx
    --> h : p x < na
    exacts [h, (z (by simp [h])).elim, (z (by simp [h v (mem_range.1 hv)])).elim]
  have b : qf nx nx (fun x y => if p x < na ∧ p y < na then G (p x) (p y) else 0) u u = qf na na G (fun r => u (e r)) (fun r => u (e r)) := by
    refine (enum2 h1 _ fun x hx y hy z => ?_).trans (sum_congr rfl fun r hr => sum_congr rfl fun s hs => ?_)
    --> a : qf n nx S y✝ u = qf n na (fun v r => S v (e r)) y✝ fun r => u (e r);  x : ℕ;  hx : x < nx;  y : ℕ
    --> hy : y < nx
    --> z : (fun x y => if p x < na ∧ p y < na then G (p x) (p y) else 0) x y * inner ℝ (u x) (u y) ≠ 0
    --> ⊢ (p x < na ∧ e (p x) = x) ∧ p y < na ∧ e (p y) = y
    · have := (ite_ne_right_iff.1 (left_ne_zero_of_mul z)).1; /-> this : p x < na ∧ p y < na -/ exact ⟨k x hx this.1, k y hy this.2⟩
    --> r : ℕ;  hr : r ∈ range na;  s : ℕ;  hs : s ∈ range na
    --> ⊢ … (e r) (e s) * inner ℝ (u (e r)) (u (e s)) = G r s * inner ℝ ((fun r => u (e r)) r) ((fun r => u (e r)) s)
    · rw [mem_range] at hr hs; /-> hr : r < na;  hs : s < na -/ simp [h1 r hr, h1 s hs, hr, hs]
  refine (Fock.sum_inner_nonneg P fun i => if i < n then y i else u (e (i - n))).trans_eq ?_
  --> ⊢ ∑ i ∈ range (n + na), ∑ j ∈ range (n + na), (if i < n then if j < n then H i j + if i = j then d i else 0 else 2 * S i (e (j - n)) else if j < n then 0 else G (i - n) (j - n)) * inner ℝ (if i < n then y i else u (e (i - n))) (if j < n then y j else u (e (j - n))) = …
  have c {i n : ℕ} (h : i ∈ range n) : i < n := mem_range.1 h
  have c' (i n : ℕ) : ¬n + i < n := by omega
  rw [a, b]; simp only [sum_range_add]; simp +contextual only [c, c', if_true, if_false, Nat.add_sub_cancel_left, add_mul, ite_mul, zero_mul, sum_add_distrib, sum_ite_eq, sum_const_zero, zero_add, qf, mul_sum, mul_assoc]
theorem gth {N nx : ℕ} (tg li : ℕ → ℕ → ℕ) (ct rk : ℕ → ℕ) (sg : ℕ → ℕ → ℝ) (C : ℕ → ℕ → ℕ → ℝ) (Φ : ℕ → Fock)
    (h1 : ∀ I < N, ∀ x < nx, tg I x < N ∧ tg (tg I x) x = I ∧ (sg I x = 0 ∨ rk x < ct (tg I x + N - I) ∧ li (tg I x + N - I) (rk x) = x))
    (h2 : ∀ K < 2 * N, ∀ r < ct K, li K r < nx ∧ rk (li K r) = r) :
    ∑ I ∈ range N, qf nx nx (C I) (fun x => sg I x • Φ (tg I x)) (fun x => sg I x • Φ (tg I x)) =
    qf N N (fun J L => ∑ x ∈ range nx, (fun I => if sg I x = 0 then 0 else sg I x * ∑ r ∈ range (ct (L + N - I)),
      (fun y => if tg I y = L then (if sg I y = 0 then 0 else sg I y * C I x y) else 0) (li (L + N - I) r)) (tg J x)) Φ Φ := by
  have z (a b : ℝ) : (if a = 0 then 0 else a * b) = a * b := by split_ifs with h <;> simp [h]
  simp only [qf, sum_mul, z]; rw [sum_comm]; conv_rhs => enter [2, J]; rw [sum_comm]
  --> ⊢ ∑ y ∈ range nx, ∑ x ∈ range N, ∑ x_1 ∈ range nx, C x y x_1 * inner ℝ (sg x y • Φ (tg x y)) (sg x x_1 • Φ (tg x x_1)) = ∑ J ∈ range N, ∑ y ∈ range nx, ∑ x ∈ range N, (sg (tg J y) y * ∑ x_1 ∈ range (ct (x + N - tg J y)), if tg (tg J y) (li (x + N - tg J y) x_1) = x then sg (tg J y) (li (x + N - tg J y) x_1) * C (tg J y) y (li (x + N - tg J y) x_1) else 0) * inner ℝ (Φ J) (Φ x)
  conv_rhs => rw [sum_comm]
  --> ⊢ … = ∑ y ∈ range nx, ∑ x ∈ range N, ∑ x_1 ∈ range N, (sg (tg x y) y * ∑ x_2 ∈ range (ct (x_1 + N - tg x y)), if tg (tg x y) (li (x_1 + N - tg x y) x_2) = x_1 then sg (tg x y) (li (x_1 + N - tg x y) x_2) * C (tg x y) y (li (x_1 + N - tg x y) x_2) else 0) * inner ℝ (Φ x) (Φ x_1)
  refine sum_congr rfl fun x hx => ?_; rw [mem_range] at hx
  --> x : ℕ;  hx : x < nx
  --> ⊢ ∑ x_1 ∈ range N, ∑ x_2 ∈ range nx, C x_1 x x_2 * inner ℝ (sg x_1 x • Φ (tg x_1 x)) (sg x_1 x_2 • Φ (tg x_1 x_2)) = ∑ x_1 ∈ range N, ∑ x_2 ∈ range N, (sg (tg x_1 x) x * ∑ x_3 ∈ range (ct (x_2 + N - tg x_1 x)), if tg (tg x_1 x) (li (x_2 + N - tg x_1 x) x_3) = x_2 then sg (tg x_1 x) (li (x_2 + N - tg x_1 x) x_3) * C (tg x_1 x) x (li (x_2 + N - tg x_1 x) x_3) else 0) * inner ℝ (Φ x_1) (Φ x_2)
  have k (I) (hI : I < N) := And.intro (h1 I hI x hx).1 (h1 I hI x hx).2.1
  --> k : ∀ I < N, tg I x < N ∧ tg (tg I x) x = I
  symm; rw [enum (e := (tg · x)) (p := (tg · x)) k _ fun I hI _ => k I hI]
  --> ⊢ ∑ r ∈ range N, ∑ x_1 ∈ range N, (sg (tg (tg r x) x) x * ∑ x_2 ∈ range (ct (x_1 + N - tg (tg r x) x)), if tg (tg (tg r x) x) (li (x_1 + N - tg (tg r x) x) x_2) = x_1 then sg (tg (tg r x) x) (li (x_1 + N - tg (tg r x) x) x_2) * C (tg (tg r x) x) x (li (x_1 + N - tg (tg r x) x) x_2) else 0) * inner ℝ (Φ (tg r x)) (Φ x_1) = …
  refine sum_congr rfl fun I hI => ?_; rw [mem_range] at hI; simp only [(k I hI).2]
  --> I : ℕ;  hI : I < N
  --> ⊢ ∑ x_1 ∈ range N, (sg I x * ∑ x_2 ∈ range (ct (x_1 + N - I)), if tg I (li (x_1 + N - I) x_2) = x_1 then sg I (li (x_1 + N - I) x_2) * C I x (li (x_1 + N - I) x_2) else 0) * inner ℝ (Φ (tg I x)) (Φ x_1) = ∑ x_1 ∈ range nx, C I x x_1 * inner ℝ (sg I x • Φ (tg I x)) (sg I x_1 • Φ (tg I x_1))
  trans ∑ L ∈ range N, sg I x * (∑ y ∈ range nx, if tg I y = L then sg I y * C I x y else 0) * ⟪Φ (tg I x), Φ L⟫ᵣ
  --> ⊢ … = ∑ L ∈ range N, (sg I x * ∑ y ∈ range nx, if tg I y = L then sg I y * C I x y else 0) * inner ℝ (Φ (tg I x)) (Φ L)
  · refine sum_congr rfl fun L hL => ?_; rw [mem_range] at hL
    --> L : ℕ;  hL : L < N
    --> ⊢ (sg I x * ∑ x_1 ∈ range (ct (L + N - I)), if tg I (li (L + N - I) x_1) = L then sg I (li (L + N - I) x_1) * C I x (li (L + N - I) x_1) else 0) * inner ℝ (Φ (tg I x)) (Φ L) = …
    rw [enum (h2 (L + N - I) (by omega)) (fun y => if tg I y = L then sg I y * C I x y else 0)]
    --> ⊢ ∀ x_1 < nx, (if tg I x_1 = L then sg I x_1 * C I x x_1 else 0) ≠ 0 → rk x_1 < ct (L + N - I) ∧ li (L + N - I) (rk x_1) = x_1
    intro y hy z0; obtain ⟨rfl, z⟩ := ite_ne_right_iff.1 z0; /-> y : ℕ;  hy : y < nx;  z : sg I y * C I x y ≠ 0;  hL : tg I y < N;  z0 : (if tg I y = tg I y then sg I y * C I x y else 0) ≠ 0  ⊢ rk y < ct (tg I y + N - I) ∧ li (tg I y + N - I) (rk y) = y -/ exact (h1 I hI y hy).2.2.resolve_left (left_ne_zero_of_mul z)
  --> ⊢ ∑ L ∈ range N, (sg I x * ∑ y ∈ range nx, if tg I y = L then sg I y * C I x y else 0) * inner ℝ (Φ (tg I x)) (Φ L) = …
  · simp only [mul_sum, sum_mul]; rw [sum_comm]; refine sum_congr rfl fun y hy => ?_
    --> y : ℕ;  hy : y ∈ range nx
    --> ⊢ ∑ x_1 ∈ range N, (sg I x * if tg I y = x_1 then sg I y * C I x y else 0) * inner ℝ (Φ (tg I x)) (Φ x_1) = C I x y * inner ℝ (sg I x • Φ (tg I x)) (sg I y • Φ (tg I y))
    simp [(h1 I hI y (mem_range.1 hy)).1, real_inner_smul_left, real_inner_smul_right]; /-> ⊢ sg I x * (sg I y * C I x y) * inner ℝ (Φ (tg I x)) (Φ (tg I y)) = C I x y * (sg I y * (sg I x * inner ℝ (Φ (tg I x)) (Φ (tg I y)))) -/ ring
theorem blks {N nb : ℕ} (A : ℕ → ℕ → ℝ) (Φ : ℕ → Fock) (bl pl sz : ℕ → ℕ) (el : ℕ → ℕ → ℕ)
    (h0 : ∀ I J, ⟪Φ I, Φ J⟫ᵣ ≠ 0 → bl J = bl I) (h1 : ∀ I < N, ∀ y, ⟪Φ I, y⟫ᵣ ≠ 0 → bl I < nb ∧ pl I < sz (bl I) ∧ el (bl I) (pl I) = I)
    (h2 : ∀ b < nb, ∀ r < sz b, bl (el b r) = b ∧ el b r < N ∧ pl (el b r) = r) (P : ∀ b < nb, psd (sz b) fun r s => A (el b r) (el b s)) : 0 ≤ qf N N A Φ Φ := by
  have : qf N N A Φ Φ = ∑ b ∈ range nb, ∑ I ∈ range N, ∑ J ∈ range N, if bl I = b then A I J * ⟪Φ I, Φ J⟫ᵣ else 0 := by
    rw [sum_comm]; refine sum_congr rfl fun I hI => ?_; rw [sum_comm]; refine sum_congr rfl fun J _ => ?_
    --> I : ℕ;  hI : I ∈ range N;  J : ℕ;  x✝ : J ∈ range N
    --> ⊢ A I J * inner ℝ (Φ I) (Φ J) = ∑ x ∈ range nb, if bl I = x then A I J * inner ℝ (Φ I) (Φ J) else 0
    by_cases z : ⟪Φ I, Φ J⟫ᵣ = 0
    --> z : inner ℝ (Φ I) (Φ J) = 0
    · simp [z]
    --> z : ¬inner ℝ (Φ I) (Φ J) = 0
    · simp [(h1 I (mem_range.1 hI) _ z).1]
  rw [this]; refine sum_nonneg fun b hb => ?_; rw [mem_range] at hb
  --> b : ℕ;  hb : b < nb
  --> ⊢ 0 ≤ ∑ I ∈ range N, ∑ J ∈ range N, if bl I = b then A I J * inner ℝ (Φ I) (Φ J) else 0
  rw [enum2 fun r hr => (h2 b hb r hr).2]
  --> ⊢ 0 ≤ ∑ r ∈ range (sz b), ∑ s ∈ range (sz b), if bl (el b r) = b then A (el b r) (el b s) * inner ℝ (Φ (el b r)) (Φ (el b s)) else 0
  · exact (Fock.sum_inner_nonneg (P b hb) fun r => Φ (el b r)).trans_eq (sum_congr rfl fun r hr => by simp [h2 b hb r (mem_range.1 hr)])
  --> ⊢ ∀ x < N, ∀ y < N, (if bl x = b then A x y * inner ℝ (Φ x) (Φ y) else 0) ≠ 0 → (pl x < sz b ∧ el b (pl x) = x) ∧ pl y < sz b ∧ el b (pl y) = y
  · intro I hI J hJ z0; obtain ⟨rfl, z⟩ := ite_ne_right_iff.1 z0; have z := right_ne_zero_of_mul z
    --> I : ℕ;  hI : I < N;  J : ℕ;  hJ : J < N;  z✝ : A I J * inner ℝ (Φ I) (Φ J) ≠ 0;  hb : bl I < nb
    --> z0 : (if bl I = bl I then A I J * inner ℝ (Φ I) (Φ J) else 0) ≠ 0;  z : inner ℝ (Φ I) (Φ J) ≠ 0
    --> ⊢ (pl I < sz (bl I) ∧ el (bl I) (pl I) = I) ∧ pl J < sz (bl I) ∧ el (bl I) (pl J) = J
    exact ⟨(h1 I hI _ z).2, h0 I J z ▸ (h1 J hJ (Φ I) (by rwa [real_inner_comm])).2⟩
def cs3 {α} (L n : ℕ) (f g : ℕ → α) (k : ℕ → ℕ → α) (x : ℕ) := if x < L then f x else if x < L + n then g (x - L) else k ((x - (L + n)) / L) ((x - (L + n)) % L)
theorem sum_cs3 {α β} (φ : α → β → ℝ) (L n f g k f' g' k') : ∑ x ∈ range (L + n + n * L), φ (cs3 L n f g k x) (cs3 L n f' g' k' x) =
    ∑ l ∈ range L, φ (f l) (f' l) + ∑ i ∈ range n, φ (g i) (g' i) + ∑ i ∈ range n, ∑ l ∈ range L, φ (k i l) (k' i l) := by
  rw [sum_range_add, sum_range_add, ← sum_range_div_mod]; congr 1; congr 1
  --> ⊢ ∑ x ∈ range L, φ (cs3 L n f g k x) (cs3 L n f' g' k' x) = ∑ l ∈ range L, φ (f l) (f' l)
  all_goals refine sum_congr rfl fun x hx => ?_; simp [cs3, mem_range.1 hx, show ¬L + n + x < L by omega]
theorem sum_int (n) (F : ℕ → ℕ → ℝ) : ∑ s ∈ range 2, ∑ a ∈ range (b_ns n s), F s a = ∑ i ∈ range (n + 4), F (b_sp n i) (b_ob n i) := by
  rw [sum_range_add _ n, sum_range_succ, sum_range_one]; congr 1
  --> ⊢ ∑ a ∈ range (b_ns n 0), F 0 a = ∑ x ∈ range n, F (b_sp n x) (b_ob n x)
  all_goals refine sum_congr rfl fun x hx => ?_; simp [b_sp, b_ob, mem_range.1 hx]
theorem split2 {n M} (h4 : 4 ≤ M) (hn : n ≤ M) (Y : ℕ → ℕ → ℕ → ℕ → ℝ) (hY : ∀ s p t q, Y s p t q = Y t q s p) :
    ∑ s ∈ range 2, ∑ p ∈ range M, ∑ t ∈ range 2, ∑ q ∈ range M, Y s p t q =
    ∑ i ∈ range (n + 4), ∑ j ∈ range (n + 4), Y (b_sp n i) (b_ob n i) (b_sp n j) (b_ob n j) +
    2 * ∑ s ∈ range 2, ∑ v ∈ range (M - b_ns n s), ∑ j ∈ range (n + 4), Y s (b_ns n s + v) (b_sp n j) (b_ob n j) +
    ∑ s ∈ range 2, ∑ t ∈ range 2, ∑ v ∈ range (M - b_ns n s), ∑ w ∈ range (M - b_ns n t), Y s (b_ns n s + v) t (b_ns n t + w) := by
  have a (F : ℕ → ℕ → ℝ) : ∑ s ∈ range 2, ∑ p ∈ range M, F s p = ∑ i ∈ range (n + 4), F (b_sp n i) (b_ob n i) + ∑ s ∈ range 2, ∑ v ∈ range (M - b_ns n s), F s (b_ns n s + v) := by
    rw [← sum_int, ← sum_add_distrib]; scg; /-> x✝ : x✝¹ ∈ range 2  ⊢ ∑ p ∈ range M, F x✝¹ p = ∑ a ∈ range (b_ns n x✝¹), F x✝¹ a + ∑ v ∈ range (M - b_ns n x✝¹), F x✝¹ (b_ns n x✝¹ + v) -/ exact sum_spl (by unfold b_ns; split_ifs <;> omega) _
  rw [a]; simp only [a, sum_add_distrib, two_mul, add_assoc]; congr 2
  --> ⊢ ∑ x ∈ range (n + 4), ∑ s ∈ range 2, ∑ v ∈ range (M - b_ns n s), Y (b_sp n x) (b_ob n x) s (b_ns n s + v) = ∑ x ∈ range 2, ∑ x_1 ∈ range (M - b_ns n x), ∑ i ∈ range (n + 4), Y x (b_ns n x + x_1) (b_sp n i) (b_ob n i)
  · rw [sum_comm]; refine sum_congr rfl fun _ _ => ?_; rw [sum_comm]; scg; /-> x✝⁴ : x✝⁵ ∈ range 2;  x✝² : x✝³ ∈ range (M - b_ns n x✝⁵);  x✝ : x✝¹ ∈ range (n + 4)  ⊢ Y (b_sp n x✝¹) (b_ob n x✝¹) x✝⁵ (b_ns n x✝⁵ + x✝³) = Y x✝⁵ (b_ns n x✝⁵ + x✝³) (b_sp n x✝¹) (b_ob n x✝¹) -/ apply hY
  --> ⊢ ∑ x ∈ range 2, ∑ x_1 ∈ range (M - b_ns n x), ∑ i ∈ range (n + 4), Y x (b_ns n x + x_1) (b_sp n i) (b_ob n i) + ∑ x ∈ range 2, ∑ x_1 ∈ range (M - b_ns n x), ∑ s ∈ range 2, ∑ v ∈ range (M - b_ns n s), Y x (b_ns n x + x_1) s (b_ns n s + v) = ∑ x ∈ range 2, ∑ x_1 ∈ range (M - b_ns n x), ∑ i ∈ range (n + 4), Y x (b_ns n x + x_1) (b_sp n i) (b_ob n i) + …
  · congr 1; /-> ⊢ ∑ x ∈ range 2, ∑ x_1 ∈ range (M - b_ns n x), ∑ s ∈ range 2, ∑ v ∈ range (M - b_ns n s), Y x (b_ns n x + x_1) s (b_ns n s + v) = ∑ s ∈ range 2, ∑ t ∈ range 2, ∑ v ∈ range (M - b_ns n s), ∑ w ∈ range (M - b_ns n t), Y s (b_ns n s + v) t (b_ns n t + w) -/ exact sum_congr rfl fun _ _ => sum_comm
theorem sum4s (N : ℕ → ℕ) (X : ℕ → ℕ → ℕ → ℕ → ℝ) : ∑ s ∈ range 2, ∑ t ∈ range 2, ∑ v ∈ range (N s), ∑ w ∈ range (N t), (X s v t w + X t w s v) =
    2 * ∑ s ∈ range 2, ∑ t ∈ range 2, ∑ v ∈ range (N s), ∑ w ∈ range (N t), X s v t w := by
  simp only [sum_add_distrib, two_mul]; congr 1; rw [sum_comm]; /-> ⊢ ∑ y ∈ range 2, ∑ x ∈ range 2, ∑ x_1 ∈ range (N x), ∑ x_2 ∈ range (N y), X y x_2 x x_1 = ∑ x ∈ range 2, ∑ x_1 ∈ range 2, ∑ x_2 ∈ range (N x), ∑ x_3 ∈ range (N x_1), X x x_2 x_1 x_3 -/ exact sum_congr rfl fun _ _ => sum_congr rfl fun _ _ => sum_comm
theorem prs {L n} {li lj : ℕ → ℕ} {lx : ℕ → ℕ → ℕ} (h1 : ∀ l < L, li l < lj l ∧ lj l < n ∧ lx (li l) (lj l) = l)
    (h2 : ∀ j < n, ∀ i < j, lx i j < L ∧ li (lx i j) = i ∧ lj (lx i j) = j) (F : ℕ → ℕ → ℝ) (h : ∀ i, F i i = 0) :
    ∑ i ∈ range n, ∑ j ∈ range n, F i j = ∑ l ∈ range L, (F (li l) (lj l) + F (lj l) (li l)) := by
  trans ∑ i ∈ range n, ∑ j ∈ range n, if i < j then F i j + F j i else 0
  --> ⊢ ∑ i ∈ range n, ∑ j ∈ range n, F i j = ∑ i ∈ range n, ∑ j ∈ range n, if i < j then F i j + F j i else 0
  · simp only [ite_add_zero, sum_add_distrib]; conv_rhs => enter [2]; rw [sum_comm]
    --> ⊢ ∑ i ∈ range n, ∑ j ∈ range n, F i j = (∑ x ∈ range n, ∑ x_1 ∈ range n, if x < x_1 then F x x_1 else 0) + ∑ y ∈ range n, ∑ x ∈ range n, if x < y then F y x else 0
    simp only [← sum_add_distrib]; refine sum_congr rfl fun i _ => sum_congr rfl fun j _ => ?_
    --> i : ℕ;  x✝¹ : i ∈ range n;  j : ℕ;  x✝ : j ∈ range n
    --> ⊢ F i j = (if i < j then F i j else 0) + if j < i then F i j else 0
    obtain a | rfl | a := lt_trichotomy i j
    --> a : i < j
    exacts [by simp [a, a.not_gt], by simp [h], by simp [a, a.not_gt]]
  --> ⊢ (∑ i ∈ range n, ∑ j ∈ range n, if i < j then F i j + F j i else 0) = …
  · rw [sum_enum2 (P := li) (Q := lj) (ix := lx) (fun l hl => ⟨(h1 l hl).1.trans (h1 l hl).2.1, (h1 l hl).2⟩) _ fun i _ j hj z => h2 j hj i (ite_ne_right_iff.1 z).1]
    --> ⊢ (∑ i ∈ range L, if li i < lj i then F (li i) (lj i) + F (lj i) (li i) else 0) = …
    exact sum_congr rfl fun l hl => if_pos (h1 l (mem_range.1 hl)).1
def GS {up} (m : SO up) (s t p q r u : ℕ) := ⟪m.a (2 * q + t) (m.a (2 * p + s) m.Ψ), m.a (2 * u + t) (m.a (2 * r + s) m.Ψ)⟫ᵣ
def En {up} (m : SO up) (M n h f J) := ∑ s ∈ range 2, qf M M h (fun p => m.a (2 * p + s) m.Ψ) (fun p => m.a (2 * p + s) m.Ψ) +
  ∑ s ∈ range 2, ∑ t ∈ range 2, half M f J (b_ns n s) (b_ns n t) (GS m s t)
theorem GS_l {up} (m : SO up) (s t p q r u) : GS m s t p q r u = GS m t s q p u r := by rw [GS, m.aa, m.aa (2 * u + t), inner_neg_neg]; /-> ⊢ inner ℝ ((m.a (2 * p + s)) ((m.a (2 * q + t)) m.Ψ)) ((m.a (2 * r + s)) ((m.a (2 * u + t)) m.Ψ)) = GS m t s q p u r -/ rfl
end QM
end
end

-- Module DB
def DB.Facts : Prop :=
  (((4 : ℕ) ≤ (Numerics.«d_ni»)) ∧ (((Numerics.«d_ni») ≤ (8 : ℕ)) ∧ (((16 : ℕ) ≤ (Numerics.«d_M»)) ∧ (((Numerics.«d_up») ≤ (7 : ℕ)) ∧ (((Numerics.«d_NI») = ((2 : ℕ) ^ ((Numerics.«d_ni») + (4 : ℕ)))) ∧ ((Numerics.«d_nx») = (((Numerics.«d_nL») + ((Numerics.«d_ni») + (4 : ℕ))) + … (the rest restates the numerics in Lean)
section
noncomputable section
namespace QM.DN
open Finset Real MeasureTheory Numerics
local notation "sp" => b_sp d_ni
local notation "ob" => b_ob d_ni
local notation "ns" => b_ns d_ni
variable (m : SO d_up)
def bv (l : ℕ) := m.a (io d_ni (d_lj l)) (m.a (io d_ni (d_li l)) m.Ψ)
def U := cs3 d_nL (d_ni + 4) (bv m) (fun i => m.a (io d_ni i) m.Ψ) fun k l => m.c (io d_ni k) (bv m l)
def Y (s v : ℕ) := Vi m d_ni s v m.Ψ
def T (s t l v w : ℕ) := if d_gl l = s + t then d_Tt l s (ns s + v) (ns t + w) else 0
theorem Te (s t l v w) : T s t l v w = d_al l s (ns s + v) / (d_al l s (ns s + v) + d_al l t (ns t + w)) * d_Fa l s (ns s + v) t (ns t + w) := by
  unfold T; split_ifs with h
  --> h : d_gl l = s + t  ⊢ d_Tt l s (ns s + v) (ns t + w) = …
  · rw [d_Tt, h, Nat.add_sub_cancel_left]
  --> h : ¬d_gl l = s + t
  --> ⊢ 0 = d_al l s (ns s + v) / (d_al l s (ns s + v) + d_al l t (ns t + w)) * d_Fa l s (ns s + v) t (ns t + w)
  · unfold d_gl at h; rw [d_Fa, d_fm, d_fm, if_neg (by omega), if_neg (by omega)]; /-> h : ¬sp (d_li l) + sp (d_lj l) = s + t  ⊢ 0 = d_al l s (ns s + v) / (d_al l s (ns s + v) + d_al l t (ns t + w)) * (0 - 0) -/ simp
theorem Fn (l s p t q) : d_Fa l s p t q = -d_Fa l t q s p := (neg_sub _ _).symm
theorem We (j s t l k) : d_Wc j s t l k = ∑ v ∈ range (d_M - ns s), (∑ w ∈ range (d_M - ns t), T s t l v w * T s t k v w) * (1 / d_Dv j v) := by
  by_cases a : d_gl l = s + t <;> by_cases b : d_gl k = s + t <;> rcases le_total l k with h | h <;> simp [d_Wc, d_r0, d_iD, T, a, b, h, mul_comm]
def Es (s : ℕ) (H : ℕ → ℕ → ℝ) (χ : Fock → Fock) : ℝ := qf (d_M - ns s) (d_M - ns s) H (fun v => χ (Y m s v)) (fun v => χ (Y m s v)) +
  2 * qf (d_M - ns s) d_nx (fun v x => d_Sv x s (ns s + v)) (fun v => χ (Y m s v)) (fun x => χ (U m x)) +
  2 * ∑ t ∈ range 2, ∑ v ∈ range (d_M - ns s), qf (d_M - ns t) d_nL (fun w l => T s t l v w) (fun w => χ (Vi m d_ni t w (Y m s v))) (fun x => χ (U m x))
def Y1 (s p t q : ℕ) := d_hs s p t q * ⟪m.a (2 * p + s) m.Ψ, m.a (2 * q + t) m.Ψ⟫ᵣ
def Y2 (s p t q : ℕ) := ∑ l ∈ range d_nL, d_Fa l s p t q * ⟪m.a (2 * q + t) (m.a (2 * p + s) m.Ψ), bv m l⟫ᵣ
theorem Y2s (s p t q) : Y2 m s p t q = Y2 m t q s p := by unfold Y2; scg; /-> x✝ : x✝¹ ∈ range d_nL  ⊢ d_Fa x✝¹ s p t q * inner ℝ ((m.a (2 * q + t)) ((m.a (2 * p + s)) m.Ψ)) (bv m x✝¹) = d_Fa x✝¹ t q s p * inner ℝ ((m.a (2 * p + s)) ((m.a (2 * q + t)) m.Ψ)) (bv m x✝¹) -/ rw [Fn, m.aa, inner_neg_left, neg_mul_neg]
theorem Y1s (s p t q) : Y1 m s p t q = Y1 m t q s p := by rw [Y1, Y1, real_inner_comm]; /-> ⊢ d_hs s p t q * inner ℝ ((m.a (2 * q + t)) m.Ψ) ((m.a (2 * p + s)) m.Ψ) = d_hs t q s p * inner ℝ ((m.a (2 * q + t)) m.Ψ) ((m.a (2 * p + s)) m.Ψ) -/ simp only [d_hs, d_h, eq_comm (a := s), add_comm (d_h0 p q)]
variable (H : DB.Facts)
include H
theorem d2 (HS : DS.Facts) (HF : DF.Facts) : ∑ s ∈ range 2, ∑ t ∈ range 2, 2 * ∑ a ∈ range (ns s), ∑ b ∈ range (ns t), ∑ p ∈ range d_M, ∑ q ∈ range d_M, d_F.f1 (ns s) (ns t) a b p q * GS m s t p q a b =
    ∑ s ∈ range 2, ∑ p ∈ range d_M, ∑ t ∈ range 2, ∑ q ∈ range d_M, Y2 m s p t q := by
  obtain ⟨⟨n4, -⟩, h1, h2, -⟩ := H
  --> n4 : 4 ≤ d_ni;  h1 : ∀ l < d_nL, d_li l < d_lj l ∧ d_lj l < d_ni + 4 ∧ d_lx (d_li l) (d_lj l) = l
  --> h2 : ∀ j < d_ni + 4, ∀ i < j, d_lx i j < d_nL ∧ d_li (d_lx i j) = i ∧ d_lj (d_lx i j) = j
  let X (s p t q : ℕ) := ∑ l ∈ range d_nL, d_fm l s p t q * ⟪m.a (2 * q + t) (m.a (2 * p + s) m.Ψ), bv m l⟫ᵣ
  have e (s p t q) : Y2 m s p t q = X s p t q + X t q s p := by
    simp only [X, Y2, ← sum_add_distrib]; scg; rw [m.aa (2 * p + s), inner_neg_left, d_Fa]; /-> x✝ : x✝¹ ∈ range d_nL  ⊢ (d_fm x✝¹ s p t q - d_fm x✝¹ t q s p) * inner ℝ ((m.a (2 * q + t)) ((m.a (2 * p + s)) m.Ψ)) (bv m x✝¹) = d_fm x✝¹ s p t q * inner ℝ ((m.a (2 * q + t)) ((m.a (2 * p + s)) m.Ψ)) (bv m x✝¹) + d_fm x✝¹ t q s p * -inner ℝ ((m.a (2 * q + t)) ((m.a (2 * p + s)) m.Ψ)) (bv m x✝¹) -/ ring
  rw [sum_congr rfl fun s _ => sum_comm (s := range d_M)]; simp only [e]; rw [sum4s (fun _ => d_M)]
  --> ⊢ … = 2 * ∑ s ∈ range 2, ∑ t ∈ range 2, ∑ v ∈ range d_M, ∑ w ∈ range d_M, X s v t w
  simp only [← mul_sum]; congr 1
  --> ⊢ ∑ i ∈ range 2, ∑ i_1 ∈ range 2, ∑ a ∈ range (ns i), ∑ b ∈ range (ns i_1), ∑ p ∈ range d_M, ∑ q ∈ range d_M, d_F.f1 (ns i) (ns i_1) a b p q * GS m i i_1 p q a b = …
  rw [sum_congr rfl fun s _ => sum_comm, sum_int]; simp only [sum_int]; rw [prs h1 h2]
  swap; /-> ⊢ ∀ (i : ℕ), ∑ p ∈ range d_M, ∑ q ∈ range d_M, d_F.f1 (ns (sp i)) (ns (sp i)) (ob i) (ob i) p q * GS m (sp i) (sp i) p q (ob i) (ob i) = 0 -/ · intro i; /-> i : ℕ -/ simp [GS, so_z (m.aa (2 * ob i + sp i) (2 * ob i + sp i) _)]
  --> ⊢ ∑ l ∈ range d_nL, (∑ p ∈ range d_M, ∑ q ∈ range d_M, d_F.f1 (ns (sp (d_li l))) (ns (sp (d_lj l))) (ob (d_li l)) (ob (d_lj l)) p q * GS m (sp (d_li l)) (sp (d_lj l)) p q (ob (d_li l)) (ob (d_lj l)) + ∑ p ∈ range d_M, ∑ q ∈ range d_M, d_F.f1 (ns (sp (d_lj l))) (ns (sp (d_li l))) (ob (d_lj l)) (ob (d_li l)) p q * GS m (sp (d_lj l)) (sp (d_li l)) p q (ob (d_lj l)) (ob (d_li l))) = …
  simp only [X, sum_comm (s := range d_M) (t := range d_nL), sum_comm (s := range 2) (t := range d_nL)]
  --> ⊢ … = ∑ y ∈ range d_nL, ∑ x ∈ range 2, ∑ x_1 ∈ range 2, ∑ x_2 ∈ range d_M, ∑ x_3 ∈ range d_M, d_fm y x x_2 x_1 x_3 * inner ℝ ((m.a (2 * x_3 + x_1)) ((m.a (2 * x_2 + x)) m.Ψ)) (bv m y)
  refine sum_congr rfl fun l hl => ?_; have := h1 l (mem_range.1 hl)
  --> l : ℕ;  hl : l ∈ range d_nL;  this : d_li l < d_lj l ∧ d_lj l < d_ni + 4 ∧ d_lx (d_li l) (d_lj l) = l
  --> ⊢ … + … = ∑ x ∈ range 2, ∑ x_1 ∈ range 2, ∑ x_2 ∈ range d_M, ∑ x_3 ∈ range d_M, d_fm l x x_2 x_1 x_3 * inner ℝ … (bv m l)
  have s2 (i) : sp i ∈ range 2 := by unfold b_sp; /-> ⊢ (if i < d_ni then 0 else 1) ∈ range 2 -/ split_ifs <;> simp
  have o2 (i) (h : i < d_ni + 4) : ob i < d_ni := by unfold b_ob; /-> ⊢ (if i < d_ni then i else i - d_ni) < d_ni -/ split_ifs <;> omega
  simp only [d_fm, ite_and, ite_mul, zero_mul, sum_ite_irrel, sum_const_zero, sum_ite_eq', s2, if_true]
  --> ⊢ … = ∑ x ∈ range d_M, ∑ x_1 ∈ range d_M, d_ff (ns (sp (d_li l))) (ns (sp (d_lj l))) (ob (d_li l)) (ob (d_lj l)) x x_1 * inner ℝ ((m.a (2 * x_1 + sp (d_lj l))) ((m.a (2 * x + sp (d_li l))) m.Ψ)) (bv m l)
  conv_lhs => enter [2]; rw [sum_comm]
  --> ⊢ … + ∑ y ∈ range d_M, ∑ x ∈ range d_M, d_F.f1 (ns (sp (d_lj l))) (ns (sp (d_li l))) (ob (d_lj l)) (ob (d_li l)) x y * GS m (sp (d_lj l)) (sp (d_li l)) x y (ob (d_lj l)) (ob (d_li l)) = …
  simp only [← sum_add_distrib]; refine sum_congr rfl fun p hp => sum_congr rfl fun q hq => ?_
  --> p : ℕ;  hp : p ∈ range d_M;  q : ℕ;  hq : q ∈ range d_M
  --> ⊢ … + d_F.f1 (ns (sp (d_lj l))) (ns (sp (d_li l))) (ob (d_lj l)) (ob (d_li l)) q p * GS m (sp (d_lj l)) (sp (d_li l)) q p (ob (d_lj l)) (ob (d_li l)) = d_ff (ns (sp (d_li l))) (ns (sp (d_lj l))) (ob (d_li l)) (ob (d_lj l)) p q * inner ℝ ((m.a (2 * q + sp (d_lj l))) ((m.a (2 * p + sp (d_li l))) m.Ψ)) (bv m l)
  rw [d_ffe HS HF _ _ _ (o2 _ (by omega)) _ (o2 _ (by omega)) p (mem_range.1 hp) q (mem_range.1 hq), GS_l m (sp (d_lj l)), ← add_mul]; /-> ⊢ (… + …) * GS m (sp (d_li l)) (sp (d_lj l)) p q (ob (d_li l)) (ob (d_lj l)) = (d_F.f1 (ns (sp (d_li l))) (ns (sp (d_lj l))) (ob (d_li l)) (ob (d_lj l)) p q + d_F.f1 (ns (sp (d_lj l))) (ns (sp (d_li l))) (ob (d_lj l)) (ob (d_li l)) q p) * … -/ rfl
theorem d1 : ∑ s ∈ range 2, ∑ p ∈ range d_M, ∑ t ∈ range 2, ∑ q ∈ range d_M, (Y1 m s p t q + Y2 m s p t q) =
    qf d_nx d_nx d_g0 (U m) (U m) + ∑ s ∈ range 2, Es m s (fun v w => d_h (ns s + v) (ns s + w)) id := by
  obtain ⟨⟨-, n8, M6, -, -, hx⟩, h1, h2, -⟩ := H
  --> n8 : d_ni ≤ 8;  M6 : 16 ≤ d_M;  hx : d_nx = d_nL + (d_ni + 4) + (d_ni + 4) * d_nL
  --> h1 : ∀ l < d_nL, d_li l < d_lj l ∧ d_lj l < d_ni + 4 ∧ d_lx (d_li l) (d_lj l) = l
  --> h2 : ∀ j < d_ni + 4, ∀ i < j, d_lx i j < d_nL ∧ d_li (d_lx i j) = i ∧ d_lj (d_lx i j) = j
  rw [split2 (n := d_ni) (by omega) (by omega) _ fun _ _ _ _ => by rw [Y1s, Y2s]]
  --> ⊢ ∑ i ∈ range (d_ni + 4), ∑ j ∈ range (d_ni + 4), (Y1 m (sp i) (ob i) (sp j) (ob j) + Y2 m (sp i) (ob i) (sp j) (ob j)) + 2 * ∑ s ∈ range 2, ∑ v ∈ range (d_M - ns s), ∑ j ∈ range (d_ni + 4), (Y1 m s (ns s + v) (sp j) (ob j) + Y2 m s (ns s + v) (sp j) (ob j)) + ∑ s ∈ range 2, ∑ t ∈ range 2, ∑ v ∈ range (d_M - ns s), ∑ w ∈ range (d_M - ns t), (Y1 m s (ns s + v) t (ns t + w) + Y2 m s (ns s + v) t (ns t + w)) = …
  have a (x f g k) := sum_cs3 (fun (a : ℝ) u => a * ⟪x, u⟫ᵣ) d_nL (d_ni + 4) f g k (bv m) (fun i => m.a (io d_ni i) m.Ψ) fun k l => m.c (io d_ni k) (bv m l)
  rw [← hx, ← U] at a
  --> a : ∀ (x : Fock) (f g : ℕ → ℝ) (k : ℕ → ℕ → ℝ), ∑ x_1 ∈ range d_nx, cs3 d_nL (d_ni + 4) f g k x_1 * inner ℝ x (U m x_1) = ∑ l ∈ range d_nL, f l * inner ℝ x (bv m l) + ∑ i ∈ range (d_ni + 4), g i * inner ℝ x ((m.a (io d_ni i)) m.Ψ) + ∑ i ∈ range (d_ni + 4), ∑ l ∈ range d_nL, k i l * inner ℝ x ((m.c (io d_ni i)) (bv m l))
  have b : qf d_nx d_nx d_g0 (U m) (U m) = ∑ i ∈ range (d_ni + 4), ∑ j ∈ range (d_ni + 4), (Y1 m (sp i) (ob i) (sp j) (ob j) + Y2 m (sp i) (ob i) (sp j) (ob j)) := by
    have e : d_g0 = cs3 d_nL (d_ni + 4) (fun l => cs3 d_nL (d_ni + 4) (fun k => 2 * d_Fa k (sp (d_li l)) (ob (d_li l)) (sp (d_lj l)) (ob (d_lj l))) 0 0)
        (fun i => cs3 d_nL (d_ni + 4) 0 (fun j => d_hs (sp i) (ob i) (sp j) (ob j)) 0) 0 := by
      ext x y; /-> x y : ℕ  ⊢ d_g0 x y = cs3 d_nL (d_ni + 4) … … 0 x y -/ simp only [d_g0, cs3, ite_apply, Pi.zero_apply, ite_self]
    rw [e, qf]; nth_rw 1 [hx]
    --> ⊢ ∑ i ∈ range (d_nL + (d_ni + 4) + (d_ni + 4) * d_nL), ∑ j ∈ range d_nx, cs3 d_nL (d_ni + 4) (fun l => cs3 d_nL (d_ni + 4) (fun k => 2 * d_Fa k (sp (d_li l)) (ob (d_li l)) (sp (d_lj l)) (ob (d_lj l))) 0 0) (fun i => cs3 d_nL (d_ni + 4) 0 (fun j => d_hs (sp i) (ob i) (sp j) (ob j)) 0) 0 i j * inner ℝ (U m i) (U m j) = …
    refine (sum_cs3 (fun (a : ℕ → ℝ) u => ∑ y ∈ range d_nx, a y * ⟪u, U m y⟫ᵣ) ..).trans ?_
    --> ⊢ ∑ l ∈ range d_nL, ∑ y ∈ range d_nx, cs3 d_nL (d_ni + 4) … 0 0 y * inner ℝ (bv m l) (U m y) + ∑ i ∈ range (d_ni + 4), ∑ y ∈ range d_nx, cs3 d_nL (d_ni + 4) 0 … 0 y * inner ℝ ((m.a (io d_ni i)) m.Ψ) (U m y) + ∑ i ∈ range (d_ni + 4), ∑ l ∈ range d_nL, ∑ y ∈ range d_nx, 0 i l y * inner ℝ ((m.c (io d_ni i)) (bv m l)) (U m y) = …
    simp only [a, Pi.zero_apply, zero_mul, sum_const_zero, add_zero, zero_add, sum_add_distrib]; rw [add_comm]; congr 1
    --> ⊢ ∑ x ∈ range d_nL, ∑ l ∈ range d_nL, 2 * d_Fa l (sp (d_li x)) (ob (d_li x)) (sp (d_lj x)) (ob (d_lj x)) * inner ℝ (bv m x) (bv m l) = ∑ x ∈ range (d_ni + 4), ∑ x_1 ∈ range (d_ni + 4), Y2 m (sp x) (ob x) (sp x_1) (ob x_1)
    rw [prs h1 h2 _ fun i => by simp [Y2, so_z (m.aa (2 * ob i + sp i) (2 * ob i + sp i) _)]]
    --> ⊢ … = ∑ l ∈ range d_nL, (Y2 m (sp (d_li l)) (ob (d_li l)) (sp (d_lj l)) (ob (d_lj l)) + Y2 m (sp (d_lj l)) (ob (d_lj l)) (sp (d_li l)) (ob (d_li l)))
    refine sum_congr rfl fun l _ => ?_; rw [Y2s m (sp (d_lj l)), ← two_mul, Y2, mul_sum]; simp only [mul_assoc]; /-> l : ℕ;  x✝ : l ∈ range d_nL  ⊢ ∑ x ∈ range d_nL, 2 * (d_Fa x (sp (d_li l)) (ob (d_li l)) (sp (d_lj l)) (ob (d_lj l)) * inner ℝ (bv m l) (bv m x)) = ∑ i ∈ range d_nL, 2 * (d_Fa i (sp (d_li l)) (ob (d_li l)) (sp (d_lj l)) (ob (d_lj l)) * inner ℝ ((m.a (2 * ob (d_lj l) + sp (d_lj l))) ((m.a (2 * ob (d_li l) + sp (d_li l))) m.Ψ)) (bv m i)) -/ rfl
  have c (s) : qf (d_M - ns s) d_nx (fun v x => d_Sv x s (ns s + v)) (Y m s) (U m) = ∑ v ∈ range (d_M - ns s), ∑ j ∈ range (d_ni + 4), (Y1 m s (ns s + v) (sp j) (ob j) + Y2 m s (ns s + v) (sp j) (ob j)) := by
    refine sum_congr rfl fun v _ => (a _ (fun _ => 0) (fun j => d_hs s (ns s + v) (sp j) (ob j)) fun j l => d_Fa l s (ns s + v) (sp j) (ob j)).trans ?_
    --> v : ℕ;  x✝ : v ∈ range (d_M - ns s)
    --> ⊢ ∑ l ∈ range d_nL, 0 * inner ℝ (Y m s v) (bv m l) + ∑ i ∈ range (d_ni + 4), d_hs s (ns s + v) (sp i) (ob i) * inner ℝ (Y m s v) ((m.a (io d_ni i)) m.Ψ) + ∑ i ∈ range (d_ni + 4), ∑ l ∈ range d_nL, d_Fa l s (ns s + v) (sp i) (ob i) * inner ℝ (Y m s v) ((m.c (io d_ni i)) (bv m l)) = …
    simp only [zero_mul, sum_const_zero, zero_add, sum_add_distrib, Y2]; congr 1; scg; rw [real_inner_comm, m.adjoint, real_inner_comm]; /-> x✝² : x✝³ ∈ range (d_ni + 4);  x✝ : x✝¹ ∈ range d_nL  ⊢ d_Fa x✝¹ s (ns s + v) (sp x✝³) (ob x✝³) * inner ℝ ((m.a (io d_ni x✝³)) (Y m s v)) (bv m x✝¹) = d_Fa x✝¹ s (ns s + v) (sp x✝³) (ob x✝³) * inner ℝ ((m.a (2 * ob x✝³ + sp x✝³)) ((m.a (2 * (ns s + v) + s)) m.Ψ)) (bv m x✝¹) -/ rfl
  have d := sum4s (fun s => d_M - ns s) fun s v t w => ∑ l ∈ range d_nL, T s t l v w * ⟪Vi m d_ni t w (Y m s v), U m l⟫ᵣ
  --> d : ∑ s ∈ range 2, ∑ t ∈ range 2, ∑ v ∈ range (d_M - ns s), ∑ w ∈ range (d_M - ns t), (∑ l ∈ range d_nL, T s t l v w * inner ℝ ((Vi m d_ni t w) (Y m s v)) (U m l) + ∑ l ∈ range d_nL, T t s l w v * inner ℝ ((Vi m d_ni s v) (Y m t w)) (U m l)) = 2 * ∑ s ∈ range 2, ∑ t ∈ range 2, ∑ v ∈ range (d_M - ns s), ∑ w ∈ range (d_M - ns t), ∑ l ∈ range d_nL, T s t l v w * inner ℝ ((Vi m d_ni t w) (Y m s v)) (U m l)
  have e (s v t w) : ∑ l ∈ range d_nL, T s t l v w * ⟪Vi m d_ni t w (Y m s v), U m l⟫ᵣ + ∑ l ∈ range d_nL, T t s l w v * ⟪Vi m d_ni s v (Y m t w), U m l⟫ᵣ = Y2 m s (ns s + v) t (ns t + w) := by
    rw [← sum_add_distrib]; refine sum_congr rfl fun l hl => ?_
    --> l : ℕ;  hl : l ∈ range d_nL
    --> ⊢ … + … = d_Fa l s (ns s + v) t (ns t + w) * inner ℝ ((m.a (2 * (ns t + w) + t)) ((m.a (2 * (ns s + v) + s)) m.Ψ)) (bv m l)
    have p (s v) : 0 < d_al l s v := exp_pos _
    have := p s (ns s + v); have := p t (ns t + w)
    --> this✝ : 0 < d_al l s (ns s + v);  this : 0 < d_al l t (ns t + w)
    simp only [Te, U, cs3, if_pos (mem_range.1 hl), Y, Vi]; rw [Fn l t, m.aa (2 * (ns s + v) + s), inner_neg_left]; field_simp; /-> ⊢ … * (d_al l s (ns s + v) * (d_al l t (ns t + w) + d_al l s (ns s + v)) + d_al l t (ns t + w) * (d_al l s (ns s + v) + d_al l t (ns t + w))) = (d_al l s (ns s + v) + d_al l t (ns t + w)) * d_Fa l s (ns s + v) t (ns t + w) * inner ℝ ((m.a (2 * (ns t + w) + t)) ((m.a (2 * (ns s + v) + s)) m.Ψ)) (bv m l) * (d_al l t (ns t + w) + d_al l s (ns s + v)) -/ ring
  have f : ∑ s ∈ range 2, ∑ t ∈ range 2, ∑ v ∈ range (d_M - ns s), ∑ w ∈ range (d_M - ns t), Y1 m s (ns s + v) t (ns t + w) = ∑ s ∈ range 2, qf (d_M - ns s) (d_M - ns s) (fun v w => d_h (ns s + v) (ns s + w)) (Y m s) (Y m s) := by
    refine sum_congr rfl fun s hs => ?_; simp only [Y1, d_hs, ite_mul, zero_mul, sum_ite_irrel, sum_const_zero, sum_ite_eq, hs, if_true]; /-> s : ℕ;  hs : s ∈ range 2  ⊢ ∑ x ∈ range (d_M - ns s), ∑ x_1 ∈ range (d_M - ns s), d_h (ns s + x) (ns s + x_1) * inner ℝ ((m.a (2 * (ns s + x) + s)) m.Ψ) ((m.a (2 * (ns s + x_1) + s)) m.Ψ) = … -/ rfl
  simp only [e] at d; simp only [Es, id, b, c, sum_add_distrib, ← mul_sum, d, f]; simp only [qf]; /-> d : ∑ x ∈ range 2, ∑ x_1 ∈ range 2, ∑ x_2 ∈ range (d_M - ns x), ∑ x_3 ∈ range (d_M - ns x_1), Y2 m x (ns x + x_2) x_1 (ns x_1 + x_3) = …  ⊢ (long) -/ ring
def Hh (I s v w : ℕ) := d_h (ns s + v) (ns s + w) + ∑ c ∈ range 4, (b_bit I c + b_bit I (d_ni + c) : ℕ) * d_J c (ns s + v) (ns s + w)
theorem d3 (HK : Bk.Facts) (HS : DS.Facts) (HF : DF.Facts) : En m d_M d_ni d_h d_F.f1 d_J =
    ∑ I ∈ range d_NI, (qf d_nx d_nx d_g0 (fun x => Ch m d_ni I (U m x)) (fun x => Ch m d_ni I (U m x)) + ∑ s ∈ range 2, Es m s (Hh I s) (Ch m d_ni I)) := by
  have a := d1 m H; simp only [sum_add_distrib] at a; rw [← d2 m H HS HF] at a
  --> a : ∑ x ∈ range 2, ∑ x_1 ∈ range d_M, ∑ x_2 ∈ range 2, ∑ x_3 ∈ range d_M, Y1 m x x_1 x_2 x_3 + ∑ s ∈ range 2, ∑ t ∈ range 2, 2 * ∑ a ∈ range (ns s), ∑ b ∈ range (ns t), ∑ p ∈ range d_M, ∑ q ∈ range d_M, d_F.f1 (ns s) (ns t) a b p q * GS m s t p q a b = qf d_nx d_nx d_g0 (U m) (U m) + ∑ s ∈ range 2, Es m s (fun v w => d_h (ns s + v) (ns s + w)) id
  obtain ⟨⟨n4, n8, -, -, hN, -⟩, -⟩ := H
  --> n4 : 4 ≤ d_ni;  n8 : d_ni ≤ 8;  hN : d_NI = 2 ^ (d_ni + 4)
  have q (n k A u w) : qf n k A u w = ∑ I ∈ range d_NI, qf n k A (fun x => Ch m d_ni I (u x)) (fun x => Ch m d_ni I (w x)) := by
    unfold qf; symm; rw [sum_comm]; refine sum_congr rfl fun _ _ => ?_; rw [sum_comm]; scg; /-> x✝² : x✝³ ∈ range n;  x✝ : x✝¹ ∈ range k  ⊢ ∑ x ∈ range d_NI, A x✝³ x✝¹ * inner ℝ ((fun x_1 => (Ch m d_ni x) (u x_1)) x✝³) ((fun x_1 => (Ch m d_ni x) (w x_1)) x✝¹) = A x✝³ x✝¹ * inner ℝ (u x✝³) (w x✝¹) -/ rw [← mul_sum, hN, ← Ch_cp m HK n8]
  have b : ∑ s ∈ range 2, ∑ p ∈ range d_M, ∑ t ∈ range 2, ∑ q ∈ range d_M, Y1 m s p t q = ∑ s ∈ range 2, qf d_M d_M d_h (fun p => m.a (2 * p + s) m.Ψ) (fun p => m.a (2 * p + s) m.Ψ) := by
    refine sum_congr rfl fun s hs => ?_; simp only [Y1, d_hs, ite_mul, zero_mul, sum_ite_irrel, sum_const_zero, sum_ite_eq, hs, if_true]; /-> s : ℕ;  hs : s ∈ range 2  ⊢ ∑ x ∈ range d_M, ∑ x_1 ∈ range d_M, d_h x x_1 * inner ℝ ((m.a (2 * x + s)) m.Ψ) ((m.a (2 * x_1 + s)) m.Ψ) = … -/ rfl
  have c (s A) : Es m s A id = ∑ I ∈ range d_NI, Es m s A (Ch m d_ni I) := by
    simp only [Es, sum_add_distrib, ← mul_sum, sum_comm (s := range d_NI), ← q, id]
  have d (t) : ∑ s ∈ range 2, ∑ c ∈ range 4, ∑ v ∈ range (d_M - ns t), ∑ w ∈ range (d_M - ns t), d_J c (ns t + v) (ns t + w) * GS m s t c (ns t + v) c (ns t + w) =
      ∑ I ∈ range d_NI, (Es m t (Hh I t) (Ch m d_ni I) - Es m t (fun v w => d_h (ns t + v) (ns t + w)) (Ch m d_ni I)) := by
    simp only [Es, add_sub_add_right_eq_sub, qf, Hh, add_mul, sum_add_distrib, add_sub_cancel_left, sum_mul]
    --> ⊢ … = ∑ x ∈ range d_NI, ∑ x_1 ∈ range (d_M - ns t), ∑ x_2 ∈ range (d_M - ns t), ∑ i ∈ range 4, ↑(b_bit x i + b_bit x (d_ni + i)) * d_J i (ns t + x_1) (ns t + x_2) * inner ℝ ((Ch m d_ni x) (Y m t x_1)) ((Ch m d_ni x) (Y m t x_2))
    simp only [sum_comm (s := range d_NI), sum_comm (s := range 2)]; rw [sum_comm]; refine sum_congr rfl fun v _ => ?_; rw [sum_comm]
    --> v : ℕ;  x✝ : v ∈ range (d_M - ns t)
    --> ⊢ ∑ y ∈ range (d_M - ns t), ∑ x ∈ range 4, ∑ x_1 ∈ range 2, d_J x (ns t + v) (ns t + y) * GS m x_1 t x (ns t + v) x (ns t + y) = ∑ x ∈ range (d_M - ns t), ∑ y ∈ range 4, ∑ x_1 ∈ range d_NI, ↑(b_bit x_1 y + b_bit x_1 (d_ni + y)) * d_J y (ns t + v) (ns t + x) * inner ℝ ((Ch m d_ni x_1) (Y m t v)) ((Ch m d_ni x_1) (Y m t x))
    refine sum_congr rfl fun w _ => sum_congr rfl fun c hc => ?_; rw [mem_range] at hc
    --> w : ℕ;  x✝ : w ∈ range (d_M - ns t);  c : ℕ;  hc : c < 4
    --> ⊢ ∑ x ∈ range 2, d_J c (ns t + v) (ns t + w) * GS m x t c (ns t + v) c (ns t + w) = ∑ x ∈ range d_NI, ↑(b_bit x c + b_bit x (d_ni + c)) * d_J c (ns t + v) (ns t + w) * inner ℝ ((Ch m d_ni x) (Y m t v)) ((Ch m d_ni x) (Y m t w))
    simp only [Nat.cast_add, mul_comm _ (d_J _ _ _), mul_assoc, ← mul_sum]; simp only [add_mul, sum_add_distrib]
    --> ⊢ d_J c (ns t + v) (ns t + w) * ∑ i ∈ range 2, GS m i t c (ns t + v) c (ns t + w) = d_J c (ns t + v) (ns t + w) * (∑ x ∈ range d_NI, ↑(b_bit x c) * … + ∑ x ∈ range d_NI, ↑(b_bit x (d_ni + c)) * inner ℝ ((Ch m d_ni x) (Y m t v)) ((Ch m d_ni x) (Y m t w)))
    rw [hN, ← Ch_n m HK n8 (by omega), ← Ch_n m HK n8 (by omega), sum_range_succ, sum_range_one, GS_l, GS_l m 1]
    --> ⊢ d_J c (ns t + v) (ns t + w) * (GS m t 0 (ns t + v) c (ns t + w) c + GS m t 1 (ns t + v) c (ns t + w) c) = d_J c (ns t + v) (ns t + w) * (inner ℝ ((m.a (io d_ni c)) (Y m t v)) ((m.a (io d_ni c)) (Y m t w)) + inner ℝ ((m.a (io d_ni (d_ni + c))) (Y m t v)) ((m.a (io d_ni (d_ni + c))) (Y m t w)))
    simp [GS, Y, Vi, io, b_sp, b_ob, hc.trans_le n4]
  simp only [En, half, sum_add_distrib]; conv_lhs => enter [2, 2]; rw [sum_comm]
  rw [← q, ← add_assoc, ← b, a, sum_comm (s := range d_NI)]; simp only [c, d, sum_sub_distrib]; /-> ⊢ qf d_nx d_nx d_g0 (U m) (U m) + ∑ x ∈ range 2, ∑ I ∈ range d_NI, Es m x (fun v w => d_h (ns x + v) (ns x + w)) ⇑(Ch m d_ni I) + (∑ x ∈ range 2, ∑ x_1 ∈ range d_NI, Es m x (Hh x_1 x) ⇑(Ch m d_ni x_1) - ∑ x ∈ range 2, ∑ x_1 ∈ range d_NI, Es m x (fun v w => d_h (ns x + v) (ns x + w)) ⇑(Ch m d_ni x_1)) = qf d_nx d_nx d_g0 (U m) (U m) + ∑ y ∈ range 2, ∑ x ∈ range d_NI, Es m y (Hh x y) ⇑(Ch m d_ni x) -/ ring
theorem Ue (HK : Bk.Facts) {I x} (hI : I < d_NI) (hx : x < d_nx) : Ch m d_ni I (U m x) = d_sg I x • Ch m d_ni (d_tg I x) m.Ψ := by
  obtain ⟨⟨-, n8, -, -, hN, hX⟩, h1, -⟩ := H
  --> n8 : d_ni ≤ 8;  hN : d_NI = 2 ^ (d_ni + 4);  hX : d_nx = d_nL + (d_ni + 4) + (d_ni + 4) * d_nL
  --> h1 : ∀ l < d_nL, d_li l < d_lj l ∧ d_lj l < d_ni + 4 ∧ d_lx (d_li l) (d_lj l) = l
  have hI := lt4096 n8 (hN ▸ hI)
  --> hI : I < 4096
  have b {I l} (hI : I < 4096) (hl : l < d_nL) : Ch m d_ni I (bv m l) = d_s2 I l • Ch m d_ni (d_t2 I l) m.Ψ := by
    have := h1 l hl; rw [bv, Ch_a m HK n8 hI (by omega), Ch_a m HK n8 (HK.1 I hI _ (by omega)).1 (by omega), smul_smul]; /-> this : d_li l < d_lj l ∧ d_lj l < d_ni + 4 ∧ d_lx (d_li l) (d_lj l) = l  ⊢ (b_sa I (d_lj l) * b_sa (b_fl I (d_lj l)) (d_li l)) • (Ch m d_ni (b_fl (b_fl I (d_lj l)) (d_li l))) m.Ψ = … -/ rfl
  unfold U cs3 d_sg d_tg; split_ifs with a c
  --> a : x < d_nL  ⊢ (Ch m d_ni I) (bv m x) = d_s2 I x • (Ch m d_ni (d_t2 I x)) m.Ψ
  · exact b hI a
  --> a : ¬x < d_nL;  c : x < d_nL + (d_ni + 4)
  --> ⊢ (Ch m d_ni I) ((fun i => (m.a (io d_ni i)) m.Ψ) (x - d_nL)) = b_sa I (x - d_nL) • (Ch m d_ni (b_fl I (x - d_nL))) m.Ψ
  · exact Ch_a m HK n8 hI (by omega) _
  --> a : ¬x < d_nL;  c : ¬x < d_nL + (d_ni + 4)
  --> ⊢ (Ch m d_ni I) ((fun k l => (m.c (io d_ni k)) (bv m l)) ((x - (d_nL + (d_ni + 4))) / d_nL) ((x - (d_nL + (d_ni + 4))) % d_nL)) = (b_sc I (d_xk x) * d_s2 (b_fl I (d_xk x)) (d_xl x)) • (Ch m d_ni (d_t2 (b_fl I (d_xk x)) (d_xl x))) m.Ψ
  · have z : x - (d_nL + (d_ni + 4)) < (d_ni + 4) * d_nL := by omega
    have p := Nat.pos_of_lt_mul_left z; have k := (Nat.div_lt_iff_lt_mul p).2 z
    --> p : 0 < d_nL;  k : (x - (d_nL + (d_ni + 4))) / d_nL < d_ni + 4
    beta_reduce; rw [Ch_c m HK n8 hI k, b (HK.1 I hI _ (by omega)).1 (Nat.mod_lt _ p), smul_smul]; /-> ⊢ (b_sc I ((x - (d_nL + (d_ni + 4))) / d_nL) * d_s2 (b_fl I ((x - (d_nL + (d_ni + 4))) / d_nL)) ((x - (d_nL + (d_ni + 4))) % d_nL)) • (Ch m d_ni (d_t2 (b_fl I ((x - (d_nL + (d_ni + 4))) / d_nL)) ((x - (d_nL + (d_ni + 4))) % d_nL))) m.Ψ = … -/ rfl
omit H in
theorem vl {I y} (h : ⟪Ch m d_ni I m.Ψ, y⟫ᵣ ≠ 0) : d_vl I = 1 := if_pos ⟨Ch_vl m _ h 0 (by omega), Ch_vl m _ h 1 (by omega)⟩
theorem sec (HK : Bk.Facts) {I s} (hI : I < d_NI) (hs : s < 2) : 0 ≤ Es m s (Hh I s) (Ch m d_ni I) + (if d_lv I s = 1 then d_kr I s * d_De (d_ti I s) else 0) * ⟪Ch m d_ni I m.Ψ, Ch m d_ni I m.Ψ⟫ᵣ +
    qf d_nx d_nx (fun x y => if d_lv I s = 1 then d_Gx (d_ti I s) x y + (if x < d_nL then if y < d_nL then d_dc I s 0 x y + d_dc I s 1 x y else 0 else 0) else 0) (fun x => Ch m d_ni I (U m x)) (fun x => Ch m d_ni I (U m x)) := by
  have u0 {x} (hx : x < d_nx) (h : d_sg I x = 0) : Ch m d_ni I (U m x) = 0 := by rw [Ue m H HK hI hx, h, zero_smul]
  obtain ⟨⟨-, -, -, -, -, hX⟩, -, -, -, -, -, -, h1, -, h2, -⟩ := H
  --> hX : d_nx = d_nL + (d_ni + 4) + (d_ni + 4) * d_nL
  --> h1 : ∀ I < d_NI, ∀ s < 2, d_lv I s ≠ 1 ∨ d_ti I s < d_nT ∧ d_ts (d_ti I s) = s ∧ (∀ c < 4, d_ky (d_ti I s) c = b_bit I c + b_bit I (d_ni + c)) ∧ (∀ t < 2, 0 < d_bb I s t) ∧ d_us I s 0 + d_us I s 1 ≤ 1 ∧ ∀ x < d_nx, d_ps (d_ti I s) x < d_na (d_ti I s) ∨ d_sg I x = 0 ∨ ∀ v < d_M - ns s, d_Sv x s (ns s + v) = 0
  --> h2 : ∀ j < d_nT, 0 ≤ d_De j ∧ (∀ r < d_na j, d_ls j r < d_nx ∧ d_ps j (d_ls j r) = r) ∧ (∀ x < d_nx, d_na j ≤ d_ps j x ∨ d_ls j (d_ps j x) = x) ∧ psd (d_M - ns (d_ts j) + d_na j) fun a b => d_TM j (d_ts j) (d_M - ns (d_ts j)) a b
  let y (v) := Ch m d_ni I (Y m s v)
  have ny : ∑ v ∈ range (d_M - ns s), ⟪y v, y v⟫ᵣ ≤ d_kr I s * ⟪Ch m d_ni I m.Ψ, Ch m d_ni I m.Ψ⟫ᵣ := Ch_num m _ I hs (m.total_Ψ s) _
  have nz (t) (ht : t < 2) (v) : ∑ w ∈ range (d_M - ns t), ⟪Ch m d_ni I (Vi m d_ni t w (Y m s v)), Ch m d_ni I (Vi m d_ni t w (Y m s v))⟫ᵣ ≤ (d_kr I t - if s = t then 1 else d_zr) * ⟪y v, y v⟫ᵣ := by
    refine (Ch_num m _ I ht (so_ea m (m.total_Ψ t) _) _).trans_eq ?_
    --> ⊢ (↑(spinCount 7 d_up t) - SpinOrbitals.δ ((2 * (ns s + v) + s) % 2) t - ↑(b_nn d_ni I t)) * inner ℝ ((Ch m d_ni I) ((m.a (2 * (ns s + v) + s)) m.Ψ)) ((Ch m d_ni I) ((m.a (2 * (ns s + v) + s)) m.Ψ)) = …
    rw [sub_right_comm, show (2 * (ns s + v) + s) % 2 = s by omega]; /-> ⊢ (↑(spinCount 7 d_up t) - ↑(b_nn d_ni I t) - SpinOrbitals.δ s t) * … = … -/ rfl
  by_cases L : d_lv I s = 1 <;> simp only [L, if_true, if_false]
  --> L : d_lv I s = 1
  --> ⊢ 0 ≤ Es m s (Hh I s) ⇑(Ch m d_ni I) + d_kr I s * d_De (d_ti I s) * … + qf d_nx d_nx (fun x y => …) (fun x => (Ch m d_ni I) (U m x)) fun x => (Ch m d_ni I) (U m x)
  · obtain ⟨j1, j2, ky, bb, us, cv⟩ := (h1 I hI s hs).resolve_left (not_not.2 L)
    --> j1 : d_ti I s < d_nT;  j2 : d_ts (d_ti I s) = s
    --> ky : ∀ c < 4, d_ky (d_ti I s) c = b_bit I c + b_bit I (d_ni + c);  bb : ∀ t < 2, 0 < d_bb I s t
    --> us : d_us I s 0 + d_us I s 1 ≤ 1
    --> cv : ∀ x < d_nx, d_ps (d_ti I s) x < d_na (d_ti I s) ∨ d_sg I x = 0 ∨ ∀ v < d_M - ns s, d_Sv x s (ns s + v) = 0
    obtain ⟨de, l1, l2, P⟩ := h2 _ j1; rw [j2] at P
    --> de : 0 ≤ d_De (d_ti I s)
    --> l1 : ∀ r < d_na (d_ti I s), d_ls (d_ti I s) r < d_nx ∧ d_ps (d_ti I s) (d_ls (d_ti I s) r) = r
    --> l2 : ∀ x < d_nx, d_na (d_ti I s) ≤ d_ps (d_ti I s) x ∨ d_ls (d_ti I s) (d_ps (d_ti I s) x) = x
    --> P : psd (d_M - ns s + d_na (d_ti I s)) fun a b => d_TM (d_ti I s) s (d_M - ns s) a b
    have hD (v) : 0 < d_Dv (d_ti I s) v := exp_pos _
    have e : Hh I s = d_Ht (d_ti I s) s := by ext v w; unfold Hh d_Ht; congr 1; /-> v w : ℕ  ⊢ ∑ c ∈ range 4, ↑(b_bit I c + b_bit I (d_ni + c)) * d_J c (ns s + v) (ns s + w) = ∑ c ∈ range 4, ↑(d_ky (d_ti I s) c) * d_J c (ns s + v) (ns s + w) -/ exact sum_congr rfl fun c hc => by rw [ky c (mem_range.1 hc)]
    have t : 0 ≤ _ + qf d_nx d_nx (d_Gx (d_ti I s)) _ _ := tst (d_Ht (d_ti I s) s) (fun v x => d_Sv x s (ns s + v)) (d_Gt (d_ti I s)) (fun v => d_De (d_ti I s) - d_Dv (d_ti I s) v) y (fun x => Ch m d_ni I (U m x)) l1 l2
      (fun x hx => (cv x hx).imp_right (.imp_left (u0 hx))) P
    --> t : 0 ≤ (qf (d_M - ns s) (d_M - ns s) (d_Ht (d_ti I s) s) y y + ∑ v ∈ range (d_M - ns s), (d_De (d_ti I s) - d_Dv (d_ti I s) v) * inner ℝ (y v) (y v) + 2 * qf (d_M - ns s) d_nx (fun v x => d_Sv x s (ns s + v)) y fun x => (Ch m d_ni I) (U m x)) + qf d_nx d_nx (d_Gx (d_ti I s)) (fun x => (Ch m d_ni I) (U m x)) fun x => (Ch m d_ni I) (U m x)
    have d (t) (ht : t < 2) : 0 ≤ d_us I s t * ∑ v ∈ range (d_M - ns s), d_Dv (d_ti I s) v * ⟪y v, y v⟫ᵣ + 2 * ∑ v ∈ range (d_M - ns s), qf (d_M - ns t) d_nL (fun w l => T s t l v w) (fun w => Ch m d_ni I (Vi m d_ni t w (Y m s v))) (fun x => Ch m d_ni I (U m x)) +
        qf d_nL d_nL (d_dc I s t) (fun x => Ch m d_ni I (U m x)) (fun x => Ch m d_ni I (U m x)) :=
      dbl y _ _ (T s t) _ _ (d_lam I s t) (fun l => d_gl l = s + t ∧ d_sg I l ≠ 0) (bb t ht) hD (fun _ => mul_pos (bb t ht) (exp_pos _)) (We _ s t) (nz t ht) (fun v => Ch_pl m _ I ht _ _)
        fun l hl h => (not_and_or.1 h).symm.imp (fun h => u0 (by omega) (not_not.1 h)) fun h _ _ => if_neg h
    have d0 := d 0 (by omega); have d1 := d 1 (by omega)
    --> d0 : 0 ≤ (d_us I s 0 * ∑ v ∈ range (d_M - ns s), d_Dv (d_ti I s) v * inner ℝ (y v) (y v) + 2 * ∑ v ∈ range (d_M - ns s), qf (d_M - ns 0) d_nL (fun w l => T s 0 l v w) (fun w => (Ch m d_ni I) ((Vi m d_ni 0 w) (Y m s v))) fun x => (Ch m d_ni I) (U m x)) + qf d_nL d_nL (d_dc I s 0) (fun x => (Ch m d_ni I) (U m x)) fun x => (Ch m d_ni I) (U m x)
    --> d1 : 0 ≤ (d_us I s 1 * ∑ v ∈ range (d_M - ns s), d_Dv (d_ti I s) v * inner ℝ (y v) (y v) + 2 * ∑ v ∈ range (d_M - ns s), qf (d_M - ns 1) d_nL (fun w l => T s 1 l v w) (fun w => (Ch m d_ni I) ((Vi m d_ni 1 w) (Y m s v))) fun x => (Ch m d_ni I) (U m x)) + qf d_nL d_nL (d_dc I s 1) (fun x => (Ch m d_ni I) (U m x)) fun x => (Ch m d_ni I) (U m x)
    have p := mul_le_mul_of_nonneg_right us (sum_nonneg fun v (_ : v ∈ range (d_M - ns s)) => mul_nonneg (hD v).le (real_inner_self_nonneg (x := y v)))
    --> p : (d_us I s 0 + d_us I s 1) * ∑ i ∈ range (d_M - ns s), d_Dv (d_ti I s) i * inner ℝ (y i) (y i) ≤ 1 * ∑ i ∈ range (d_M - ns s), d_Dv (d_ti I s) i * inner ℝ (y i) (y i)
    have r := mul_le_mul_of_nonneg_left ny de
    --> r : d_De (d_ti I s) * ∑ v ∈ range (d_M - ns s), inner ℝ (y v) (y v) ≤ d_De (d_ti I s) * (d_kr I s * inner ℝ ((Ch m d_ni I) m.Ψ) ((Ch m d_ni I) m.Ψ))
    have hL : d_nL ≤ d_nx := by omega
    rw [e, Es, sum_range_succ, sum_range_one]
    conv_rhs => enter [2]; simp only [qf, add_mul, ite_mul, zero_mul, sum_add_distrib, sum_ite_irrel, sum_const_zero, sum_lt hL]
    simp only [sub_mul, sum_sub_distrib, ← mul_sum] at t; simp only [qf, y] at t d0 d1 p r ⊢; linarith only [t, d0, d1, p, r]
  --> L : ¬d_lv I s = 1
  --> ⊢ 0 ≤ Es m s (Hh I s) ⇑(Ch m d_ni I) + 0 * … + qf d_nx d_nx (fun x y => 0) (fun x => (Ch m d_ni I) (U m x)) fun x => (Ch m d_ni I) (U m x)
  · have k : d_kr I s * ⟪Ch m d_ni I m.Ψ, Ch m d_ni I m.Ψ⟫ᵣ ≤ 0 := by
      contrapose! L; /-> L : 0 < d_kr I s * inner ℝ ((Ch m d_ni I) m.Ψ) ((Ch m d_ni I) m.Ψ)  ⊢ d_lv I s = 1 -/ exact if_pos ⟨vl m (right_ne_zero_of_mul L.ne'), Nat.cast_lt.1 (sub_pos.1 (pos_of_mul_pos_left L real_inner_self_nonneg))⟩
    have o {n} {z : ℕ → Fock} (h : ∑ v ∈ range n, ⟪z v, z v⟫ᵣ ≤ 0) (v) (hv : v ∈ range n) (x) : ⟪z v, x⟫ᵣ = 0 := nul ((single_le_sum (f := fun v => ⟪z v, z v⟫ᵣ) (fun _ _ => real_inner_self_nonneg) hv).trans h) x
    have y0 := o (ny.trans k)
    --> y0 : ∀ v ∈ range (d_M - ns s), ∀ (x : Fock), inner ℝ (y v) x = 0
    have z0 (t) (ht : t ∈ range 2) (v) (hv : v ∈ range (d_M - ns s)) := o ((nz t (mem_range.1 ht) v).trans (by rw [y0 v hv, mul_zero]))
    --> z0 : ∀ t ∈ range 2, ∀ v ∈ range (d_M - ns s), ∀ v_1 ∈ range (d_M - ns t), ∀ (x : Fock), inner ℝ ((Ch m d_ni I) ((Vi m d_ni t v_1) (Y m s v))) x = 0
    simp only [y] at y0; /-> y0 : ∀ v ∈ range (d_M - ns s), ∀ (x : Fock), inner ℝ ((Ch m d_ni I) (Y m s v)) x = 0 -/ simp +contextual only [Es, qf, y0, z0, mul_zero, zero_mul, sum_const_zero, add_zero, le_refl]
theorem low (HK : Bk.Facts) (HS : DS.Facts) (HF : DF.Facts) : d_EL ≤ d_cn + En m d_M d_ni d_h d_F.f1 d_J := by
  have ⟨⟨_, n8, _, _, hN, _⟩, _, _, g1, g2, b1, b2, _, P, _⟩ := H
  --> left✝⁵ : 4 ≤ d_ni;  n8 : d_ni ≤ 8;  left✝⁴ : 16 ≤ d_M;  left✝³ : d_up ≤ 7;  hN : d_NI = 2 ^ (d_ni + 4)
  --> right✝¹ : d_nx = d_nL + (d_ni + 4) + (d_ni + 4) * d_nL
  --> left✝² : ∀ l < d_nL, d_li l < d_lj l ∧ d_lj l < d_ni + 4 ∧ d_lx (d_li l) (d_lj l) = l
  --> left✝¹ : ∀ j < d_ni + 4, ∀ i < j, d_lx i j < d_nL ∧ d_li (d_lx i j) = i ∧ d_lj (d_lx i j) = j
  --> g1 : ∀ I < d_NI, ∀ x < d_nx, d_tg I x < d_NI ∧ d_tg (d_tg I x) x = I ∧ (d_sg I x = 0 ∨ d_rk x < d_ct (d_tg I x + d_NI - I) ∧ d_lk (d_tg I x + d_NI - I) (d_rk x) = x)
  --> g2 : ∀ K < 2 * d_NI, ∀ r < d_ct K, d_lk K r < d_nx ∧ d_rk (d_lk K r) = r
  --> b1 : ∀ I < d_NI, d_vl I ≠ 1 ∨ d_bl I < d_nb ∧ d_pl I < d_sz (d_bl I) ∧ d_el (d_bl I) (d_pl I) = I
  --> b2 : ∀ b < d_nb, ∀ r < d_sz b, d_vl (d_el b r) = 1 ∧ d_bl (d_el b r) = b ∧ d_el b r < d_NI ∧ d_pl (d_el b r) = r
  --> left✝ : ∀ I < d_NI, ∀ s < 2, d_lv I s ≠ 1 ∨ d_ti I s < d_nT ∧ d_ts (d_ti I s) = s ∧ (∀ c < 4, d_ky (d_ti I s) c = b_bit I c + b_bit I (d_ni + c)) ∧ (∀ t < 2, 0 < d_bb I s t) ∧ d_us I s 0 + d_us I s 1 ≤ 1 ∧ ∀ x < d_nx, d_ps (d_ti I s) x < d_na (d_ti I s) ∨ d_sg I x = 0 ∨ ∀ v < d_M - ns s, d_Sv x s (ns s + v) = 0
  --> P : ∀ b < d_nb, psd (d_sz b) fun r s => d_Mb (d_el b r) s + if d_el b r = d_el b s then d_dg (d_el b r) else 0
  --> right✝ : (∀ j < d_nT, 0 ≤ d_De j ∧ (∀ r < d_na j, d_ls j r < d_nx ∧ d_ps j (d_ls j r) = r) ∧ (∀ x < d_nx, d_na j ≤ d_ps j x ∨ d_ls j (d_ps j x) = x) ∧ psd (d_M - ns (d_ts j) + d_na j) fun a b => d_TM j (d_ts j) (d_M - ns (d_ts j)) a b) ∧ True
  let Φ (I) := Ch m d_ni I m.Ψ
  have g : _ = qf d_NI d_NI (fun J L => ∑ x ∈ range d_nx, d_M1 (d_tg J x) x L) Φ Φ := gth d_tg d_lk d_ct d_rk d_sg d_Ct Φ g1 g2
  --> g : (∑ I ∈ range d_NI, qf d_nx d_nx (d_Ct I) (fun x => d_sg I x • Φ (d_tg I x)) fun x => d_sg I x • Φ (d_tg I x)) = qf d_NI d_NI (fun J L => ∑ x ∈ range d_nx, d_M1 (d_tg J x) x L) Φ Φ
  have b := blks (fun J L => ∑ x ∈ range d_nx, d_M1 (d_tg J x) x L + if J = L then d_dg J else 0) Φ d_bl d_pl d_sz d_el (fun I J h => by simp only [d_bl, d_nn, Ch_or m _ h])
    (fun I hI y h => (b1 I hI).resolve_left (not_not.2 (vl m h))) (fun b hb r hr => (b2 b hb r hr).2) fun b hb x => (P b hb x).trans_eq <|
      sum_congr rfl fun r hr => sum_congr rfl fun s hs => by simp only [d_Mb, b2 b hb r (mem_range.1 hr), hb, mem_range.1 hs, and_self, if_true]
  --> b : 0 ≤ qf d_NI d_NI (fun J L => ∑ x ∈ range d_nx, d_M1 (d_tg J x) x L + if J = L then d_dg J else 0) Φ Φ
  simp +contextual only [qf, add_mul, sum_add_distrib, ite_mul, zero_mul, sum_ite_eq, if_true] at b; rw [qf] at g; rw [← g, ← sum_add_distrib] at b
  --> g : … = ∑ i ∈ range d_NI, ∑ j ∈ range d_NI, (∑ x ∈ range d_nx, d_M1 (d_tg i x) x j) * inner ℝ (Φ i) (Φ j)
  --> b : 0 ≤ ∑ x ∈ range d_NI, ((qf d_nx d_nx (d_Ct x) (fun x_1 => d_sg x x_1 • Φ (d_tg x x_1)) fun x_1 => d_sg x x_1 • Φ (d_tg x x_1)) + d_dg x * inner ℝ (Φ x) (Φ x))
  suffices 0 ≤ d_cE 0 * ⟪m.Ψ, m.Ψ⟫ᵣ + En m d_M d_ni d_h d_F.f1 d_J by rw [m.normal, d_cE] at this; /-> this : 0 ≤ (d_cn - d_EL) * 1 + En m d_M d_ni d_h d_F.f1 d_J -/ linarith only [this]
  rw [d3 m H HK HS HF, Ch_cp m HK n8, ← hN, mul_sum, ← sum_add_distrib]; refine b.trans (sum_le_sum fun I hI => ?_); rw [mem_range] at hI
  --> I : ℕ;  hI : I < d_NI
  --> ⊢ (qf d_nx d_nx (d_Ct I) (fun x => d_sg I x • Φ (d_tg I x)) fun x => d_sg I x • Φ (d_tg I x)) + d_dg I * inner ℝ (Φ I) (Φ I) ≤ d_cE 0 * inner ℝ ((Ch m d_ni I) m.Ψ) ((Ch m d_ni I) m.Ψ) + ((qf d_nx d_nx d_g0 (fun x => (Ch m d_ni I) (U m x)) fun x => (Ch m d_ni I) (U m x)) + ∑ s ∈ range 2, Es m s (Hh I s) ⇑(Ch m d_ni I))
  have s0 := sec m H HK hI (s := 0) (by omega); have s1 := sec m H HK hI (s := 1) (by omega)
  --> s0 : 0 ≤ Es m 0 (Hh I 0) ⇑(Ch m d_ni I) + (if d_lv I 0 = 1 then d_kr I 0 * d_De (d_ti I 0) else 0) * inner ℝ ((Ch m d_ni I) m.Ψ) ((Ch m d_ni I) m.Ψ) + qf d_nx d_nx (fun x y => if d_lv I 0 = 1 then d_Gx (d_ti I 0) x y + if x < d_nL then if y < d_nL then d_dc I 0 0 x y + d_dc I 0 1 x y else 0 else 0 else 0) (fun x => (Ch m d_ni I) (U m x)) fun x => (Ch m d_ni I) (U m x)
  --> s1 : 0 ≤ Es m 1 (Hh I 1) ⇑(Ch m d_ni I) + (if d_lv I 1 = 1 then d_kr I 1 * d_De (d_ti I 1) else 0) * inner ℝ ((Ch m d_ni I) m.Ψ) ((Ch m d_ni I) m.Ψ) + qf d_nx d_nx (fun x y => if d_lv I 1 = 1 then d_Gx (d_ti I 1) x y + if x < d_nL then if y < d_nL then d_dc I 1 0 x y + d_dc I 1 1 x y else 0 else 0 else 0) (fun x => (Ch m d_ni I) (U m x)) fun x => (Ch m d_ni I) (U m x)
  have u (x) (hx : x ∈ range d_nx) := (Ue m H HK hI (mem_range.1 hx)).symm
  --> u : ∀ x ∈ range d_nx, d_sg I x • (Ch m d_ni (d_tg I x)) m.Ψ = (Ch m d_ni I) (U m x)
  simp +contextual only [qf, Φ, u, d_Ct, d_dg, sum_range_succ, sum_range_zero, zero_add, sub_mul, add_mul, sum_add_distrib, sum_sub_distrib]; simp only [qf] at s0 s1; linarith only [s0, s1]
end QM.DN
end
end

-- Module QS
def QS.Facts : Prop :=
  (((16 : ℕ) ≤ (Numerics.«q_M»)) ∧ (∀ «p» : ℕ, «p» < (4 : ℕ) → (∀ «c» : ℕ, «c» < (4 : ℕ) → (if («p» = «c») then ((0 : ℝ) < ((Numerics.«q_gam» «p» «c») ^ (2 : ℕ))) else ((Numerics.«q_gam» «p» «c») = (0 : ℝ)))))) ∧
  (Numerics.psd (Numerics.«q_M») fun «p» «q» : ℕ => (((Numerics.«q_EE» (max «p» «q») (min «p» «q»)) - (Numerics.«q_S» «p» «q»)) - (if («p» = «q») then (0.00000000000000000001 : ℝ) else (0 : ℝ)))) ∧
  True
section
noncomputable section
namespace QM
open Finset Real MeasureTheory Numerics
def q_B : GB := ⟨q_w, q_s, q_X, fun p => lt_max_of_lt_right (by norm_num)⟩
theorem q_dual (H : QS.Facts) : ∃ f : ℕ → Space → ℝ, (∀ v, Trial (f v)) ∧ (∀ p < q_M, ∀ x, q_B.g p x = ∑ v ∈ range q_M, q_E p v * f v x) ∧
    ∀ b, quad q_M (fun v w => ∫ x, f v x * f w x) b ≤ ∑ v ∈ range q_M, b v ^ 2 := by
  have e (p q) : q_EE (max p q) (min p q) = ∑ v ∈ range q_M, q_E p v * q_E q v := by
    rcases le_total p q with h | h <;> simp [q_EE, h, mul_comm]
  have := H.2.1; simp only [e] at this
  --> this : psd q_M fun p q => ∑ v ∈ range q_M, q_E p v * q_E q v - q_S p q - if p = q then 1e-20 else 0
  exact exists_dual q_B _ _ (by norm_num) this
theorem q_gamE (H : QS.Facts) (c) (hc : c < 4) (v) : ∑ p ∈ range 16, q_gam p c * q_E p v = if c = v then 1 else 0 := by
  have h := H.1.2
  --> h : ∀ p < 4, ∀ c < 4, if p = c then 0 < q_gam p c ^ 2 else q_gam p c = 0
  simp only [q_E, mul_add, sum_add_distrib]
  --> ⊢ (∑ x ∈ range 16, q_gam x c * q_E0 x v + ∑ x ∈ range 16, q_gam x c * if x < 4 then q_E1 x v else 0) = if c = v then 1 else 0
  rw [add_comm, sum_eq_single_of_mem c (mem_range.2 (by omega)), if_pos hc, q_E1, mul_div_cancel₀]
  --> ⊢ ↑(if c = v then 1 else 0) - ∑ p ∈ range 16, q_gam p c * q_E0 p v + … = if c = v then 1 else 0
  · simp
  --> ⊢ q_gam c c ≠ 0
  · have := h c hc c hc; rintro e; /-> this : if c = c then 0 < q_gam c c ^ 2 else q_gam c c = 0;  e : q_gam c c = 0  ⊢ False -/ simp [e] at this
  --> ⊢ ∀ b ∈ range 16, b ≠ c → (q_gam b c * if b < 4 then q_E1 b v else 0) = 0
  · intro p _ hp; split_ifs with h4
    --> p : ℕ;  a✝ : p ∈ range 16;  hp : p ≠ c;  h4 : p < 4  ⊢ q_gam p c * q_E1 p v = 0
    · have := h p h4 c hc; simp [hp] at this; /-> this : q_gam p c = 0 -/ simp [this]
    --> p : ℕ;  a✝ : p ∈ range 16;  hp : p ≠ c;  h4 : ¬p < 4  ⊢ q_gam p c * 0 = 0
    · simp
end QM
end
end

-- Module QA
def QA.Facts : Prop :=
  (∀ «k» : ℕ, «k» < (3 : ℕ) → (∀ «i» : ℕ, «i» < (Numerics.«q_ng») → (((Numerics.«q_gr» «k» «i») < (Numerics.«q_gr» «k» («i» + (1 : ℕ)))) ∧ ((((Numerics.«q_gr» «k» («i» + (1 : ℕ))) - (Numerics.«q_gr» «k» «i»)) ≤ (Numerics.«q_wd» «k» «i»)) ∧ (((Numerics.«q_gr» «k» («i» + (1 : … (the rest restates the numerics in Lean)
section
noncomputable section
namespace QM
open Finset Real MeasureTheory Numerics
theorem q_cs_pos (j) : 0 < q_cs j := lt_max_of_lt_right (by norm_num)
def q_G : GB := ⟨q_Gw, q_Gs, q_GX, fun p => by unfold q_Gs; split_ifs; /-> h✝ : p < q_nc  ⊢ 0 < q_cs p -/ exacts [q_cs_pos _, rs_pos _]⟩
theorem q_I1 (HC : Cm.Facts) (H : QA.Facts) (u) (hu : Trial u) (b) (hb : ∀ p < q_M, q_B.co u p = lc q_M b (q_E p)) :
    quad q_M q_h b ≤ form₁ (fun x => Ut q_nu q_uq q_uX q_mt x + -1 * Vn x) u u := by
  obtain ⟨hw, hua, hub, hla, g1', g2', ⟨pT, pA, p0, pk, hn, pc⟩, ⟨b1, b2⟩, hps, -⟩ := H
  --> hw : ∀ k < 3, ∀ i < q_ng, q_gr k i < q_gr k (i + 1) ∧ q_gr k (i + 1) - q_gr k i ≤ q_wd k i ∧ q_gr k (i + 1) - q_gr k i ≤ q_wd k (i + 1)
  --> hua : ∀ j < q_ns, ∀ k < 3, q_gr k 0 ≤ nX (j % 4) k ∧ nX (j % 4) k ≤ q_gr k q_ng ∧ ∀ i < q_ng + 1, q_ua k i j ≤ ↑(q_Ua k i j)
  --> hub : ∀ j < q_nc + q_nt, ∀ k < 3, q_gr k 0 ≤ q_GX j k ∧ q_GX j k ≤ q_gr k q_ng ∧ ∀ i < q_ng + 1, q_ub k i j ≤ ↑(q_Ub k i j)
  --> hla : ∀ j < q_nc + q_nu, 0 ≤ q_Lc j ∧ ∀ k < 3, ∀ i < q_ng, ↑(q_La k i j) ≤ q_la k i j ∧ ↑(q_La k (i + 1) j) ≤ q_lb k i j
  --> g1' : ∀ a < q_ng + 1, ∀ b < q_ng + 1, q_ck1 a b = 0
  --> g2' : ∀ a < q_ng + 1, ∀ b < q_ng + 1, q_ck2 a b = 0;  pT : 0 < q_eT;  pA : 0 < q_eA;  p0 : 0 < q_e0
  --> pk : 0 < q_kp;  hn : q_ns + q_nt = 108;  pc : ∀ j < q_nc + q_nt, 0 ≤ q_Gc j
  --> b1 : ↑q_c0 / 262144 ^ 3 + (1 + q_eA) * 9 * 2683e-5 + q_e0 ≤ q_mt
  --> b2 : q_eT + q_kp + ↑q_kap / 262144 ^ 3 + 36e-4 * (1 + q_eA) ≤ 0.5
  --> hps : psd (q_nc + q_nt) fun i j => ((if i = j then q_kp else 0) - if j < i then 2 * q_GG i j else if j = i then q_GG i j else 0) + ∑ k ∈ range q_nl, q_Wm i k * q_kk j k
  have iz {P : Prop} {i : Decidable P} (h : @ite ℕ P i 0 1 = 0) : P := by by_contra k; rw [if_neg k] at h; exact one_ne_zero h
  have g1 : ∀ a < q_ng + 1, ∀ b < q_ng + 1, ∀ c < q_ng + 1, ∑ j ∈ range q_ns, q_Ua 0 a j * q_Ua 1 b j * q_Ua 2 c j ≤ q_c0 ∨ ∑ j ∈ range q_ns, q_Ua 0 a j * q_Ua 1 b j * q_Ua 2 c j ≤ q_c0 + ∑ j ∈ range (q_nc + q_nu), q_La 0 a j * q_La 1 b j * q_La 2 c j := fun a ha b hb => by
    --> hb✝ : ∀ p < q_M, q_B.co u p = lc q_M b✝ (q_E p);  a : ℕ;  ha : a < q_ng + 1;  b : ℕ
    --> hb : b < q_ng + 1
    --> ⊢ ∀ c < q_ng + 1, ∑ j ∈ range q_ns, q_Ua 0 a j * q_Ua 1 b j * q_Ua 2 c j ≤ q_c0 ∨ ∑ j ∈ range q_ns, q_Ua 0 a j * q_Ua 1 b j * q_Ua 2 c j ≤ q_c0 + ∑ j ∈ range (q_nc + q_nu), q_La 0 a j * q_La 1 b j * q_La 2 c j
    have := g1' a ha b hb; unfold q_ck1 at this; have := iz this; exact this
  have g2 : ∀ a < q_ng + 1, ∀ b < q_ng + 1, ∀ c < q_ng + 1, ∑ j ∈ range (q_nc + q_nt), q_Ub 0 a j * q_Ub 1 b j * q_Ub 2 c j ≤ q_kap := fun a ha b hb => by
    --> hb✝ : ∀ p < q_M, q_B.co u p = lc q_M b✝ (q_E p);  a : ℕ;  ha : a < q_ng + 1;  b : ℕ
    --> hb : b < q_ng + 1
    --> ⊢ ∀ c < q_ng + 1, ∑ j ∈ range (q_nc + q_nt), q_Ub 0 a j * q_Ub 1 b j * q_Ub 2 c j ≤ q_kap
    have := g2' a ha b hb; unfold q_ck2 at this; have := iz this; /-> this✝ : (have p := fun j => q_Ub 0 a j * q_Ub 1 b j; if ∀ c < q_ng + 1, ∑ j ∈ range (q_nc + q_nt), p j * q_Ub2 c j ≤ q_kap then 0 else 1) = 0;  this : ∀ c < q_ng + 1, ∑ j ∈ range (q_nc + q_nt), (fun j => q_Ub 0 a j * q_Ub 1 b j) j * q_Ub2 c j ≤ q_kap -/ exact this
  clear g1' g2' iz
  have r0 := GB.Rep.sum q_nu fun i => (q_B.rep_gau a1s_pos (q_uX i)).mul (0.1 * q_uq i)
  --> r0 : q_B.Rep (fun x => ∑ i ∈ range q_nu, 0.1 * q_uq i * gau a1_s (q_uX i) x) fun p q => ∑ i ∈ range q_nu, 0.1 * q_uq i * (q_B.S p q * (√(π * a1_s) ^ 3 * gs_cg (q_B.Ps p q + a1_s) (dd3 (q_B.PX p q) (q_uX i))))
  have r1 : q_B.Rep (Ut q_nu q_uq q_uX q_mt) q_U1 := r0.add (q_B.rep_const q_mt)
  have r2 : q_B.Rep (fun x => Ut q_nu q_uq q_uX q_mt x ^ 2) q_U2 := (((GB.Rep.sum q_nu fun i => GB.Rep.sum q_nu fun j => (q_B.rep_gau (half_pos a1s_pos) (q_um i j)).mul (q_uu i j)).add
    (r0.mul (2 * q_mt))).add (q_B.rep_const (q_mt ^ 2))).congr fun x => Ut_sq ..
  have nn {c : ℝ} (h : 0 ≤ c) (k : ℕ) : 0 ≤ 262144 * if k = 0 then c else 1 := by split_ifs <;> positivity
  have G1 := grid3 (g := q_gr) (wd := q_wd) hw q_ns (q_nc + q_nu) q_zc (fun j => cm_rs (j / 4)) q_Lc q_Ls (fun j => nX (j % 4)) q_LX q_Ua q_La q_c0
    (fun j hj k hk => ⟨nn (mul_nonneg (mul_nonneg (by linarith) (nZ_pos _).le) (rw_pos _)) k, rs_pos _, hua j hj k hk⟩)
    (fun j hj k hk => ⟨nn (hla j hj).1 k, by unfold q_Ls; split_ifs; exacts [q_cs_pos _, a1s_pos], by simp [q_La], by simp [q_La], (hla j hj).2 k hk⟩)
    fun a ha b hb c hc => (g1 a ha b hb c hc).elim Nat.le_add_right_of_le id
  --> G1 : ∀ (x : Space), ∑ j ∈ range q_ns, q_zc j * gau (cm_rs (j / 4)) (nX (j % 4)) x ≤ ↑q_c0 / 262144 ^ 3 + ∑ j ∈ range (q_nc + q_nu), q_Lc j * gau (q_Ls j) (q_LX j) x
  have G2 := grid3 (g := q_gr) (wd := q_wd) hw (q_nc + q_nt) 0 (fun j => q_Gc j * q_Gs j / 2) q_Ks q_Lc q_Ls q_GX q_LX q_Ub q_La q_kap
    (fun j hj k hk => ⟨nn (div_nonneg (mul_nonneg (pc j hj) (q_G.hs j).le) zero_le_two) k, lt_max_of_lt_left (q_G.hs j), hub j hj k hk⟩) (by simp) g2
  --> G2 : ∀ (x : Space), ∑ j ∈ range (q_nc + q_nt), q_Gc j * q_Gs j / 2 * gau (q_Ks j) (q_GX j) x ≤ ↑q_kap / 262144 ^ 3 + ∑ j ∈ range 0, q_Lc j * gau (q_Ls j) (q_LX j) x
  refine (quad_sym q_M b q_h0).trans_le (a1_main q_B q_M q_nl r1 r2 pT pA p0 q_E q_SY q_lR q_h0 q_Z q_K q_W (fun _ _ _ => rfl) (fun _ _ => rfl) (fun _ _ _ => rfl) (fun _ _ => rfl) (fun _ _ => rfl) (fun w hw => ?_) u hu b hb)
  --> w : Space → ℝ;  hw : Trial w
  --> ⊢ ((q_eT * ∫ (x : Space), gradSq w x) + (1 + q_eA) * ∑ a ∈ range 4, nZ a * ∫ (x : Space), 1 / ‖x - pt3 (nX a)‖ * w x ^ 2) + q_e0 * ∫ (x : Space), w x ^ 2 ≤ ((∫ (x : Space), gradSq w x) / 2 + ∫ (x : Space), Ut q_nu q_uq q_uX q_mt x * w x ^ 2) + ∑ k ∈ range q_nl, (∑ p ∈ range q_M, q_Z 7 k p * q_B.co w p) ^ 2
  have h1 := coer2 HC r1.1 q_G (q_nc + q_nt) q_Gc (e0 := q_e0) pA (fun x => by
    --> x : Space
    --> ⊢ ∑ j ∈ range 108, (1 + q_eA) * nZ (j % 4) * cm_rw (j / 4) * gau (cm_rs (j / 4)) (nX (j % 4)) x + (1 + q_eA) * 9 * 2683e-5 + q_e0 ≤ Ut q_nu q_uq q_uX q_mt x + ∑ j ∈ range (q_nc + q_nt), q_Gc j * gau (q_G.s j) (q_G.X j) x
    have h := G1 x
    --> h : ∑ j ∈ range q_ns, q_zc j * gau (cm_rs (j / 4)) (nX (j % 4)) x ≤ ↑q_c0 / 262144 ^ 3 + ∑ j ∈ range (q_nc + q_nu), q_Lc j * gau (q_Ls j) (q_LX j) x
    have e1 : ∑ j ∈ range (q_nc + q_nu), q_Lc j * gau (q_Ls j) (q_LX j) x = ∑ j ∈ range q_nc, q_cc j * gau (q_cs j) (q_cX j) x + ∑ j ∈ range q_nu, 0.1 * q_uq j * gau a1_s (q_uX j) x := by
      rw [sum_range_add]; /-> ⊢ ∑ x_1 ∈ range q_nc, q_Lc x_1 * gau (q_Ls x_1) (q_LX x_1) x + ∑ x_1 ∈ range q_nu, q_Lc (q_nc + x_1) * gau (q_Ls (q_nc + x_1)) (q_LX (q_nc + x_1)) x = … -/ congr 1 <;> refine sum_congr rfl fun j hj => ?_ <;> unfold q_Lc q_Ls q_LX <;> simp [mem_range.1 hj]
    have e2 : ∑ j ∈ range (q_nc + q_nt), q_Gc j * gau (q_Gs j) (q_GX j) x = ∑ j ∈ range q_nc, q_cc j * gau (q_cs j) (q_cX j) x + ∑ j ∈ range q_nt, q_zc (q_ns + j) * gau (cm_rs ((q_ns + j) / 4)) (nX ((q_ns + j) % 4)) x := by
      rw [sum_range_add]; /-> ⊢ ∑ x_1 ∈ range q_nc, q_Gc x_1 * gau (q_Gs x_1) (q_GX x_1) x + ∑ x_1 ∈ range q_nt, q_Gc (q_nc + x_1) * gau (q_Gs (q_nc + x_1)) (q_GX (q_nc + x_1)) x = … -/ congr 1 <;> refine sum_congr rfl fun j hj => ?_ <;> unfold q_Gc q_Gs q_GX <;> simp [mem_range.1 hj]
    rw [← hn, sum_range_add, Ut]; simp only [q_G]; unfold q_zc at h e2; linarith) hw
  --> h1 : ((1 + q_eA) * ∑ a ∈ range 4, nZ a * ∫ (x : Space), 1 / ‖x - pt3 (nX a)‖ * w x ^ 2) + q_e0 * ∫ (x : Space), w x ^ 2 ≤ ((36e-4 * (1 + q_eA) * ∫ (x : Space), gradSq w x) + ∫ (x : Space), Ut q_nu q_uq q_uX q_mt x * w x ^ 2) + ∑ j ∈ range (q_nc + q_nt), q_Gc j * ∫ (x : Space), gau (q_G.s j) (q_G.X j) x * w x ^ 2
  have h2 := coercive q_G (q_nc + q_nt) q_Gc pc (fun _ => rfl) (κ := q_kap / 262144 ^ 3) (fun x => by
    --> x : Space
    --> ⊢ ∑ j ∈ range (q_nc + q_nt), q_Gc j * q_G.s j / 2 * gau (q_G.s j) (q_G.X j) x ≤ ↑q_kap / 262144 ^ 3
    refine le_trans (sum_le_sum fun j hj => ?_) ((G2 x).trans (by simp))
    --> j : ℕ;  hj : j ∈ range (q_nc + q_nt)
    --> ⊢ q_Gc j * q_G.s j / 2 * gau (q_G.s j) (q_G.X j) x ≤ q_Gc j * q_Gs j / 2 * gau (q_Ks j) (q_GX j) x
    exact mul_le_mul_of_nonneg_left (gau_mono (q_G.hs j) (le_max_left _ _) _ _) (div_nonneg (mul_nonneg (pc j (mem_range.1 hj)) (q_G.hs j).le) zero_le_two)) hw
  --> h2 : ∑ j ∈ range (q_nc + q_nt), q_Gc j * ∫ (x : Space), gau (q_G.s j) (q_G.X j) x * w x ^ 2 ≤ (↑q_kap / 262144 ^ 3 * ∫ (x : Space), gradSq w x) + ∑ j ∈ range (q_nc + q_nt), q_G.co w j ^ 2
  have h3 := GB.index q_G q_B (q_nc + q_nt) q_M q_nl (fun p k => q_Z 7 k p) (fun k j => q_kk j k) q_Wm (fun a b => q_Dl b a) pk (fun _ _ => rfl) (fun _ _ => rfl) hps hw
  --> h3 : ∑ j ∈ range (q_nc + q_nt), q_G.co w j ^ 2 ≤ (q_kp * ∫ (x : Space), gradSq w x) + ∑ k ∈ range q_nl, (∑ p ∈ range q_M, q_Z 7 k p * q_B.co w p) ^ 2
  have h4 : 0 ≤ ∫ x, gradSq w x := integral_nonneg fun x => by unfold gradSq; positivity
  linear_combination h1 + h2 + h3 + mul_le_mul_of_nonneg_right b2 h4
end QM
end
end

-- Module QF
def QF.Facts : Prop :=
  ((((16 : ℕ) * (Numerics.«q_MF»)) ≤ (Numerics.«q_np»)) ∧ (∀ «p» : ℕ, «p» < (16 : ℕ) → (∀ «r» : ℕ, «r» < (Numerics.«q_MF») → (((Numerics.«q_P» ((«p» * (Numerics.«q_MF»)) + «r»)) = «p») ∧ ((Numerics.«q_Q» ((«p» * (Numerics.«q_MF»)) + «r»)) = «r»))))) ∧
  (∀ «i» : ℕ, «i» < … (the rest restates the numerics in Lean)
section
noncomputable section
namespace QM
open Finset Real MeasureTheory Numerics
def q_F : Fx := ⟨q_B, q_M, q_np, q_MF, q_MG, q_P, q_Q, q_E, q_gam, q_FY, q_Xs, q_RF, q_J⟩
theorem q_R6e (p q r s) : q_R6 p q r s = q_B.R4 p q r s := by
  unfold q_R6; split_ifs
  --> h✝ : max p r < 16 ∧ max q s < q_MF  ⊢ q_R5 (max q s) (min q s) (max p r) (min p r) = q_B.R4 p q r s
  · rw [q_R5, if_pos ⟨min_le_max, min_le_max⟩]; /-> ⊢ q_R4 (max p r) (max q s) (min p r) (min q s) = q_B.R4 p q r s -/ exact q_B.R4_mm p q r s
  --> h✝ : ¬(max p r < 16 ∧ max q s < q_MF)  ⊢ q_R4 p q r s = q_B.R4 p q r s
  · rfl
theorem q_R0e (i j) : q_R0 i j = if j ≤ i then q_F.Rd i j else q_F.Rx i (j - 1) := by rw [q_R0, q_R6e, q_R6e]; /-> ⊢ (if j ≤ i then q_B.R4 (q_P i) (q_Q i) (q_P j) (q_Q j) else q_B.R4 (q_P i) (q_Q i) (q_Q (j - 1)) (q_P (j - 1))) = … -/ rfl
theorem q_R1p (i j) : q_R1 (max i j) (min i j) = q_F.Rd i j + 1 * q_F.Rx i j := by
  rw [q_R1, if_pos min_le_max, q_R0e, q_R0e, if_pos min_le_max, if_neg (by omega)]
  --> ⊢ q_F.Rd (max i j) (min i j) + q_F.Rx (min i j) (max i j + 1 - 1) = q_F.Rd i j + 1 * q_F.Rx i j
  rcases le_total i j with h | h <;> simp [h, q_F.Rd_s j i, q_F.Rx_s j i]
theorem q_R1m (i j) : q_R1 (min i j) (max i j + 1) = q_F.Rd i j + -1 * q_F.Rx i j := by
  rw [q_R1, if_neg (by omega), q_R0e, q_R0e, if_pos (by omega), if_neg (by omega), Nat.add_sub_cancel, sub_eq_add_neg]
  --> ⊢ q_F.Rd (max i j) (min i j) + -q_F.Rx (min i j) (max i j) = q_F.Rd i j + -1 * q_F.Rx i j
  rcases le_total i j with h | h <;> simp [h, q_F.Rd_s j i, q_F.Rx_s j i]
theorem q_Fok (HS : QS.Facts) (H : QF.Facts) : q_F.OK := by
  obtain ⟨⟨h1, h2⟩, h3, -, -, h6, -⟩ := H
  --> h1 : 16 * q_MF ≤ q_np;  h2 : ∀ p < 16, ∀ r < q_MF, q_P (p * q_MF + r) = p ∧ q_Q (p * q_MF + r) = r
  --> h3 : ∀ i < q_np, q_P i < q_M ∧ q_Q i < q_M ∧ q_ix (q_P i) (q_Q i) = i
  --> h6 : ∀ t < 2, psd (4 * q_MG) fun a b => ↑(if a = b then 1 else 0) - q_G4 b t a
  refine ⟨h1, fun i hi => ⟨(h3 i hi).1, (h3 i hi).2.1⟩, h2, q_gamE HS, fun a b i => ?_, fun c v w => ?_, ?_, ?_⟩
  --> a b i : ℕ  ⊢ q_F.RF a b i = mv q_F.np q_F.Rd (q_F.Xs a b) i + mv q_F.np q_F.Rx (q_F.Xs b a) i
  · change q_RF a b i = mv q_np _ (q_Xs a b) i + mv q_np _ (q_Xs b a) i
    --> ⊢ q_RF a b i = mv q_np q_F.Rd (q_Xs a b) i + mv q_np q_F.Rx (q_Xs b a) i
    simp only [q_RF, q_RT, q_Xp, q_R1p, q_R1m, mv]
    rcases lt_trichotomy a b with h | rfl | h
    --> h : a < b  ⊢ (long)
    · simp only [h, h.le, h.ne, not_le.2 h, if_true, if_false, ← sum_add_distrib, ← sum_sub_distrib]; scg; /-> x✝ : x✝¹ ∈ range q_np  ⊢ (q_Xs a b x✝¹ + q_Xs b a x✝¹) / 2 * (q_F.Rd i x✝¹ + 1 * q_F.Rx i x✝¹) - (q_Xs b a x✝¹ - q_Xs a b x✝¹) / 2 * (q_F.Rd i x✝¹ + -1 * q_F.Rx i x✝¹) = q_F.Rd i x✝¹ * q_Xs a b x✝¹ + q_F.Rx i x✝¹ * q_Xs b a x✝¹ -/ ring
    · simp only [le_refl, if_true, ← sum_add_distrib]; scg; /-> x✝ : x✝¹ ∈ range q_np  ⊢ (q_Xs a a x✝¹ + q_Xs a a x✝¹) / 2 * (q_F.Rd i x✝¹ + 1 * q_F.Rx i x✝¹) = q_F.Rd i x✝¹ * q_Xs a a x✝¹ + q_F.Rx i x✝¹ * q_Xs a a x✝¹ -/ ring
    --> h : b < a  ⊢ (long)
    · simp only [h.le, h.ne', not_le.2 h, not_lt.2 h.le, if_true, if_false, ← sum_add_distrib]; scg; /-> x✝ : x✝¹ ∈ range q_np  ⊢ (q_Xs b a x✝¹ + q_Xs a b x✝¹) / 2 * (q_F.Rd i x✝¹ + 1 * q_F.Rx i x✝¹) + (q_Xs a b x✝¹ - q_Xs b a x✝¹) / 2 * (q_F.Rd i x✝¹ + -1 * q_F.Rx i x✝¹) = q_F.Rd i x✝¹ * q_Xs a b x✝¹ + q_F.Rx i x✝¹ * q_Xs b a x✝¹ -/ ring
  --> c v w : ℕ  ⊢ q_F.J c v w = ∑ k ∈ range q_F.MG, q_F.Lc (c * q_F.MG + k) v * q_F.Lc (c * q_F.MG + k) w
  · change q_J c v w = ∑ k ∈ range q_MG, q_FL (c * q_MG + k) v * q_FL (c * q_MG + k) w
    rcases le_total v w with h | h <;> simp [q_J, q_J0, h, mul_comm]
  --> ⊢ q_F.Fox fun i j => q_F.Rd i j + 1 * q_F.Rx i j
  · have : q_F.Fox (q_Rs 0) := by have h := h6 0 (by omega); push_cast at h; /-> h : psd (4 * q_MG) fun a b => (if a = b then 1 else 0) - q_G4 b 0 a -/ exact h
    rwa [show q_Rs 0 = _ from funext₂ q_R1p] at this
  --> ⊢ q_F.Fox fun i j => q_F.Rd i j + -1 * q_F.Rx i j
  · have : q_F.Fox (q_Rs 1) := by have h := h6 1 (by omega); push_cast at h; /-> h : psd (4 * q_MG) fun a b => (if a = b then 1 else 0) - q_G4 b 1 a -/ exact h
    rwa [show q_Rs 1 = _ from funext₂ q_R1m] at this
theorem q_ffe (HS : QS.Facts) (H : QF.Facts) (n m) : ∀ a < q_ni, ∀ b < q_ni, ∀ v < q_M, ∀ w < q_M, q_ff n m a b v w = q_F.f1 n m a b v w + q_F.f1 m n b a w v := by
  obtain ⟨-, h3, h4, h5, -⟩ := H
  --> h3 : ∀ i < q_np, q_P i < q_M ∧ q_Q i < q_M ∧ q_ix (q_P i) (q_Q i) = i
  --> h4 : ∀ p < q_M, ∀ q < q_M, q_np ≤ q_ix p q ∨ q_P (q_ix p q) = p ∧ q_Q (q_ix p q) = q
  --> h5 : ∀ p < q_M, ∀ a < q_ni, ∀ b < q_ni, ∀ w < q_M, 0 < q_Xe p a b w
  have x (a b v w) : q_F.F1 a b v w = ∑ p ∈ range q_M, ∑ q ∈ range q_M, ((q_X1 a b p q : ℝ) - 32768) / 32768 * (q_E p v * q_E q w) := by
    rw [sum_enum2 h3]
    --> ⊢ q_F.F1 a b v w = ∑ i ∈ range q_np, (↑(q_X1 a b (q_P i) (q_Q i)) - 32768) / 32768 * (q_E (q_P i) v * q_E (q_Q i) w)
    · refine sum_congr rfl fun i hi => ?_
      --> i : ℕ;  hi : i ∈ range q_np  ⊢ q_F.Xs a b i * (q_F.E (q_F.P i) v * q_F.E (q_F.Q i) w) = …
      have hi : i < q_np := mem_range.1 hi
      rw [q_X1, (h3 i hi).2.2, if_pos hi]; /-> ⊢ … = (↑(q_Xi a b i) - 32768) / 32768 * (q_E (q_P i) v * q_E (q_Q i) w) -/ rfl
    --> ⊢ ∀ p < q_M, ∀ q < q_M, … ≠ 0 → q_ix p q < q_np ∧ q_P (q_ix p q) = p ∧ q_Q (q_ix p q) = q
    · intro p hp q hq z; by_cases h : q_ix p q < q_np
      --> p : ℕ;  hp : p < q_M;  q : ℕ;  hq : q < q_M
      --> z : (↑(q_X1 a b p q) - 32768) / 32768 * (q_E p v * q_E q w) ≠ 0;  h : q_ix p q < q_np
      · exact ⟨h, (h4 p hp q hq).resolve_left (by omega)⟩
      --> p : ℕ;  hp : p < q_M;  q : ℕ;  hq : q < q_M
      --> z : (↑(q_X1 a b p q) - 32768) / 32768 * (q_E p v * q_E q w) ≠ 0;  h : ¬q_ix p q < q_np
      · simp [q_X1, h] at z
  have k (a) (ha : a < q_ni) (b) (hb : b < q_ni) (v w) (hw : w < q_M) (h : a ≤ b) : q_F0 v a b w = q_F.F1 a b v w + q_F.F1 b a w v := by
    rw [q_F0, if_pos h]
    --> ⊢ (↑(∑ p ∈ range q_M, q_ET v p * q_Xlo w a b p) / 16777216 + ↑(∑ p ∈ range q_M, q_ET v p * q_Xhi w a b p) - 8388608 * ↑(q_Es v)) / 2251799813685248 - q_Xc w a b + ∑ p ∈ range 4, (q_E1 p v * q_XE1 w a b p + q_XE2 v a b p * q_E1 p w) = q_F.F1 a b v w + q_F.F1 b a w v
    refine (priv_eq (M := q_M) (by have := HS.1.1; omega) (q_E0 · v) (q_E1 · v) (q_E0 · w) (q_E1 · w) (q_XE0 · a b w) (fun p q => ((q_Xd p a b q : ℝ) - 65536) / 32768)
      (fun p hp => xe_eq q_M (q_Xd p a b) (q_ET w) _ (if_pos h) (h5 p hp a ha b hb w hw)) (limb_eq q_M (q_ET v) (q_Xe · a b w))).trans ?_
    --> ⊢ ∑ p ∈ range q_M, ∑ q ∈ range q_M, (↑(q_Xd p a b q) - 65536) / 32768 * ((q_E0 p v + if p < 4 then q_E1 p v else 0) * (q_E0 q w + if q < 4 then q_E1 q w else 0)) = q_F.F1 a b v w + q_F.F1 b a w v
    rw [x a b, x b a, sum_comm (f := fun p q => ((q_X1 b a p q : ℝ) - 32768) / 32768 * _)]; simp only [← sum_add_distrib, q_Xd, q_E, Nat.cast_add]; scg; /-> x✝² : x✝³ ∈ range q_M;  x✝ : x✝¹ ∈ range q_M  ⊢ (long) -/ ring
  intro a ha b hb v hv w hw
  --> a : ℕ;  ha : a < q_ni;  b : ℕ;  hb : b < q_ni;  v : ℕ;  hv : v < q_M;  w : ℕ;  hw : w < q_M
  have e : q_e1 = q_F.e1 := rfl
  rw [q_ff, e, Fx.f1, Fx.f1]; split_ifs with h
  --> h : a ≤ b
  --> ⊢ q_F0 v a b w + q_F.e1 n m a b v w + q_F.e1 m n b a w v = q_F.F1 a b v w + q_F.e1 n m a b v w + (q_F.F1 b a w v + q_F.e1 m n b a w v)
  · rw [k a ha b hb v w hw h]; /-> ⊢ q_F.F1 a b v w + q_F.F1 b a w v + q_F.e1 n m a b v w + q_F.e1 m n b a w v = … -/ ring
  --> h : ¬a ≤ b
  --> ⊢ q_F0 w b a v + q_F.e1 n m a b v w + q_F.e1 m n b a w v = q_F.F1 a b v w + q_F.e1 n m a b v w + (q_F.F1 b a w v + q_F.e1 m n b a w v)
  · rw [k b hb a ha w v hv (by omega)]; /-> ⊢ q_F.F1 b a w v + q_F.F1 a b v w + q_F.e1 n m a b v w + q_F.e1 m n b a w v = … -/ ring
end QM
end
end

-- Module QB
def QB.Facts : Prop :=
  (((4 : ℕ) ≤ (Numerics.«q_ni»)) ∧ (((Numerics.«q_ni») ≤ (8 : ℕ)) ∧ (((16 : ℕ) ≤ (Numerics.«q_M»)) ∧ (((Numerics.«q_up») ≤ (7 : ℕ)) ∧ (((Numerics.«q_NI») = ((2 : ℕ) ^ ((Numerics.«q_ni») + (4 : ℕ)))) ∧ ((Numerics.«q_nx») = (((Numerics.«q_nL») + ((Numerics.«q_ni») + (4 : ℕ))) + … (the rest restates the numerics in Lean)
section
noncomputable section
namespace QM.QN
open Finset Real MeasureTheory Numerics
local notation "sp" => b_sp q_ni
local notation "ob" => b_ob q_ni
local notation "ns" => b_ns q_ni
variable (m : SO q_up)
def bv (l : ℕ) := m.a (io q_ni (q_lj l)) (m.a (io q_ni (q_li l)) m.Ψ)
def U := cs3 q_nL (q_ni + 4) (bv m) (fun i => m.a (io q_ni i) m.Ψ) fun k l => m.c (io q_ni k) (bv m l)
def Y (s v : ℕ) := Vi m q_ni s v m.Ψ
def T (s t l v w : ℕ) := if q_gl l = s + t then q_Tt l s (ns s + v) (ns t + w) else 0
theorem Te (s t l v w) : T s t l v w = q_al l s (ns s + v) / (q_al l s (ns s + v) + q_al l t (ns t + w)) * q_Fa l s (ns s + v) t (ns t + w) := by
  unfold T; split_ifs with h
  --> h : q_gl l = s + t  ⊢ q_Tt l s (ns s + v) (ns t + w) = …
  · rw [q_Tt, h, Nat.add_sub_cancel_left]
  --> h : ¬q_gl l = s + t
  --> ⊢ 0 = q_al l s (ns s + v) / (q_al l s (ns s + v) + q_al l t (ns t + w)) * q_Fa l s (ns s + v) t (ns t + w)
  · unfold q_gl at h; rw [q_Fa, q_fm, q_fm, if_neg (by omega), if_neg (by omega)]; /-> h : ¬sp (q_li l) + sp (q_lj l) = s + t  ⊢ 0 = q_al l s (ns s + v) / (q_al l s (ns s + v) + q_al l t (ns t + w)) * (0 - 0) -/ simp
theorem Fn (l s p t q) : q_Fa l s p t q = -q_Fa l t q s p := (neg_sub _ _).symm
theorem We (j s t l k) : q_Wc j s t l k = ∑ v ∈ range (q_M - ns s), (∑ w ∈ range (q_M - ns t), T s t l v w * T s t k v w) * (1 / q_Dv j v) := by
  by_cases a : q_gl l = s + t <;> by_cases b : q_gl k = s + t <;> rcases le_total l k with h | h <;> simp [q_Wc, q_r0, q_iD, T, a, b, h, mul_comm]
def Es (s : ℕ) (H : ℕ → ℕ → ℝ) (χ : Fock → Fock) : ℝ := qf (q_M - ns s) (q_M - ns s) H (fun v => χ (Y m s v)) (fun v => χ (Y m s v)) +
  2 * qf (q_M - ns s) q_nx (fun v x => q_Sv x s (ns s + v)) (fun v => χ (Y m s v)) (fun x => χ (U m x)) +
  2 * ∑ t ∈ range 2, ∑ v ∈ range (q_M - ns s), qf (q_M - ns t) q_nL (fun w l => T s t l v w) (fun w => χ (Vi m q_ni t w (Y m s v))) (fun x => χ (U m x))
def Y1 (s p t q : ℕ) := q_hs s p t q * ⟪m.a (2 * p + s) m.Ψ, m.a (2 * q + t) m.Ψ⟫ᵣ
def Y2 (s p t q : ℕ) := ∑ l ∈ range q_nL, q_Fa l s p t q * ⟪m.a (2 * q + t) (m.a (2 * p + s) m.Ψ), bv m l⟫ᵣ
theorem Y2s (s p t q) : Y2 m s p t q = Y2 m t q s p := by unfold Y2; scg; rw [Fn, m.aa, inner_neg_left, neg_mul_neg]
theorem Y1s (s p t q) : Y1 m s p t q = Y1 m t q s p := by rw [Y1, Y1, real_inner_comm]; /-> ⊢ q_hs s p t q * inner ℝ ((m.a (2 * q + t)) m.Ψ) ((m.a (2 * p + s)) m.Ψ) = q_hs t q s p * inner ℝ ((m.a (2 * q + t)) m.Ψ) ((m.a (2 * p + s)) m.Ψ) -/ simp only [q_hs, q_h, eq_comm (a := s), add_comm (q_h0 p q)]
variable (H : QB.Facts)
include H
theorem d2 (HS : QS.Facts) (HF : QF.Facts) : ∑ s ∈ range 2, ∑ t ∈ range 2, 2 * ∑ a ∈ range (ns s), ∑ b ∈ range (ns t), ∑ p ∈ range q_M, ∑ q ∈ range q_M, q_F.f1 (ns s) (ns t) a b p q * GS m s t p q a b =
    ∑ s ∈ range 2, ∑ p ∈ range q_M, ∑ t ∈ range 2, ∑ q ∈ range q_M, Y2 m s p t q := by
  obtain ⟨⟨n4, -⟩, h1, h2, -⟩ := H
  --> n4 : 4 ≤ q_ni;  h1 : ∀ l < q_nL, q_li l < q_lj l ∧ q_lj l < q_ni + 4 ∧ q_lx (q_li l) (q_lj l) = l
  --> h2 : ∀ j < q_ni + 4, ∀ i < j, q_lx i j < q_nL ∧ q_li (q_lx i j) = i ∧ q_lj (q_lx i j) = j
  let X (s p t q : ℕ) := ∑ l ∈ range q_nL, q_fm l s p t q * ⟪m.a (2 * q + t) (m.a (2 * p + s) m.Ψ), bv m l⟫ᵣ
  have e (s p t q) : Y2 m s p t q = X s p t q + X t q s p := by
    simp only [X, Y2, ← sum_add_distrib]; scg; rw [m.aa (2 * p + s), inner_neg_left, q_Fa]; /-> x✝ : x✝¹ ∈ range q_nL  ⊢ (q_fm x✝¹ s p t q - q_fm x✝¹ t q s p) * inner ℝ ((m.a (2 * q + t)) ((m.a (2 * p + s)) m.Ψ)) (bv m x✝¹) = q_fm x✝¹ s p t q * inner ℝ ((m.a (2 * q + t)) ((m.a (2 * p + s)) m.Ψ)) (bv m x✝¹) + q_fm x✝¹ t q s p * -inner ℝ ((m.a (2 * q + t)) ((m.a (2 * p + s)) m.Ψ)) (bv m x✝¹) -/ ring
  rw [sum_congr rfl fun s _ => sum_comm (s := range q_M)]; simp only [e]; rw [sum4s (fun _ => q_M)]
  --> ⊢ … = 2 * ∑ s ∈ range 2, ∑ t ∈ range 2, ∑ v ∈ range q_M, ∑ w ∈ range q_M, X s v t w
  simp only [← mul_sum]; congr 1
  --> ⊢ ∑ i ∈ range 2, ∑ i_1 ∈ range 2, ∑ a ∈ range (ns i), ∑ b ∈ range (ns i_1), ∑ p ∈ range q_M, ∑ q ∈ range q_M, q_F.f1 (ns i) (ns i_1) a b p q * GS m i i_1 p q a b = …
  rw [sum_congr rfl fun s _ => sum_comm, sum_int]; simp only [sum_int]; rw [prs h1 h2]
  swap; /-> ⊢ ∀ (i : ℕ), ∑ p ∈ range q_M, ∑ q ∈ range q_M, q_F.f1 (ns (sp i)) (ns (sp i)) (ob i) (ob i) p q * GS m (sp i) (sp i) p q (ob i) (ob i) = 0 -/ · intro i; simp [GS, so_z (m.aa (2 * ob i + sp i) (2 * ob i + sp i) _)]
  --> ⊢ ∑ l ∈ range q_nL, (∑ p ∈ range q_M, ∑ q ∈ range q_M, q_F.f1 (ns (sp (q_li l))) (ns (sp (q_lj l))) (ob (q_li l)) (ob (q_lj l)) p q * GS m (sp (q_li l)) (sp (q_lj l)) p q (ob (q_li l)) (ob (q_lj l)) + ∑ p ∈ range q_M, ∑ q ∈ range q_M, q_F.f1 (ns (sp (q_lj l))) (ns (sp (q_li l))) (ob (q_lj l)) (ob (q_li l)) p q * GS m (sp (q_lj l)) (sp (q_li l)) p q (ob (q_lj l)) (ob (q_li l))) = …
  simp only [X, sum_comm (s := range q_M) (t := range q_nL), sum_comm (s := range 2) (t := range q_nL)]
  --> ⊢ … = ∑ y ∈ range q_nL, ∑ x ∈ range 2, ∑ x_1 ∈ range 2, ∑ x_2 ∈ range q_M, ∑ x_3 ∈ range q_M, q_fm y x x_2 x_1 x_3 * inner ℝ ((m.a (2 * x_3 + x_1)) ((m.a (2 * x_2 + x)) m.Ψ)) (bv m y)
  refine sum_congr rfl fun l hl => ?_; have := h1 l (mem_range.1 hl)
  --> l : ℕ;  hl : l ∈ range q_nL;  this : q_li l < q_lj l ∧ q_lj l < q_ni + 4 ∧ q_lx (q_li l) (q_lj l) = l
  --> ⊢ … + … = ∑ x ∈ range 2, ∑ x_1 ∈ range 2, ∑ x_2 ∈ range q_M, ∑ x_3 ∈ range q_M, q_fm l x x_2 x_1 x_3 * inner ℝ … (bv m l)
  have s2 (i) : sp i ∈ range 2 := by unfold b_sp; /-> ⊢ (if i < q_ni then 0 else 1) ∈ range 2 -/ split_ifs <;> simp
  have o2 (i) (h : i < q_ni + 4) : ob i < q_ni := by unfold b_ob; /-> ⊢ (if i < q_ni then i else i - q_ni) < q_ni -/ split_ifs <;> omega
  simp only [q_fm, ite_and, ite_mul, zero_mul, sum_ite_irrel, sum_const_zero, sum_ite_eq', s2, if_true]
  --> ⊢ … = ∑ x ∈ range q_M, ∑ x_1 ∈ range q_M, q_ff (ns (sp (q_li l))) (ns (sp (q_lj l))) (ob (q_li l)) (ob (q_lj l)) x x_1 * inner ℝ ((m.a (2 * x_1 + sp (q_lj l))) ((m.a (2 * x + sp (q_li l))) m.Ψ)) (bv m l)
  conv_lhs => enter [2]; rw [sum_comm]
  --> ⊢ … + ∑ y ∈ range q_M, ∑ x ∈ range q_M, q_F.f1 (ns (sp (q_lj l))) (ns (sp (q_li l))) (ob (q_lj l)) (ob (q_li l)) x y * GS m (sp (q_lj l)) (sp (q_li l)) x y (ob (q_lj l)) (ob (q_li l)) = …
  simp only [← sum_add_distrib]; refine sum_congr rfl fun p hp => sum_congr rfl fun q hq => ?_
  --> p : ℕ;  hp : p ∈ range q_M;  q : ℕ;  hq : q ∈ range q_M
  --> ⊢ … + q_F.f1 (ns (sp (q_lj l))) (ns (sp (q_li l))) (ob (q_lj l)) (ob (q_li l)) q p * GS m (sp (q_lj l)) (sp (q_li l)) q p (ob (q_lj l)) (ob (q_li l)) = q_ff (ns (sp (q_li l))) (ns (sp (q_lj l))) (ob (q_li l)) (ob (q_lj l)) p q * inner ℝ ((m.a (2 * q + sp (q_lj l))) ((m.a (2 * p + sp (q_li l))) m.Ψ)) (bv m l)
  rw [q_ffe HS HF _ _ _ (o2 _ (by omega)) _ (o2 _ (by omega)) p (mem_range.1 hp) q (mem_range.1 hq), GS_l m (sp (q_lj l)), ← add_mul]; /-> ⊢ (… + …) * GS m (sp (q_li l)) (sp (q_lj l)) p q (ob (q_li l)) (ob (q_lj l)) = (q_F.f1 (ns (sp (q_li l))) (ns (sp (q_lj l))) (ob (q_li l)) (ob (q_lj l)) p q + q_F.f1 (ns (sp (q_lj l))) (ns (sp (q_li l))) (ob (q_lj l)) (ob (q_li l)) q p) * … -/ rfl
theorem d1 : ∑ s ∈ range 2, ∑ p ∈ range q_M, ∑ t ∈ range 2, ∑ q ∈ range q_M, (Y1 m s p t q + Y2 m s p t q) =
    qf q_nx q_nx q_g0 (U m) (U m) + ∑ s ∈ range 2, Es m s (fun v w => q_h (ns s + v) (ns s + w)) id := by
  obtain ⟨⟨-, n8, M6, -, -, hx⟩, h1, h2, -⟩ := H
  --> n8 : q_ni ≤ 8;  M6 : 16 ≤ q_M;  hx : q_nx = q_nL + (q_ni + 4) + (q_ni + 4) * q_nL
  --> h1 : ∀ l < q_nL, q_li l < q_lj l ∧ q_lj l < q_ni + 4 ∧ q_lx (q_li l) (q_lj l) = l
  --> h2 : ∀ j < q_ni + 4, ∀ i < j, q_lx i j < q_nL ∧ q_li (q_lx i j) = i ∧ q_lj (q_lx i j) = j
  rw [split2 (n := q_ni) (by omega) (by omega) _ fun _ _ _ _ => by rw [Y1s, Y2s]]
  --> ⊢ ∑ i ∈ range (q_ni + 4), ∑ j ∈ range (q_ni + 4), (Y1 m (sp i) (ob i) (sp j) (ob j) + Y2 m (sp i) (ob i) (sp j) (ob j)) + 2 * ∑ s ∈ range 2, ∑ v ∈ range (q_M - ns s), ∑ j ∈ range (q_ni + 4), (Y1 m s (ns s + v) (sp j) (ob j) + Y2 m s (ns s + v) (sp j) (ob j)) + ∑ s ∈ range 2, ∑ t ∈ range 2, ∑ v ∈ range (q_M - ns s), ∑ w ∈ range (q_M - ns t), (Y1 m s (ns s + v) t (ns t + w) + Y2 m s (ns s + v) t (ns t + w)) = …
  have a (x f g k) := sum_cs3 (fun (a : ℝ) u => a * ⟪x, u⟫ᵣ) q_nL (q_ni + 4) f g k (bv m) (fun i => m.a (io q_ni i) m.Ψ) fun k l => m.c (io q_ni k) (bv m l)
  rw [← hx, ← U] at a
  --> a : ∀ (x : Fock) (f g : ℕ → ℝ) (k : ℕ → ℕ → ℝ), ∑ x_1 ∈ range q_nx, cs3 q_nL (q_ni + 4) f g k x_1 * inner ℝ x (U m x_1) = ∑ l ∈ range q_nL, f l * inner ℝ x (bv m l) + ∑ i ∈ range (q_ni + 4), g i * inner ℝ x ((m.a (io q_ni i)) m.Ψ) + ∑ i ∈ range (q_ni + 4), ∑ l ∈ range q_nL, k i l * inner ℝ x ((m.c (io q_ni i)) (bv m l))
  have b : qf q_nx q_nx q_g0 (U m) (U m) = ∑ i ∈ range (q_ni + 4), ∑ j ∈ range (q_ni + 4), (Y1 m (sp i) (ob i) (sp j) (ob j) + Y2 m (sp i) (ob i) (sp j) (ob j)) := by
    have e : q_g0 = cs3 q_nL (q_ni + 4) (fun l => cs3 q_nL (q_ni + 4) (fun k => 2 * q_Fa k (sp (q_li l)) (ob (q_li l)) (sp (q_lj l)) (ob (q_lj l))) 0 0)
        (fun i => cs3 q_nL (q_ni + 4) 0 (fun j => q_hs (sp i) (ob i) (sp j) (ob j)) 0) 0 := by
      ext x y; /-> x y : ℕ  ⊢ q_g0 x y = cs3 q_nL (q_ni + 4) … … 0 x y -/ simp only [q_g0, cs3, ite_apply, Pi.zero_apply, ite_self]
    rw [e, qf]; nth_rw 1 [hx]
    --> ⊢ ∑ i ∈ range (q_nL + (q_ni + 4) + (q_ni + 4) * q_nL), ∑ j ∈ range q_nx, cs3 q_nL (q_ni + 4) (fun l => cs3 q_nL (q_ni + 4) (fun k => 2 * q_Fa k (sp (q_li l)) (ob (q_li l)) (sp (q_lj l)) (ob (q_lj l))) 0 0) (fun i => cs3 q_nL (q_ni + 4) 0 (fun j => q_hs (sp i) (ob i) (sp j) (ob j)) 0) 0 i j * inner ℝ (U m i) (U m j) = …
    refine (sum_cs3 (fun (a : ℕ → ℝ) u => ∑ y ∈ range q_nx, a y * ⟪u, U m y⟫ᵣ) ..).trans ?_
    --> ⊢ ∑ l ∈ range q_nL, ∑ y ∈ range q_nx, cs3 q_nL (q_ni + 4) … 0 0 y * inner ℝ (bv m l) (U m y) + ∑ i ∈ range (q_ni + 4), ∑ y ∈ range q_nx, cs3 q_nL (q_ni + 4) 0 … 0 y * inner ℝ ((m.a (io q_ni i)) m.Ψ) (U m y) + ∑ i ∈ range (q_ni + 4), ∑ l ∈ range q_nL, ∑ y ∈ range q_nx, 0 i l y * inner ℝ ((m.c (io q_ni i)) (bv m l)) (U m y) = …
    simp only [a, Pi.zero_apply, zero_mul, sum_const_zero, add_zero, zero_add, sum_add_distrib]; rw [add_comm]; congr 1
    --> ⊢ ∑ x ∈ range q_nL, ∑ l ∈ range q_nL, 2 * q_Fa l (sp (q_li x)) (ob (q_li x)) (sp (q_lj x)) (ob (q_lj x)) * inner ℝ (bv m x) (bv m l) = ∑ x ∈ range (q_ni + 4), ∑ x_1 ∈ range (q_ni + 4), Y2 m (sp x) (ob x) (sp x_1) (ob x_1)
    rw [prs h1 h2 _ fun i => by simp [Y2, so_z (m.aa (2 * ob i + sp i) (2 * ob i + sp i) _)]]
    --> ⊢ … = ∑ l ∈ range q_nL, (Y2 m (sp (q_li l)) (ob (q_li l)) (sp (q_lj l)) (ob (q_lj l)) + Y2 m (sp (q_lj l)) (ob (q_lj l)) (sp (q_li l)) (ob (q_li l)))
    refine sum_congr rfl fun l _ => ?_; rw [Y2s m (sp (q_lj l)), ← two_mul, Y2, mul_sum]; simp only [mul_assoc]; /-> l : ℕ;  x✝ : l ∈ range q_nL  ⊢ ∑ x ∈ range q_nL, 2 * (q_Fa x (sp (q_li l)) (ob (q_li l)) (sp (q_lj l)) (ob (q_lj l)) * inner ℝ (bv m l) (bv m x)) = ∑ i ∈ range q_nL, 2 * (q_Fa i (sp (q_li l)) (ob (q_li l)) (sp (q_lj l)) (ob (q_lj l)) * inner ℝ ((m.a (2 * ob (q_lj l) + sp (q_lj l))) ((m.a (2 * ob (q_li l) + sp (q_li l))) m.Ψ)) (bv m i)) -/ rfl
  have c (s) : qf (q_M - ns s) q_nx (fun v x => q_Sv x s (ns s + v)) (Y m s) (U m) = ∑ v ∈ range (q_M - ns s), ∑ j ∈ range (q_ni + 4), (Y1 m s (ns s + v) (sp j) (ob j) + Y2 m s (ns s + v) (sp j) (ob j)) := by
    refine sum_congr rfl fun v _ => (a _ (fun _ => 0) (fun j => q_hs s (ns s + v) (sp j) (ob j)) fun j l => q_Fa l s (ns s + v) (sp j) (ob j)).trans ?_
    --> v : ℕ;  x✝ : v ∈ range (q_M - ns s)
    --> ⊢ ∑ l ∈ range q_nL, 0 * inner ℝ (Y m s v) (bv m l) + ∑ i ∈ range (q_ni + 4), q_hs s (ns s + v) (sp i) (ob i) * inner ℝ (Y m s v) ((m.a (io q_ni i)) m.Ψ) + ∑ i ∈ range (q_ni + 4), ∑ l ∈ range q_nL, q_Fa l s (ns s + v) (sp i) (ob i) * inner ℝ (Y m s v) ((m.c (io q_ni i)) (bv m l)) = …
    simp only [zero_mul, sum_const_zero, zero_add, sum_add_distrib, Y2]; congr 1; scg; rw [real_inner_comm, m.adjoint, real_inner_comm]; /-> x✝² : x✝³ ∈ range (q_ni + 4);  x✝ : x✝¹ ∈ range q_nL  ⊢ q_Fa x✝¹ s (ns s + v) (sp x✝³) (ob x✝³) * inner ℝ ((m.a (io q_ni x✝³)) (Y m s v)) (bv m x✝¹) = q_Fa x✝¹ s (ns s + v) (sp x✝³) (ob x✝³) * inner ℝ ((m.a (2 * ob x✝³ + sp x✝³)) ((m.a (2 * (ns s + v) + s)) m.Ψ)) (bv m x✝¹) -/ rfl
  have d := sum4s (fun s => q_M - ns s) fun s v t w => ∑ l ∈ range q_nL, T s t l v w * ⟪Vi m q_ni t w (Y m s v), U m l⟫ᵣ
  --> d : ∑ s ∈ range 2, ∑ t ∈ range 2, ∑ v ∈ range (q_M - ns s), ∑ w ∈ range (q_M - ns t), (∑ l ∈ range q_nL, T s t l v w * inner ℝ ((Vi m q_ni t w) (Y m s v)) (U m l) + ∑ l ∈ range q_nL, T t s l w v * inner ℝ ((Vi m q_ni s v) (Y m t w)) (U m l)) = 2 * ∑ s ∈ range 2, ∑ t ∈ range 2, ∑ v ∈ range (q_M - ns s), ∑ w ∈ range (q_M - ns t), ∑ l ∈ range q_nL, T s t l v w * inner ℝ ((Vi m q_ni t w) (Y m s v)) (U m l)
  have e (s v t w) : ∑ l ∈ range q_nL, T s t l v w * ⟪Vi m q_ni t w (Y m s v), U m l⟫ᵣ + ∑ l ∈ range q_nL, T t s l w v * ⟪Vi m q_ni s v (Y m t w), U m l⟫ᵣ = Y2 m s (ns s + v) t (ns t + w) := by
    rw [← sum_add_distrib]; refine sum_congr rfl fun l hl => ?_
    --> l : ℕ;  hl : l ∈ range q_nL
    --> ⊢ … + … = q_Fa l s (ns s + v) t (ns t + w) * inner ℝ ((m.a (2 * (ns t + w) + t)) ((m.a (2 * (ns s + v) + s)) m.Ψ)) (bv m l)
    have p (s v) : 0 < q_al l s v := exp_pos _
    have := p s (ns s + v); have := p t (ns t + w)
    --> this✝ : 0 < q_al l s (ns s + v);  this : 0 < q_al l t (ns t + w)
    simp only [Te, U, cs3, if_pos (mem_range.1 hl), Y, Vi]; rw [Fn l t, m.aa (2 * (ns s + v) + s), inner_neg_left]; field_simp; /-> ⊢ … * (q_al l s (ns s + v) * (q_al l t (ns t + w) + q_al l s (ns s + v)) + q_al l t (ns t + w) * (q_al l s (ns s + v) + q_al l t (ns t + w))) = (q_al l s (ns s + v) + q_al l t (ns t + w)) * q_Fa l s (ns s + v) t (ns t + w) * inner ℝ ((m.a (2 * (ns t + w) + t)) ((m.a (2 * (ns s + v) + s)) m.Ψ)) (bv m l) * (q_al l t (ns t + w) + q_al l s (ns s + v)) -/ ring
  have f : ∑ s ∈ range 2, ∑ t ∈ range 2, ∑ v ∈ range (q_M - ns s), ∑ w ∈ range (q_M - ns t), Y1 m s (ns s + v) t (ns t + w) = ∑ s ∈ range 2, qf (q_M - ns s) (q_M - ns s) (fun v w => q_h (ns s + v) (ns s + w)) (Y m s) (Y m s) := by
    refine sum_congr rfl fun s hs => ?_; simp only [Y1, q_hs, ite_mul, zero_mul, sum_ite_irrel, sum_const_zero, sum_ite_eq, hs, if_true]; /-> s : ℕ;  hs : s ∈ range 2  ⊢ ∑ x ∈ range (q_M - ns s), ∑ x_1 ∈ range (q_M - ns s), q_h (ns s + x) (ns s + x_1) * inner ℝ ((m.a (2 * (ns s + x) + s)) m.Ψ) ((m.a (2 * (ns s + x_1) + s)) m.Ψ) = … -/ rfl
  simp only [e] at d; simp only [Es, id, b, c, sum_add_distrib, ← mul_sum, d, f]; simp only [qf]; /-> d : ∑ x ∈ range 2, ∑ x_1 ∈ range 2, ∑ x_2 ∈ range (q_M - ns x), ∑ x_3 ∈ range (q_M - ns x_1), Y2 m x (ns x + x_2) x_1 (ns x_1 + x_3) = …  ⊢ (long) -/ ring
def Hh (I s v w : ℕ) := q_h (ns s + v) (ns s + w) + ∑ c ∈ range 4, (b_bit I c + b_bit I (q_ni + c) : ℕ) * q_J c (ns s + v) (ns s + w)
theorem d3 (HK : Bk.Facts) (HS : QS.Facts) (HF : QF.Facts) : En m q_M q_ni q_h q_F.f1 q_J =
    ∑ I ∈ range q_NI, (qf q_nx q_nx q_g0 (fun x => Ch m q_ni I (U m x)) (fun x => Ch m q_ni I (U m x)) + ∑ s ∈ range 2, Es m s (Hh I s) (Ch m q_ni I)) := by
  have a := d1 m H; simp only [sum_add_distrib] at a; rw [← d2 m H HS HF] at a
  --> a : ∑ x ∈ range 2, ∑ x_1 ∈ range q_M, ∑ x_2 ∈ range 2, ∑ x_3 ∈ range q_M, Y1 m x x_1 x_2 x_3 + ∑ s ∈ range 2, ∑ t ∈ range 2, 2 * ∑ a ∈ range (ns s), ∑ b ∈ range (ns t), ∑ p ∈ range q_M, ∑ q ∈ range q_M, q_F.f1 (ns s) (ns t) a b p q * GS m s t p q a b = qf q_nx q_nx q_g0 (U m) (U m) + ∑ s ∈ range 2, Es m s (fun v w => q_h (ns s + v) (ns s + w)) id
  obtain ⟨⟨n4, n8, -, -, hN, -⟩, -⟩ := H
  --> n4 : 4 ≤ q_ni;  n8 : q_ni ≤ 8;  hN : q_NI = 2 ^ (q_ni + 4)
  have q (n k A u w) : qf n k A u w = ∑ I ∈ range q_NI, qf n k A (fun x => Ch m q_ni I (u x)) (fun x => Ch m q_ni I (w x)) := by
    unfold qf; symm; rw [sum_comm]; refine sum_congr rfl fun _ _ => ?_; rw [sum_comm]; scg; /-> x✝² : x✝³ ∈ range n;  x✝ : x✝¹ ∈ range k  ⊢ ∑ x ∈ range q_NI, A x✝³ x✝¹ * inner ℝ ((fun x_1 => (Ch m q_ni x) (u x_1)) x✝³) ((fun x_1 => (Ch m q_ni x) (w x_1)) x✝¹) = A x✝³ x✝¹ * inner ℝ (u x✝³) (w x✝¹) -/ rw [← mul_sum, hN, ← Ch_cp m HK n8]
  have b : ∑ s ∈ range 2, ∑ p ∈ range q_M, ∑ t ∈ range 2, ∑ q ∈ range q_M, Y1 m s p t q = ∑ s ∈ range 2, qf q_M q_M q_h (fun p => m.a (2 * p + s) m.Ψ) (fun p => m.a (2 * p + s) m.Ψ) := by
    refine sum_congr rfl fun s hs => ?_; simp only [Y1, q_hs, ite_mul, zero_mul, sum_ite_irrel, sum_const_zero, sum_ite_eq, hs, if_true]; /-> s : ℕ;  hs : s ∈ range 2  ⊢ ∑ x ∈ range q_M, ∑ x_1 ∈ range q_M, q_h x x_1 * inner ℝ ((m.a (2 * x + s)) m.Ψ) ((m.a (2 * x_1 + s)) m.Ψ) = … -/ rfl
  have c (s A) : Es m s A id = ∑ I ∈ range q_NI, Es m s A (Ch m q_ni I) := by
    simp only [Es, sum_add_distrib, ← mul_sum, sum_comm (s := range q_NI), ← q, id]
  have d (t) : ∑ s ∈ range 2, ∑ c ∈ range 4, ∑ v ∈ range (q_M - ns t), ∑ w ∈ range (q_M - ns t), q_J c (ns t + v) (ns t + w) * GS m s t c (ns t + v) c (ns t + w) =
      ∑ I ∈ range q_NI, (Es m t (Hh I t) (Ch m q_ni I) - Es m t (fun v w => q_h (ns t + v) (ns t + w)) (Ch m q_ni I)) := by
    simp only [Es, add_sub_add_right_eq_sub, qf, Hh, add_mul, sum_add_distrib, add_sub_cancel_left, sum_mul]
    --> ⊢ … = ∑ x ∈ range q_NI, ∑ x_1 ∈ range (q_M - ns t), ∑ x_2 ∈ range (q_M - ns t), ∑ i ∈ range 4, ↑(b_bit x i + b_bit x (q_ni + i)) * q_J i (ns t + x_1) (ns t + x_2) * inner ℝ ((Ch m q_ni x) (Y m t x_1)) ((Ch m q_ni x) (Y m t x_2))
    simp only [sum_comm (s := range q_NI), sum_comm (s := range 2)]; rw [sum_comm]; refine sum_congr rfl fun v _ => ?_; rw [sum_comm]
    --> v : ℕ;  x✝ : v ∈ range (q_M - ns t)
    --> ⊢ ∑ y ∈ range (q_M - ns t), ∑ x ∈ range 4, ∑ x_1 ∈ range 2, q_J x (ns t + v) (ns t + y) * GS m x_1 t x (ns t + v) x (ns t + y) = ∑ x ∈ range (q_M - ns t), ∑ y ∈ range 4, ∑ x_1 ∈ range q_NI, ↑(b_bit x_1 y + b_bit x_1 (q_ni + y)) * q_J y (ns t + v) (ns t + x) * inner ℝ ((Ch m q_ni x_1) (Y m t v)) ((Ch m q_ni x_1) (Y m t x))
    refine sum_congr rfl fun w _ => sum_congr rfl fun c hc => ?_; rw [mem_range] at hc
    --> w : ℕ;  x✝ : w ∈ range (q_M - ns t);  c : ℕ;  hc : c < 4
    --> ⊢ ∑ x ∈ range 2, q_J c (ns t + v) (ns t + w) * GS m x t c (ns t + v) c (ns t + w) = ∑ x ∈ range q_NI, ↑(b_bit x c + b_bit x (q_ni + c)) * q_J c (ns t + v) (ns t + w) * inner ℝ ((Ch m q_ni x) (Y m t v)) ((Ch m q_ni x) (Y m t w))
    simp only [Nat.cast_add, mul_comm _ (q_J _ _ _), mul_assoc, ← mul_sum]; simp only [add_mul, sum_add_distrib]
    --> ⊢ q_J c (ns t + v) (ns t + w) * ∑ i ∈ range 2, GS m i t c (ns t + v) c (ns t + w) = q_J c (ns t + v) (ns t + w) * (∑ x ∈ range q_NI, ↑(b_bit x c) * … + ∑ x ∈ range q_NI, ↑(b_bit x (q_ni + c)) * inner ℝ ((Ch m q_ni x) (Y m t v)) ((Ch m q_ni x) (Y m t w)))
    rw [hN, ← Ch_n m HK n8 (by omega), ← Ch_n m HK n8 (by omega), sum_range_succ, sum_range_one, GS_l, GS_l m 1]
    --> ⊢ q_J c (ns t + v) (ns t + w) * (GS m t 0 (ns t + v) c (ns t + w) c + GS m t 1 (ns t + v) c (ns t + w) c) = q_J c (ns t + v) (ns t + w) * (inner ℝ ((m.a (io q_ni c)) (Y m t v)) ((m.a (io q_ni c)) (Y m t w)) + inner ℝ ((m.a (io q_ni (q_ni + c))) (Y m t v)) ((m.a (io q_ni (q_ni + c))) (Y m t w)))
    simp [GS, Y, Vi, io, b_sp, b_ob, hc.trans_le n4]
  simp only [En, half, sum_add_distrib]; conv_lhs => enter [2, 2]; rw [sum_comm]
  rw [← q, ← add_assoc, ← b, a, sum_comm (s := range q_NI)]; simp only [c, d, sum_sub_distrib]; /-> ⊢ qf q_nx q_nx q_g0 (U m) (U m) + ∑ x ∈ range 2, ∑ I ∈ range q_NI, Es m x (fun v w => q_h (ns x + v) (ns x + w)) ⇑(Ch m q_ni I) + (∑ x ∈ range 2, ∑ x_1 ∈ range q_NI, Es m x (Hh x_1 x) ⇑(Ch m q_ni x_1) - ∑ x ∈ range 2, ∑ x_1 ∈ range q_NI, Es m x (fun v w => q_h (ns x + v) (ns x + w)) ⇑(Ch m q_ni x_1)) = qf q_nx q_nx q_g0 (U m) (U m) + ∑ y ∈ range 2, ∑ x ∈ range q_NI, Es m y (Hh x y) ⇑(Ch m q_ni x) -/ ring
theorem Ue (HK : Bk.Facts) {I x} (hI : I < q_NI) (hx : x < q_nx) : Ch m q_ni I (U m x) = q_sg I x • Ch m q_ni (q_tg I x) m.Ψ := by
  obtain ⟨⟨-, n8, -, -, hN, hX⟩, h1, -⟩ := H
  --> n8 : q_ni ≤ 8;  hN : q_NI = 2 ^ (q_ni + 4);  hX : q_nx = q_nL + (q_ni + 4) + (q_ni + 4) * q_nL
  --> h1 : ∀ l < q_nL, q_li l < q_lj l ∧ q_lj l < q_ni + 4 ∧ q_lx (q_li l) (q_lj l) = l
  have hI := lt4096 n8 (hN ▸ hI)
  --> hI : I < 4096
  have b {I l} (hI : I < 4096) (hl : l < q_nL) : Ch m q_ni I (bv m l) = q_s2 I l • Ch m q_ni (q_t2 I l) m.Ψ := by
    have := h1 l hl; rw [bv, Ch_a m HK n8 hI (by omega), Ch_a m HK n8 (HK.1 I hI _ (by omega)).1 (by omega), smul_smul]; /-> this : q_li l < q_lj l ∧ q_lj l < q_ni + 4 ∧ q_lx (q_li l) (q_lj l) = l  ⊢ (b_sa I (q_lj l) * b_sa (b_fl I (q_lj l)) (q_li l)) • (Ch m q_ni (b_fl (b_fl I (q_lj l)) (q_li l))) m.Ψ = … -/ rfl
  unfold U cs3 q_sg q_tg; split_ifs with a c
  --> a : x < q_nL  ⊢ (Ch m q_ni I) (bv m x) = q_s2 I x • (Ch m q_ni (q_t2 I x)) m.Ψ
  · exact b hI a
  --> a : ¬x < q_nL;  c : x < q_nL + (q_ni + 4)
  --> ⊢ (Ch m q_ni I) ((fun i => (m.a (io q_ni i)) m.Ψ) (x - q_nL)) = b_sa I (x - q_nL) • (Ch m q_ni (b_fl I (x - q_nL))) m.Ψ
  · exact Ch_a m HK n8 hI (by omega) _
  --> a : ¬x < q_nL;  c : ¬x < q_nL + (q_ni + 4)
  --> ⊢ (Ch m q_ni I) ((fun k l => (m.c (io q_ni k)) (bv m l)) ((x - (q_nL + (q_ni + 4))) / q_nL) ((x - (q_nL + (q_ni + 4))) % q_nL)) = (b_sc I (q_xk x) * q_s2 (b_fl I (q_xk x)) (q_xl x)) • (Ch m q_ni (q_t2 (b_fl I (q_xk x)) (q_xl x))) m.Ψ
  · have z : x - (q_nL + (q_ni + 4)) < (q_ni + 4) * q_nL := by omega
    have p := Nat.pos_of_lt_mul_left z; have k := (Nat.div_lt_iff_lt_mul p).2 z
    --> p : 0 < q_nL;  k : (x - (q_nL + (q_ni + 4))) / q_nL < q_ni + 4
    beta_reduce; rw [Ch_c m HK n8 hI k, b (HK.1 I hI _ (by omega)).1 (Nat.mod_lt _ p), smul_smul]; /-> ⊢ (b_sc I ((x - (q_nL + (q_ni + 4))) / q_nL) * q_s2 (b_fl I ((x - (q_nL + (q_ni + 4))) / q_nL)) ((x - (q_nL + (q_ni + 4))) % q_nL)) • (Ch m q_ni (q_t2 (b_fl I ((x - (q_nL + (q_ni + 4))) / q_nL)) ((x - (q_nL + (q_ni + 4))) % q_nL))) m.Ψ = … -/ rfl
omit H in
theorem vl {I y} (h : ⟪Ch m q_ni I m.Ψ, y⟫ᵣ ≠ 0) : q_vl I = 1 := if_pos ⟨Ch_vl m _ h 0 (by omega), Ch_vl m _ h 1 (by omega)⟩
theorem sec (HK : Bk.Facts) {I s} (hI : I < q_NI) (hs : s < 2) : 0 ≤ Es m s (Hh I s) (Ch m q_ni I) + (if q_lv I s = 1 then q_kr I s * q_De (q_ti I s) else 0) * ⟪Ch m q_ni I m.Ψ, Ch m q_ni I m.Ψ⟫ᵣ +
    qf q_nx q_nx (fun x y => if q_lv I s = 1 then q_Gx (q_ti I s) x y + (if x < q_nL then if y < q_nL then q_dc I s 0 x y + q_dc I s 1 x y else 0 else 0) else 0) (fun x => Ch m q_ni I (U m x)) (fun x => Ch m q_ni I (U m x)) := by
  have u0 {x} (hx : x < q_nx) (h : q_sg I x = 0) : Ch m q_ni I (U m x) = 0 := by rw [Ue m H HK hI hx, h, zero_smul]
  obtain ⟨⟨-, -, -, -, -, hX⟩, -, -, -, -, -, -, h1, -, h2, -⟩ := H
  --> hX : q_nx = q_nL + (q_ni + 4) + (q_ni + 4) * q_nL
  --> h1 : ∀ I < q_NI, ∀ s < 2, q_lv I s ≠ 1 ∨ q_ti I s < q_nT ∧ q_ts (q_ti I s) = s ∧ (∀ c < 4, q_ky (q_ti I s) c = b_bit I c + b_bit I (q_ni + c)) ∧ (∀ t < 2, 0 < q_bb I s t) ∧ q_us I s 0 + q_us I s 1 ≤ 1 ∧ ∀ x < q_nx, q_ps (q_ti I s) x < q_na (q_ti I s) ∨ q_sg I x = 0 ∨ ∀ v < q_M - ns s, q_Sv x s (ns s + v) = 0
  --> h2 : ∀ j < q_nT, 0 ≤ q_De j ∧ (∀ r < q_na j, q_ls j r < q_nx ∧ q_ps j (q_ls j r) = r) ∧ (∀ x < q_nx, q_na j ≤ q_ps j x ∨ q_ls j (q_ps j x) = x) ∧ psd (q_M - ns (q_ts j) + q_na j) fun a b => q_TM j (q_ts j) (q_M - ns (q_ts j)) a b
  let y (v) := Ch m q_ni I (Y m s v)
  have ny : ∑ v ∈ range (q_M - ns s), ⟪y v, y v⟫ᵣ ≤ q_kr I s * ⟪Ch m q_ni I m.Ψ, Ch m q_ni I m.Ψ⟫ᵣ := Ch_num m _ I hs (m.total_Ψ s) _
  have nz (t) (ht : t < 2) (v) : ∑ w ∈ range (q_M - ns t), ⟪Ch m q_ni I (Vi m q_ni t w (Y m s v)), Ch m q_ni I (Vi m q_ni t w (Y m s v))⟫ᵣ ≤ (q_kr I t - if s = t then 1 else q_zr) * ⟪y v, y v⟫ᵣ := by
    refine (Ch_num m _ I ht (so_ea m (m.total_Ψ t) _) _).trans_eq ?_
    --> ⊢ (↑(spinCount 7 q_up t) - SpinOrbitals.δ ((2 * (ns s + v) + s) % 2) t - ↑(b_nn q_ni I t)) * inner ℝ ((Ch m q_ni I) ((m.a (2 * (ns s + v) + s)) m.Ψ)) ((Ch m q_ni I) ((m.a (2 * (ns s + v) + s)) m.Ψ)) = …
    rw [sub_right_comm, show (2 * (ns s + v) + s) % 2 = s by omega]; /-> ⊢ (↑(spinCount 7 q_up t) - ↑(b_nn q_ni I t) - SpinOrbitals.δ s t) * … = … -/ rfl
  by_cases L : q_lv I s = 1 <;> simp only [L, if_true, if_false]
  --> L : q_lv I s = 1
  --> ⊢ 0 ≤ Es m s (Hh I s) ⇑(Ch m q_ni I) + q_kr I s * q_De (q_ti I s) * … + qf q_nx q_nx (fun x y => …) (fun x => (Ch m q_ni I) (U m x)) fun x => (Ch m q_ni I) (U m x)
  · obtain ⟨j1, j2, ky, bb, us, cv⟩ := (h1 I hI s hs).resolve_left (not_not.2 L)
    --> j1 : q_ti I s < q_nT;  j2 : q_ts (q_ti I s) = s
    --> ky : ∀ c < 4, q_ky (q_ti I s) c = b_bit I c + b_bit I (q_ni + c);  bb : ∀ t < 2, 0 < q_bb I s t
    --> us : q_us I s 0 + q_us I s 1 ≤ 1
    --> cv : ∀ x < q_nx, q_ps (q_ti I s) x < q_na (q_ti I s) ∨ q_sg I x = 0 ∨ ∀ v < q_M - ns s, q_Sv x s (ns s + v) = 0
    obtain ⟨de, l1, l2, P⟩ := h2 _ j1; rw [j2] at P
    --> de : 0 ≤ q_De (q_ti I s)
    --> l1 : ∀ r < q_na (q_ti I s), q_ls (q_ti I s) r < q_nx ∧ q_ps (q_ti I s) (q_ls (q_ti I s) r) = r
    --> l2 : ∀ x < q_nx, q_na (q_ti I s) ≤ q_ps (q_ti I s) x ∨ q_ls (q_ti I s) (q_ps (q_ti I s) x) = x
    --> P : psd (q_M - ns s + q_na (q_ti I s)) fun a b => q_TM (q_ti I s) s (q_M - ns s) a b
    have hD (v) : 0 < q_Dv (q_ti I s) v := exp_pos _
    have e : Hh I s = q_Ht (q_ti I s) s := by ext v w; unfold Hh q_Ht; congr 1; /-> v w : ℕ  ⊢ ∑ c ∈ range 4, ↑(b_bit I c + b_bit I (q_ni + c)) * q_J c (ns s + v) (ns s + w) = ∑ c ∈ range 4, ↑(q_ky (q_ti I s) c) * q_J c (ns s + v) (ns s + w) -/ exact sum_congr rfl fun c hc => by rw [ky c (mem_range.1 hc)]
    have t : 0 ≤ _ + qf q_nx q_nx (q_Gx (q_ti I s)) _ _ := tst (q_Ht (q_ti I s) s) (fun v x => q_Sv x s (ns s + v)) (q_Gt (q_ti I s)) (fun v => q_De (q_ti I s) - q_Dv (q_ti I s) v) y (fun x => Ch m q_ni I (U m x)) l1 l2
      (fun x hx => (cv x hx).imp_right (.imp_left (u0 hx))) P
    --> t : 0 ≤ (qf (q_M - ns s) (q_M - ns s) (q_Ht (q_ti I s) s) y y + ∑ v ∈ range (q_M - ns s), (q_De (q_ti I s) - q_Dv (q_ti I s) v) * inner ℝ (y v) (y v) + 2 * qf (q_M - ns s) q_nx (fun v x => q_Sv x s (ns s + v)) y fun x => (Ch m q_ni I) (U m x)) + qf q_nx q_nx (q_Gx (q_ti I s)) (fun x => (Ch m q_ni I) (U m x)) fun x => (Ch m q_ni I) (U m x)
    have d (t) (ht : t < 2) : 0 ≤ q_us I s t * ∑ v ∈ range (q_M - ns s), q_Dv (q_ti I s) v * ⟪y v, y v⟫ᵣ + 2 * ∑ v ∈ range (q_M - ns s), qf (q_M - ns t) q_nL (fun w l => T s t l v w) (fun w => Ch m q_ni I (Vi m q_ni t w (Y m s v))) (fun x => Ch m q_ni I (U m x)) +
        qf q_nL q_nL (q_dc I s t) (fun x => Ch m q_ni I (U m x)) (fun x => Ch m q_ni I (U m x)) :=
      dbl y _ _ (T s t) _ _ (q_lam I s t) (fun l => q_gl l = s + t ∧ q_sg I l ≠ 0) (bb t ht) hD (fun _ => mul_pos (bb t ht) (exp_pos _)) (We _ s t) (nz t ht) (fun v => Ch_pl m _ I ht _ _)
        fun l hl h => (not_and_or.1 h).symm.imp (fun h => u0 (by omega) (not_not.1 h)) fun h _ _ => if_neg h
    have d0 := d 0 (by omega); have d1 := d 1 (by omega)
    --> d0 : 0 ≤ (q_us I s 0 * ∑ v ∈ range (q_M - ns s), q_Dv (q_ti I s) v * inner ℝ (y v) (y v) + 2 * ∑ v ∈ range (q_M - ns s), qf (q_M - ns 0) q_nL (fun w l => T s 0 l v w) (fun w => (Ch m q_ni I) ((Vi m q_ni 0 w) (Y m s v))) fun x => (Ch m q_ni I) (U m x)) + qf q_nL q_nL (q_dc I s 0) (fun x => (Ch m q_ni I) (U m x)) fun x => (Ch m q_ni I) (U m x)
    --> d1 : 0 ≤ (q_us I s 1 * ∑ v ∈ range (q_M - ns s), q_Dv (q_ti I s) v * inner ℝ (y v) (y v) + 2 * ∑ v ∈ range (q_M - ns s), qf (q_M - ns 1) q_nL (fun w l => T s 1 l v w) (fun w => (Ch m q_ni I) ((Vi m q_ni 1 w) (Y m s v))) fun x => (Ch m q_ni I) (U m x)) + qf q_nL q_nL (q_dc I s 1) (fun x => (Ch m q_ni I) (U m x)) fun x => (Ch m q_ni I) (U m x)
    have p := mul_le_mul_of_nonneg_right us (sum_nonneg fun v (_ : v ∈ range (q_M - ns s)) => mul_nonneg (hD v).le (real_inner_self_nonneg (x := y v)))
    --> p : (q_us I s 0 + q_us I s 1) * ∑ i ∈ range (q_M - ns s), q_Dv (q_ti I s) i * inner ℝ (y i) (y i) ≤ 1 * ∑ i ∈ range (q_M - ns s), q_Dv (q_ti I s) i * inner ℝ (y i) (y i)
    have r := mul_le_mul_of_nonneg_left ny de
    --> r : q_De (q_ti I s) * ∑ v ∈ range (q_M - ns s), inner ℝ (y v) (y v) ≤ q_De (q_ti I s) * (q_kr I s * inner ℝ ((Ch m q_ni I) m.Ψ) ((Ch m q_ni I) m.Ψ))
    have hL : q_nL ≤ q_nx := by omega
    rw [e, Es, sum_range_succ, sum_range_one]
    conv_rhs => enter [2]; simp only [qf, add_mul, ite_mul, zero_mul, sum_add_distrib, sum_ite_irrel, sum_const_zero, sum_lt hL]
    simp only [sub_mul, sum_sub_distrib, ← mul_sum] at t; simp only [qf, y] at t d0 d1 p r ⊢; linarith only [t, d0, d1, p, r]
  --> L : ¬q_lv I s = 1
  --> ⊢ 0 ≤ Es m s (Hh I s) ⇑(Ch m q_ni I) + 0 * … + qf q_nx q_nx (fun x y => 0) (fun x => (Ch m q_ni I) (U m x)) fun x => (Ch m q_ni I) (U m x)
  · have k : q_kr I s * ⟪Ch m q_ni I m.Ψ, Ch m q_ni I m.Ψ⟫ᵣ ≤ 0 := by
      contrapose! L; /-> L : 0 < q_kr I s * inner ℝ ((Ch m q_ni I) m.Ψ) ((Ch m q_ni I) m.Ψ)  ⊢ q_lv I s = 1 -/ exact if_pos ⟨vl m (right_ne_zero_of_mul L.ne'), Nat.cast_lt.1 (sub_pos.1 (pos_of_mul_pos_left L real_inner_self_nonneg))⟩
    have o {n} {z : ℕ → Fock} (h : ∑ v ∈ range n, ⟪z v, z v⟫ᵣ ≤ 0) (v) (hv : v ∈ range n) (x) : ⟪z v, x⟫ᵣ = 0 := nul ((single_le_sum (f := fun v => ⟪z v, z v⟫ᵣ) (fun _ _ => real_inner_self_nonneg) hv).trans h) x
    have y0 := o (ny.trans k)
    --> y0 : ∀ v ∈ range (q_M - ns s), ∀ (x : Fock), inner ℝ (y v) x = 0
    have z0 (t) (ht : t ∈ range 2) (v) (hv : v ∈ range (q_M - ns s)) := o ((nz t (mem_range.1 ht) v).trans (by rw [y0 v hv, mul_zero]))
    --> z0 : ∀ t ∈ range 2, ∀ v ∈ range (q_M - ns s), ∀ v_1 ∈ range (q_M - ns t), ∀ (x : Fock), inner ℝ ((Ch m q_ni I) ((Vi m q_ni t v_1) (Y m s v))) x = 0
    simp only [y] at y0; /-> y0 : ∀ v ∈ range (q_M - ns s), ∀ (x : Fock), inner ℝ ((Ch m q_ni I) (Y m s v)) x = 0 -/ simp +contextual only [Es, qf, y0, z0, mul_zero, zero_mul, sum_const_zero, add_zero, le_refl]
theorem low (HK : Bk.Facts) (HS : QS.Facts) (HF : QF.Facts) : q_EL ≤ q_cn + En m q_M q_ni q_h q_F.f1 q_J := by
  have ⟨⟨_, n8, _, _, hN, _⟩, _, _, g1, g2, b1, b2, _, P, _⟩ := H
  --> left✝⁵ : 4 ≤ q_ni;  n8 : q_ni ≤ 8;  left✝⁴ : 16 ≤ q_M;  left✝³ : q_up ≤ 7;  hN : q_NI = 2 ^ (q_ni + 4)
  --> right✝¹ : q_nx = q_nL + (q_ni + 4) + (q_ni + 4) * q_nL
  --> left✝² : ∀ l < q_nL, q_li l < q_lj l ∧ q_lj l < q_ni + 4 ∧ q_lx (q_li l) (q_lj l) = l
  --> left✝¹ : ∀ j < q_ni + 4, ∀ i < j, q_lx i j < q_nL ∧ q_li (q_lx i j) = i ∧ q_lj (q_lx i j) = j
  --> g1 : ∀ I < q_NI, ∀ x < q_nx, q_tg I x < q_NI ∧ q_tg (q_tg I x) x = I ∧ (q_sg I x = 0 ∨ q_rk x < q_ct (q_tg I x + q_NI - I) ∧ q_lk (q_tg I x + q_NI - I) (q_rk x) = x)
  --> g2 : ∀ K < 2 * q_NI, ∀ r < q_ct K, q_lk K r < q_nx ∧ q_rk (q_lk K r) = r
  --> b1 : ∀ I < q_NI, q_vl I ≠ 1 ∨ q_bl I < q_nb ∧ q_pl I < q_sz (q_bl I) ∧ q_el (q_bl I) (q_pl I) = I
  --> b2 : ∀ b < q_nb, ∀ r < q_sz b, q_vl (q_el b r) = 1 ∧ q_bl (q_el b r) = b ∧ q_el b r < q_NI ∧ q_pl (q_el b r) = r
  --> left✝ : ∀ I < q_NI, ∀ s < 2, q_lv I s ≠ 1 ∨ q_ti I s < q_nT ∧ q_ts (q_ti I s) = s ∧ (∀ c < 4, q_ky (q_ti I s) c = b_bit I c + b_bit I (q_ni + c)) ∧ (∀ t < 2, 0 < q_bb I s t) ∧ q_us I s 0 + q_us I s 1 ≤ 1 ∧ ∀ x < q_nx, q_ps (q_ti I s) x < q_na (q_ti I s) ∨ q_sg I x = 0 ∨ ∀ v < q_M - ns s, q_Sv x s (ns s + v) = 0
  --> P : ∀ b < q_nb, psd (q_sz b) fun r s => q_Mb (q_el b r) s + if q_el b r = q_el b s then q_dg (q_el b r) else 0
  --> right✝ : (∀ j < q_nT, 0 ≤ q_De j ∧ (∀ r < q_na j, q_ls j r < q_nx ∧ q_ps j (q_ls j r) = r) ∧ (∀ x < q_nx, q_na j ≤ q_ps j x ∨ q_ls j (q_ps j x) = x) ∧ psd (q_M - ns (q_ts j) + q_na j) fun a b => q_TM j (q_ts j) (q_M - ns (q_ts j)) a b) ∧ True
  let Φ (I) := Ch m q_ni I m.Ψ
  have g : _ = qf q_NI q_NI (fun J L => ∑ x ∈ range q_nx, q_M1 (q_tg J x) x L) Φ Φ := gth q_tg q_lk q_ct q_rk q_sg q_Ct Φ g1 g2
  --> g : (∑ I ∈ range q_NI, qf q_nx q_nx (q_Ct I) (fun x => q_sg I x • Φ (q_tg I x)) fun x => q_sg I x • Φ (q_tg I x)) = qf q_NI q_NI (fun J L => ∑ x ∈ range q_nx, q_M1 (q_tg J x) x L) Φ Φ
  have b := blks (fun J L => ∑ x ∈ range q_nx, q_M1 (q_tg J x) x L + if J = L then q_dg J else 0) Φ q_bl q_pl q_sz q_el (fun I J h => by simp only [q_bl, q_nn, Ch_or m _ h])
    (fun I hI y h => (b1 I hI).resolve_left (not_not.2 (vl m h))) (fun b hb r hr => (b2 b hb r hr).2) fun b hb x => (P b hb x).trans_eq <|
      sum_congr rfl fun r hr => sum_congr rfl fun s hs => by simp only [q_Mb, b2 b hb r (mem_range.1 hr), hb, mem_range.1 hs, and_self, if_true]
  --> b : 0 ≤ qf q_NI q_NI (fun J L => ∑ x ∈ range q_nx, q_M1 (q_tg J x) x L + if J = L then q_dg J else 0) Φ Φ
  simp +contextual only [qf, add_mul, sum_add_distrib, ite_mul, zero_mul, sum_ite_eq, if_true] at b; rw [qf] at g; rw [← g, ← sum_add_distrib] at b
  --> g : … = ∑ i ∈ range q_NI, ∑ j ∈ range q_NI, (∑ x ∈ range q_nx, q_M1 (q_tg i x) x j) * inner ℝ (Φ i) (Φ j)
  --> b : 0 ≤ ∑ x ∈ range q_NI, ((qf q_nx q_nx (q_Ct x) (fun x_1 => q_sg x x_1 • Φ (q_tg x x_1)) fun x_1 => q_sg x x_1 • Φ (q_tg x x_1)) + q_dg x * inner ℝ (Φ x) (Φ x))
  suffices 0 ≤ q_cE 0 * ⟪m.Ψ, m.Ψ⟫ᵣ + En m q_M q_ni q_h q_F.f1 q_J by rw [m.normal, q_cE] at this; /-> this : 0 ≤ (q_cn - q_EL) * 1 + En m q_M q_ni q_h q_F.f1 q_J -/ linarith only [this]
  rw [d3 m H HK HS HF, Ch_cp m HK n8, ← hN, mul_sum, ← sum_add_distrib]; refine b.trans (sum_le_sum fun I hI => ?_); rw [mem_range] at hI
  --> I : ℕ;  hI : I < q_NI
  --> ⊢ (qf q_nx q_nx (q_Ct I) (fun x => q_sg I x • Φ (q_tg I x)) fun x => q_sg I x • Φ (q_tg I x)) + q_dg I * inner ℝ (Φ I) (Φ I) ≤ q_cE 0 * inner ℝ ((Ch m q_ni I) m.Ψ) ((Ch m q_ni I) m.Ψ) + ((qf q_nx q_nx q_g0 (fun x => (Ch m q_ni I) (U m x)) fun x => (Ch m q_ni I) (U m x)) + ∑ s ∈ range 2, Es m s (Hh I s) ⇑(Ch m q_ni I))
  have s0 := sec m H HK hI (s := 0) (by omega); have s1 := sec m H HK hI (s := 1) (by omega)
  --> s0 : 0 ≤ Es m 0 (Hh I 0) ⇑(Ch m q_ni I) + (if q_lv I 0 = 1 then q_kr I 0 * q_De (q_ti I 0) else 0) * inner ℝ ((Ch m q_ni I) m.Ψ) ((Ch m q_ni I) m.Ψ) + qf q_nx q_nx (fun x y => if q_lv I 0 = 1 then q_Gx (q_ti I 0) x y + if x < q_nL then if y < q_nL then q_dc I 0 0 x y + q_dc I 0 1 x y else 0 else 0 else 0) (fun x => (Ch m q_ni I) (U m x)) fun x => (Ch m q_ni I) (U m x)
  --> s1 : 0 ≤ Es m 1 (Hh I 1) ⇑(Ch m q_ni I) + (if q_lv I 1 = 1 then q_kr I 1 * q_De (q_ti I 1) else 0) * inner ℝ ((Ch m q_ni I) m.Ψ) ((Ch m q_ni I) m.Ψ) + qf q_nx q_nx (fun x y => if q_lv I 1 = 1 then q_Gx (q_ti I 1) x y + if x < q_nL then if y < q_nL then q_dc I 1 0 x y + q_dc I 1 1 x y else 0 else 0 else 0) (fun x => (Ch m q_ni I) (U m x)) fun x => (Ch m q_ni I) (U m x)
  have u (x) (hx : x ∈ range q_nx) := (Ue m H HK hI (mem_range.1 hx)).symm
  --> u : ∀ x ∈ range q_nx, q_sg I x • (Ch m q_ni (q_tg I x)) m.Ψ = (Ch m q_ni I) (U m x)
  simp +contextual only [qf, Φ, u, q_Ct, q_dg, sum_range_succ, sum_range_zero, zero_add, sub_mul, add_mul, sum_add_distrib, sum_sub_distrib]; simp only [qf] at s0 s1; linarith only [s0, s1]
end QM.QN
end
end

-- Module Lf
section
noncomputable section
namespace QM
open Finset Real MeasureTheory Numerics
def Lin (M : ℕ) (W : (ℕ → ℕ → ℕ → ℕ → ℝ) → ℝ) := ∃ K : ℕ × ℕ → ℕ × ℕ → ℝ, ∀ G, W G = ∑ a ∈ range M ×ˢ range M, ∑ b ∈ range M ×ˢ range M, K a b * G a.1 a.2 b.1 b.2
theorem Lin.add {M V W} : Lin M V → Lin M W → Lin M fun G => V G + W G
  | ⟨K, h⟩, ⟨L, k⟩ => ⟨K + L, fun G => by simp only [h, k, Pi.add_apply, add_mul, sum_add_distrib]⟩
theorem Lin.mul {M V} (c : ℝ) : Lin M V → Lin M fun G => c * V G
  | ⟨K, h⟩ => ⟨fun a b => c * K a b, fun G => by simp only [h, mul_sum, mul_assoc]⟩
theorem Lin.sum {M n} {V : ℕ → _ → ℝ} (h : ∀ i < n, Lin M (V i)) : Lin M fun G => ∑ i ∈ range n, V i G := by
  induction n with
  --> h : ∀ i < 0, Lin M (V i)  ⊢ Lin M fun G => ∑ i ∈ range 0, V i G
  | zero => exact ⟨0, by simp⟩
  --> ih : (∀ i < n, Lin M (V i)) → Lin M fun G => ∑ i ∈ range n, V i G;  h : ∀ i < n + 1, Lin M (V i)
  --> ⊢ Lin M fun G => ∑ i ∈ range (n + 1), V i G
  | succ n ih => simp only [sum_range_succ]; /-> ⊢ Lin M fun G => ∑ i ∈ range n, V i G + V n G -/ exact (ih fun i hi => h i (by omega)).add (h n (by omega))
theorem Lin.ev {M p q r s} (h : p < M ∧ q < M ∧ r < M ∧ s < M) : Lin M fun G => G p q r s :=
  ⟨fun a b => if b = (r, s) then if a = (p, q) then 1 else 0 else 0, fun G => by simp [h]⟩
theorem lift_lin {M W up} (L : Lin M W) {ψ : Config 7 → ℝ} (hP : Pauli up ψ) (hψ : Test ψ) {f : ℕ → Space → ℝ} (hf : ∀ v, Trial (f v)) (s t : ℕ) (G)
    (hG : ∀ p < M, ∀ q < M, ∀ r < M, ∀ u < M, G p q r u = spinRdm₂ up ψ s t (f p) (f q) (f r) (f u))
    (h : ∀ u : Config 2 → ℝ, Test u → ∀ c : ℕ → ℕ → ℝ, (∀ v w, c v w = ∫ y, f v (y 0) * f w (y 1) * u y) → W (fun p q r s => c p q * c r s) ≤ ∫ y, ww y * u y ^ 2) :
    W G ≤ ∑ i with spin up i = s, ∑ j with spin up j = t ∧ j ≠ i, ∫ x, ww ![x i, x j] * ψ x ^ 2 := by
  obtain ⟨K, e⟩ := L
  --> K : ℕ × ℕ → ℕ × ℕ → ℝ
  --> e : ∀ (G : ℕ → ℕ → ℕ → ℕ → ℝ), W G = ∑ a ∈ range M ×ˢ range M, ∑ b ∈ range M ×ˢ range M, K a b * G a.1 a.2 b.1 b.2
  refine le_trans (le_of_eq ?_) (lift_pairs (I := range M ×ˢ range M) (M := K) (f := fun a => f a.1) (g := fun a => f a.2) s t hP hψ weight_ww (fun a _ => ⟨(hf _).rapid, (hf _).rapid⟩) fun u hu _ => ?_)
  --> ⊢ W G = ∑ a ∈ range M ×ˢ range M, ∑ b ∈ range M ×ˢ range M, K a b * spinRdm₂ up ψ s t (f a.1) (f a.2) (f b.1) (f b.2)
  · rw [e]; refine sum_congr rfl fun a ha => sum_congr rfl fun b hb => ?_
    --> a : ℕ × ℕ;  ha : a ∈ range M ×ˢ range M;  b : ℕ × ℕ;  hb : b ∈ range M ×ˢ range M
    --> ⊢ K a b * G a.1 a.2 b.1 b.2 = K a b * spinRdm₂ up ψ s t (f a.1) (f a.2) (f b.1) (f b.2)
    simp only [mem_product, mem_range] at ha hb
    --> ha : a.1 < M ∧ a.2 < M;  hb : b.1 < M ∧ b.2 < M
    rw [hG _ ha.1 _ ha.2 _ hb.1 _ hb.2]
  --> u : (Fin 2 → Space) → ℝ;  hu : Test u;  x✝ : s = t → Pauli 2 u
  --> ⊢ ∑ a ∈ range M ×ˢ range M, ∑ b ∈ range M ×ˢ range M, K a b * ((∫ (y : Fin 2 → Space), f a.1 (y 0) * f a.2 (y 1) * u y) * ∫ (y : Fin 2 → Space), f b.1 (y 0) * f b.2 (y 1) * u y) ≤ ∫ (y : Config 2), ww y * u y ^ 2
  · have := h u hu _ fun _ _ => rfl
    --> this : (W fun p q r s => (∫ (y : Config 2), f p (y 0) * f q (y 1) * u y) * ∫ (y : Config 2), f r (y 0) * f s (y 1) * u y) ≤ ∫ (y : Config 2), ww y * u y ^ 2
    rwa [e] at this
theorem sum_two (M : ℕ) (F : ℕ → ℝ) : ∑ p ∈ range (2 * M), F p = ∑ p ∈ range M, F (2 * p) + ∑ p ∈ range M, F (2 * p + 1) := by
  induction M with
  | zero => simp
  | succ n ih => rw [show 2 * (n + 1) = 2 * n + 1 + 1 by ring]; simp only [sum_range_succ, ih]; ring
theorem lift_all (F : Fx) (H : F.OK) (D : ∃ f : ℕ → Space → ℝ, (∀ v, Trial (f v)) ∧ (∀ p < F.M, ∀ x, F.B.g p x = ∑ v ∈ range F.M, F.E p v * f v x) ∧
    ∀ b, quad F.M (fun v w => ∫ x, f v x * f w x) b ≤ ∑ v ∈ range F.M, b v ^ 2) (h nu uq uX mt)
    (I1 : ∀ u, Trial u → ∀ b, (∀ p < F.M, F.B.co u p = lc F.M b (F.E p)) → quad F.M h b ≤ form₁ (fun x => Ut nu uq uX mt x + -1 * Vn x) u u)
    (n) (h4 : 4 ≤ n) (hn : n ≤ F.M) (up) (hup : up ≤ 7) (E : ℝ)
    (low : ∀ m : SO up, E ≤ (∑ a ∈ range 4, ∑ b ∈ range a, nZ a * nZ b / √(∑ k ∈ range 3, (nX a k - nX b k) ^ 2)) - 7 * (mt + 0.05) - (∑ a ∈ range nu, ∑ b ∈ range nu, uq a * (0.1 * exp (-0.0035 * dd3 (uX a) (uX b))) * uq b) / 2 + En m F.M n h F.f1 F.J)
    (ψ) (hψ : (molecule 7 up nuclei).IsState ψ) : E ≤ (molecule 7 up nuclei).energy ψ := by
  obtain ⟨f, hf, hE, hb⟩ := D
  --> f : ℕ → Space → ℝ;  hf : ∀ (v : ℕ), Trial (f v)
  --> hE : ∀ p < F.M, ∀ (x : Space), F.B.g p x = ∑ v ∈ range F.M, F.E p v * f v x
  --> hb : ∀ (b : ℕ → ℝ), quad F.M (fun v w => ∫ (x : Space), f v x * f w x) b ≤ ∑ v ∈ range F.M, b v ^ 2
  have T : Test ψ := ⟨hψ.1, hψ.2.1⟩
  have hP : Pauli up ψ := hψ.2.2.1
  have d1 (p : ℕ) : (2 * p + 1) / 2 = p := by omega
  obtain ⟨m, g1, g2⟩ := exists_spinOrbitals (n := 2 * F.M) (· % 2) (f := fun p => f (p / 2)) hup hP T.trial.rapid hψ.2.2.2 (fun _ _ => (hf _).rapid) (fun x => by
    --> x : ℕ → ℝ
    have a := hb fun p => x (2 * p)
    --> a : (quad F.M (fun v w => ∫ (x : Space), f v x * f w x) fun p => x (2 * p)) ≤ ∑ v ∈ range F.M, x (2 * v) ^ 2
    have b := hb fun p => x (2 * p + 1)
    --> b : (quad F.M (fun v w => ∫ (x : Space), f v x * f w x) fun p => x (2 * p + 1)) ≤ ∑ v ∈ range F.M, x (2 * v + 1) ^ 2
    have c : ∑ i ∈ range (2 * F.M), ∑ j ∈ range (2 * F.M), x i * SpinOrbitals.δ i j * x j = ∑ i ∈ range (2 * F.M), x i ^ 2 := sum_congr rfl fun i hi => by simp [SpinOrbitals.δ, mem_range.1 hi, sq]
    simp only [mul_sub, sub_mul, sum_sub_distrib, c]
    --> ⊢ 0 ≤ ∑ i ∈ range (2 * F.M), x i ^ 2 - ∑ x_1 ∈ range (2 * F.M), ∑ x_2 ∈ range (2 * F.M), x x_1 * (SpinOrbitals.δ (x_1 % 2) (x_2 % 2) * ∫ (y : Space), f (x_1 / 2) y * f (x_2 / 2) y) * x x_2
    simp [sum_two, SpinOrbitals.δ, d1]
    --> ⊢ ∑ x_1 ∈ range F.M, ∑ x_2 ∈ range F.M, (x (2 * x_1) * ∫ (y : Space), f x_1 y * f x_2 y) * x (2 * x_2) + ∑ x_1 ∈ range F.M, ∑ x_2 ∈ range F.M, (x (2 * x_1 + 1) * ∫ (y : Space), f x_1 y * f x_2 y) * x (2 * x_2 + 1) ≤ ∑ p ∈ range F.M, x (2 * p) ^ 2 + ∑ p ∈ range F.M, x (2 * p + 1) ^ 2
    unfold quad at a b; /-> a : ∑ i ∈ range F.M, ∑ j ∈ range F.M, (fun p => x (2 * p)) i * … i j * (fun p => x (2 * p)) j ≤ ∑ v ∈ range F.M, x (2 * v) ^ 2;  b : ∑ i ∈ range F.M, ∑ j ∈ range F.M, (fun p => x (2 * p + 1)) i * … i j * (fun p => x (2 * p + 1)) j ≤ ∑ v ∈ range F.M, x (2 * v + 1) ^ 2 -/ linarith)
  --> m : SpinOrbitals (fun x => x % 2) (spinCount 7 up)
  --> g1 : ∀ p < 2 * F.M, ∀ q < 2 * F.M, p % 2 = q % 2 → m.γ p q = spinRdm₁ up ψ (p % 2) (f (p / 2)) (f (q / 2))
  --> g2 : ∀ p < 2 * F.M, ∀ q < 2 * F.M, ∀ r < 2 * F.M, ∀ s < 2 * F.M, p % 2 = r % 2 → q % 2 = s % 2 → m.Γ p q r s = spinRdm₂ up ψ (p % 2) (q % 2) (f (p / 2)) (f (q / 2)) (f (r / 2)) (f (s / 2))
  refine (low m).trans ?_
  --> ⊢ ∑ a ∈ range 4, ∑ b ∈ range a, nZ a * nZ b / √(∑ k ∈ range 3, (nX a k - nX b k) ^ 2) - 7 * (mt + 5e-2) - (∑ a ∈ range nu, ∑ b ∈ range nu, uq a * (0.1 * rexp (-35e-4 * dd3 (uX a) (uX b))) * uq b) / 2 + En m F.M n h F.f1 F.J ≤ (molecule 7 up nuclei).energy ψ
  have d2 (p) {s : ℕ} (h : s < 2) : (2 * p + s) / 2 = p ∧ (2 * p + s) % 2 = s := by omega
  set v : Space → ℝ := fun x => Ut nu uq uX mt x + -1 * Vn x with hv
  have ap := a1s_pos
  --> ap : 0 < a1_s
  have wU : Weight (Ut nu uq uX mt) := by unfold Ut; /-> ⊢ Weight fun x => ∑ i ∈ range nu, 0.1 * uq i * gau a1_s (uX i) x + mt -/ fun_prop (disch := positivity)
  have wv : Weight v := by unfold v Vn; /-> ⊢ Weight fun x => Ut nu uq uX mt x + -1 * ∑ a ∈ range 4, nZ a * (1 / ‖x - pt3 (nX a)‖) -/ fun_prop
  have wi (i : Fin 7) : Weight fun x : Config 7 => v (x i) := by clear_value v; fun_prop
  have A : ∑ s ∈ range 2, qf F.M F.M h (fun p => m.a (2 * p + s) m.Ψ) (fun p => m.a (2 * p + s) m.Ψ) ≤ ∑ i, ((∫ x, gradSqOf i ψ x) / 2 + ∫ x, v (x i) * ψ x ^ 2) := by
    rw [sum_by_spin up]; refine sum_le_sum fun s hs => ?_
    --> s : ℕ;  hs : s ∈ range 2
    --> ⊢ (qf F.M F.M h (fun p => (m.a (2 * p + s)) m.Ψ) fun p => (m.a (2 * p + s)) m.Ψ) ≤ ∑ i with spin up i = s, …
    rw [mem_range] at hs
    --> hs : s < 2
    refine le_trans (le_of_eq ?_) (lift_spin (e := 0) (t := range F.M) (M := fun a b => -h a b) (f := f) s hup T wv (fun _ _ => (hf _).rapid) fun u hu => ?_)
    --> ⊢ … = (↑(spinCount 7 up s) * 0 * ∫ (x : Config 7), ψ x ^ 2) - ∑ a ∈ range F.M, ∑ b ∈ range F.M, -h a b * spinRdm₁ up ψ s (f a) (f b)
    · simp only [mul_zero, zero_mul, neg_mul, sum_neg_distrib, sub_neg_eq_add, zero_add]
      --> ⊢ … = ∑ x ∈ range F.M, ∑ x_1 ∈ range F.M, h x x_1 * spinRdm₁ up ψ s (f x) (f x_1)
      refine sum_congr rfl fun p hp => sum_congr rfl fun q hq => ?_
      --> p : ℕ;  hp : p ∈ range F.M;  q : ℕ;  hq : q ∈ range F.M
      --> ⊢ h p q * inner ℝ ((fun p => (m.a (2 * p + s)) m.Ψ) p) ((fun p => (m.a (2 * p + s)) m.Ψ) q) = h p q * spinRdm₁ up ψ s (f p) (f q)
      rw [mem_range] at hp hq
      --> hp : p < F.M;  hq : q < F.M
      have := g1 (2 * p + s) (by omega) (2 * q + s) (by omega) (by simp)
      --> this : m.γ (2 * p + s) (2 * q + s) = spinRdm₁ up ψ ((2 * p + s) % 2) (f ((2 * p + s) / 2)) (f ((2 * q + s) / 2))
      simp only [d2 _ hs] at this
      --> this : m.γ (2 * p + s) (2 * q + s) = spinRdm₁ up ψ s (f p) (f q)
      rw [← this]; /-> ⊢ … = h p q * m.γ (2 * p + s) (2 * q + s) -/ rfl
    --> u : Space → ℝ;  hu : Test u
    --> ⊢ 0 * ∫ (y : Space), u y ^ 2 ≤ form₁ v u u + ∑ a ∈ range F.M, ∑ b ∈ range F.M, -h a b * ((∫ (y : Space), f a y * u y) * ∫ (y : Space), f b y * u y)
    · have := I1 u hu.trial (fun a => ∫ y, f a y * u y) fun p hp => by
        --> p : ℕ;  hp : p < F.M  ⊢ F.B.co u p = lc F.M (fun a => ∫ (y : Space), f a y * u y) (F.E p)
        have := hu.trial
        --> this : Trial u
        simp only [GB.co, lc, hE p hp, sum_mul, ← integral_const_mul, mul_assoc]
        --> ⊢ ∫ (x : Space), ∑ x_1 ∈ range F.M, F.E p x_1 * (f x_1 x * u x) = ∑ x ∈ range F.M, ∫ (a : Space), F.E p x * (f x a * u a)
        exact integral_finsetSum _ fun i _ => by fun_prop
      --> this : (quad F.M h fun a => ∫ (y : Space), f a y * u y) ≤ form₁ v u u
      have e : quad F.M h (fun a => ∫ y, f a y * u y) = ∑ a ∈ range F.M, ∑ b ∈ range F.M, h a b * ((∫ y, f a y * u y) * ∫ y, f b y * u y) := sum_congr rfl fun _ _ => sum_congr rfl fun _ _ => by ring
      simp only [neg_mul, sum_neg_distrib]; /-> ⊢ 0 * ∫ (y : Space), u y ^ 2 ≤ form₁ v u u + -∑ x ∈ range F.M, ∑ x_1 ∈ range F.M, h x x_1 * ((∫ (y : Space), f x y * u y) * ∫ (y : Space), f x_1 y * u y) -/ linarith
  have B := sum_pairs_by_spin up fun i j : Fin 7 => ∫ x, ww ![x i, x j] * ψ x ^ 2
  --> B : ∑ i, ∑ j < i, ((∫ (x : Fin 7 → Space), ww ![x i, x j] * ψ x ^ 2) + ∫ (x : Fin 7 → Space), ww ![x j, x i] * ψ x ^ 2) = ∑ s ∈ range 2, ∑ t ∈ range 2, ∑ i with spin up i = s, ∑ j with spin up j = t ∧ j ≠ i, ∫ (x : Fin 7 → Space), ww ![x i, x j] * ψ x ^ 2
  have ns (s) : 4 ≤ b_ns n s ∧ b_ns n s ≤ F.M := by unfold b_ns; /-> ⊢ (4 ≤ if s = 0 then n else 4) ∧ (if s = 0 then n else 4) ≤ F.M -/ split_ifs <;> omega
  have C (s t) (hs : s < 2) (ht : t < 2) : half F.M F.f1 F.J (b_ns n s) (b_ns n t) (GS m s t) + half F.M F.f1 F.J (b_ns n t) (b_ns n s) (GS m t s) ≤ ∑ i with spin up i = s, ∑ j with spin up j = t ∧ j ≠ i, ∫ x, ww ![x i, x j] * ψ x ^ 2 := by
    rw [show GS m t s = fun p q r u => GS m s t q p u r by ext; /-> ⊢ GS m t s x✝³ x✝² x✝¹ x✝ = GS m s t x✝² x✝³ x✝ x✝¹ -/ apply GS_l]
    --> ⊢ (… + half F.M F.f1 F.J (b_ns n t) (b_ns n s) fun p q r u => GS m s t q p u r) ≤ …
    have a := ns s
    --> a : 4 ≤ b_ns n s ∧ b_ns n s ≤ F.M
    have b := ns t
    --> b : 4 ≤ b_ns n t ∧ b_ns n t ≤ F.M
    refine lift_lin (M := F.M) (W := fun G => half F.M F.f1 F.J (b_ns n s) (b_ns n t) G + half F.M F.f1 F.J (b_ns n t) (b_ns n s) fun p q r u => G q p u r) ?_ hP T hf s t (GS m s t) (fun p _ q _ r _ u _ => ?_) fun u hu c hc => F.I2 H hf hE _ _ a.1 b.1 a.2 b.2 u hu c hc
    --> ⊢ Lin F.M fun G => half F.M F.f1 F.J (b_ns n s) (b_ns n t) G + half F.M F.f1 F.J (b_ns n t) (b_ns n s) fun p q r u => G q p u r
    · refine .add ?_ ?_ <;> exact .add (.mul _ (.sum fun _ _ => .sum fun _ _ => .sum fun _ _ => .sum fun _ _ => .mul _ (.ev (by omega)))) (.sum fun _ _ => .sum fun _ _ => .sum fun _ _ => .mul _ (.ev (by omega)))
    --> p : ℕ;  x✝³ : p < F.M;  q : ℕ;  x✝² : q < F.M;  r : ℕ;  x✝¹ : r < F.M;  u : ℕ;  x✝ : u < F.M
    --> ⊢ GS m s t p q r u = spinRdm₂ up ψ s t (f p) (f q) (f r) (f u)
    · have := g2 (2 * p + s) (by omega) (2 * q + t) (by omega) (2 * r + s) (by omega) (2 * u + t) (by omega) (by simp) (by simp)
      --> this : m.Γ (2 * p + s) (2 * q + t) (2 * r + s) (2 * u + t) = spinRdm₂ up ψ ((2 * p + s) % 2) ((2 * q + t) % 2) (f ((2 * p + s) / 2)) (f ((2 * q + t) / 2)) (f ((2 * r + s) / 2)) (f ((2 * u + t) / 2))
      simp only [d2 _ hs, d2 _ ht] at this
      --> this : m.Γ (2 * p + s) (2 * q + t) (2 * r + s) (2 * u + t) = spinRdm₂ up ψ s t (f p) (f q) (f r) (f u)
      exact this
  have sy (i j : Fin 7) (x : Config 7) : ww ![x j, x i] = ww ![x i, x j] := by simp [ww, norm_sub_rev]
  rw [sum_congr rfl fun i _ => sum_congr rfl fun j _ => show _ = 2 * ∫ x, ww ![x i, x j] * ψ x ^ 2 by simp only [sy i j]; ring] at B
  --> B : ∑ i, ∑ j < i, 2 * … = ∑ s ∈ range 2, ∑ t ∈ range 2, ∑ i with spin up i = s, ∑ j with spin up j = t ∧ j ≠ i, ∫ (x : Fin 7 → Space), ww ![x i, x j] * ψ x ^ 2
  simp only [← mul_sum] at B
  --> B : 2 * ∑ i, ∑ i_1 < i, ∫ (x : Fin 7 → Space), ww ![x i, x i_1] * ψ x ^ 2 = …
  generalize hc : (∑ a ∈ range 4, ∑ b ∈ range a, nZ a * nZ b / √(∑ k ∈ range 3, (nX a k - nX b k) ^ 2)) - 7 * (mt + 0.05) - _ = c
  --> c : ℝ
  --> hc : ∑ a ∈ range 4, ∑ b ∈ range a, nZ a * nZ b / √(∑ k ∈ range 3, (nX a k - nX b k) ^ 2) - 7 * (mt + 5e-2) - (∑ a ∈ range nu, ∑ b ∈ range nu, uq a * (0.1 * rexp (-35e-4 * dd3 (uX a) (uX b))) * uq b) / 2 = c
  --> ⊢ c + En m F.M n h F.f1 F.J ≤ (molecule 7 up nuclei).energy ψ
  have P (x : Config 7) : c + ∑ i, v (x i) + ∑ i, ∑ j ∈ Iio i, ww ![x i, x j] ≤ (molecule 7 up nuclei).potential x := by
    have := ((posKernel_gaussian (a := 0.0035) (by norm_num)).const_mul (a := 0.1) (by norm_num)).onsager x (range nu) uq fun a => pt3 (uX a)
    --> this : ∑ i, (∑ a ∈ range nu, uq a * (0.1 * rexp (-35e-4 * ‖x i - pt3 (uX a)‖ ^ 2)) - 0.1 * rexp (-35e-4 * ‖x i - x i‖ ^ 2) / 2) - (∑ a ∈ range nu, ∑ b ∈ range nu, uq a * (0.1 * rexp (-35e-4 * ‖pt3 (uX a) - pt3 (uX b)‖ ^ 2)) * uq b) / 2 ≤ ∑ i, ∑ j < i, 0.1 * rexp (-35e-4 * ‖x i - x j‖ ^ 2)
    have e (y : Space) : ∑ a ∈ range nu, uq a * (0.1 * exp (-0.0035 * ‖y - pt3 (uX a)‖ ^ 2)) = v y + Vn y - mt := by
      rw [sum_congr rfl fun a _ => show _ = 0.1 * uq a * gau a1_s (uX a) y by rw [gau, a1_s, one_div_one_div]; /-> ⊢ uq a * (0.1 * rexp (-35e-4 * ‖y - pt3 (uX a)‖ ^ 2)) = 0.1 * uq a * rexp (-35e-4 * ‖y - pt3 (uX a)‖ ^ 2) -/ ring]
      --> ⊢ ∑ a ∈ range nu, 0.1 * uq a * gau a1_s (uX a) y = v y + Vn y - mt
      simp only [hv, Ut]; /-> ⊢ … = ∑ a ∈ range nu, 0.1 * uq a * gau a1_s (uX a) y + mt + -1 * Vn y + Vn y - mt -/ ring
    have e2 (y : Space) : ∑ a ∈ range 4, nZ a / ‖y - !₂[nX a 0, nX a 1, nX a 2]‖ = Vn y := sum_congr rfl fun _ _ => by rw [div_eq_mul_one_div]; congr 4; ext k; /-> y : Space;  x✝ : x✝¹ ∈ range 4;  k : Fin 3  ⊢ !₂[nX x✝¹ 0, nX x✝¹ 1, nX x✝¹ 2].ofLp k = (pt3 (nX x✝¹)).ofLp k -/ fin_cases k <;> rfl
    simp only [e, sub_self, norm_zero] at this
    --> this : ∑ x_1, (v (x x_1) + Vn (x x_1) - mt - 0.1 * rexp (-35e-4 * 0 ^ 2) / 2) - … ≤ …
    simp only [pt3_dd, sum_sub_distrib, sum_add_distrib, sum_const, card_univ, Fintype.card_fin, nsmul_eq_mul, zero_pow two_ne_zero, mul_zero, exp_zero] at this
    --> this : ∑ x_1, v (x x_1) + ∑ x_1, Vn (x x_1) - ↑7 * mt - ↑7 * (0.1 * 1 / 2) - (∑ x ∈ range nu, ∑ x_1 ∈ range nu, uq x * (0.1 * rexp (-35e-4 * dd3 (uX x) (uX x_1))) * uq x_1) / 2 ≤ …
    rw [show nuclei = nucleiOf 4 nZ nX from rfl]
    --> ⊢ c + ∑ i, v (x i) + ∑ i, ∑ j < i, ww ![x i, x j] ≤ (molecule 7 up (nucleiOf 4 nZ nX)).potential x
    simp only [molecule, coulomb, nuclearRepulsion_nucleiOf, sum_nucleiOf, e2, ww, sum_sub_distrib, Matrix.cons_val_zero, Matrix.cons_val_one]
    --> ⊢ c + ∑ i, v (x i) + (∑ x_1, ∑ x_2 < x_1, 1 / ‖x x_1 - x x_2‖ - ∑ x_1, ∑ x_2 < x_1, 0.1 * rexp (-35e-4 * ‖x x_1 - x x_2‖ ^ 2)) ≤ ∑ x_1, ∑ j < x_1, 1 / ‖x x_1 - x j‖ - ∑ x_1, Vn (x x_1) + ∑ a ∈ range 4, ∑ b ∈ range a, nZ a * nZ b / √(∑ k ∈ range 3, (nX a k - nX b k) ^ 2)
    push_cast at this; /-> this : … - 7 * mt - 7 * (0.1 * 1 / 2) - … ≤ … -/ linarith
  have T' := T.trial
  --> T' : Trial ψ
  have isq {w : Config 7 → ℝ} (hw : Weight w) : Integrable fun x => w x * ψ x ^ 2 := by fun_prop
  have i1 (i : Fin 7) : Integrable fun x => v (x i) * ψ x ^ 2 := isq (wi i)
  have i2 (i j : Fin 7) (h : j ∈ Iio i) : Integrable fun x => ww ![x i, x j] * ψ x ^ 2 := isq (weight_ww' (mem_Iio.1 h).ne')
  have i0 : Integrable fun x => c * ψ x ^ 2 := by fun_prop
  have j1 := integrable_finsetSum univ fun i _ => i1 i
  --> j1 : Integrable (fun a => ∑ i, v (a i) * ψ a ^ 2) volume
  have j2 := integrable_finsetSum univ fun i _ => integrable_finsetSum _ (i2 i)
  --> j2 : Integrable (fun a => ∑ i, ∑ i_1 < i, ww ![a i, a i_1] * ψ a ^ 2) volume
  have W : Weight (molecule 7 up nuclei).potential := by apply Weight.molecule
  have Q := integral_mono ((i0.add j1).add j2) (isq W) fun x => by simpa only [add_mul, sum_mul, Pi.add_apply] using mul_le_mul_of_nonneg_right (P x) (sq_nonneg (ψ x))
  --> Q : ∫ (x : Fin 7 → Space), (((fun x => c * ψ x ^ 2) + fun a => ∑ i, v (a i) * ψ a ^ 2) + fun a => ∑ i, ∑ i_1 < i, ww ![a i, a i_1] * ψ a ^ 2) x ≤ ∫ (x : Fin 7 → Space), (molecule 7 up nuclei).potential x * ψ x ^ 2
  rw [integral_add' (i0.add j1) j2, integral_add' i0 j1, integral_const_mul, hψ.2.2.2, integral_finsetSum _ fun i _ => i1 i, integral_finsetSum _ fun i _ => integrable_finsetSum _ (i2 i), sum_congr rfl fun i _ => integral_finsetSum _ (i2 i)] at Q
  --> Q : (c * 1 + ∑ i, ∫ (a : Fin 7 → Space), v (a i) * ψ a ^ 2) + ∑ i, ∑ i_1 < i, ∫ (a : Fin 7 → Space), ww ![a i, a i_1] * ψ a ^ 2 ∂volume ≤ …
  rw [energy_eq W T']
  --> ⊢ c + En m F.M n h F.f1 F.J ≤ ∑ i, (∫ (x : Config 7), gradSqOf i ψ x) / (2 * (molecule 7 up nuclei).mass i) + ∫ (x : Fin 7 → Space), (molecule 7 up nuclei).potential x * ψ x ^ 2
  have ms (i) : (molecule 7 up nuclei).mass i = 1 := rfl
  simp only [ms, mul_one, En, sum_add_distrib, sum_range_succ _ 1, sum_range_one] at A B ⊢
  --> A : ((qf F.M F.M h (fun p => (m.a (2 * p + 0)) m.Ψ) fun p => (m.a (2 * p + 0)) m.Ψ) + qf F.M F.M h (fun p => (m.a (2 * p + 1)) m.Ψ) fun p => (m.a (2 * p + 1)) m.Ψ) ≤ ∑ x, (∫ (x_1 : Config 7), gradSqOf x ψ x_1) / 2 + ∑ x, ∫ (x_1 : Fin 7 → Space), v (x_1 x) * ψ x_1 ^ 2
  --> B : … = ((∑ i with spin up i = 0, ∑ j with spin up j = 0 ∧ j ≠ i, …) + ∑ i with spin up i = 0, ∑ j with spin up j = 1 ∧ j ≠ i, ∫ (x : Fin 7 → Space), ww ![x i, x j] * ψ x ^ 2) + ((∑ i with spin up i = 1, ∑ j with spin up j = 0 ∧ j ≠ i, ∫ (x : Fin 7 → Space), ww ![x i, x j] * ψ x ^ 2) + ∑ i with spin up i = 1, ∑ j with spin up j = 1 ∧ j ≠ i, ∫ (x : Fin 7 → Space), ww ![x i, x j] * ψ x ^ 2)
  --> ⊢ (long)
  linarith [C 0 0 (by simp) (by simp), C 0 1 (by simp) (by simp), C 1 0 (by simp) (by simp), C 1 1 (by simp) (by simp)]
end QM
end
end

-- Module Ub
section
noncomputable section
namespace QM.UB
open Finset MeasureTheory Numerics QM.CI

def PS (up : ℕ) : Submodule ℝ (Config 7 → ℝ) where
  carrier := {ψ | PureSpin up ψ}
  add_mem' {f g} hf hg j hj x := by simp only [Pi.add_apply, sum_add_distrib, ← hf j hj x, ← hg j hj x]
  zero_mem' j hj x := by simp
  smul_mem' c f hf j hj x := by simp only [Pi.smul_apply, ← smul_sum, ← hf j hj x]

theorem der (up : ℕ) (R : Matrix (Fin 7) (Fin 7) ℝ) (f : Fin 7 → Fin 7) (hf : ∀ k : Fin 7, up ≤ k → k ≠ f k) :
    ∑ i, (R.updateRow i fun k => if up ≤ k.val then R i (f k) else 0).det = 0 := by
  simp only [← Matrix.cramer_transpose_apply, Matrix.cramer_eq_adjugate_mulVec, ← Matrix.adjugate_transpose, Matrix.mulVec, dotProduct, Matrix.transpose_apply]
  --> ⊢ (∑ x, ∑ x_1, R.adjugate x_1 x * if up ≤ ↑x_1 then R x (f x_1) else 0) = 0
  rw [sum_comm]; refine sum_eq_zero fun k _ => ?_
  --> k : Fin 7;  x✝ : k ∈ univ  ⊢ (∑ x, R.adjugate k x * if up ≤ ↑k then R x (f k) else 0) = 0
  by_cases h : up ≤ k.val
  --> h : up ≤ ↑k
  · simp only [h, if_true]; rw [← Matrix.mul_apply, Matrix.adjugate_mul]; /-> ⊢ (R.det • 1) k (f k) = 0 -/ simp [hf k h]
  --> h : ¬up ≤ ↑k
  · simp [h]

theorem rohf (up : ℕ) (φ : Fin 7 → Orbital) (f : Fin 7 → Fin 7) (hf : ∀ k : Fin 7, up ≤ k → (f k).val < up ∧ φ (f k) = φ k) : slater up φ ∈ PS up := by
  intro j hj x
  --> j : Fin 7;  hj : up ≤ ↑j;  x : Fin 7 → Space
  --> ⊢ slater up φ x = ∑ i with ↑i < up, slater up φ (x ∘ ⇑(Equiv.swap i j))
  simp only [slater, ← sum_div]; congr 1
  --> ⊢ (Matrix.of fun i k => sameSpin up i k * φ k (x i)).det = ∑ i with ↑i < up, (Matrix.of fun i_1 k => sameSpin up i_1 k * φ k ((x ∘ ⇑(Equiv.swap i j)) i_1)).det
  let A (x : Config 7) : Matrix (Fin 7) (Fin 7) ℝ := Matrix.of fun i k => sameSpin up i k * φ k (x i)
  let R : Matrix (Fin 7) (Fin 7) ℝ := Matrix.of fun i k => if (i.val < up ∨ i = j ↔ k.val < up) then φ k (x i) else 0
  have h := der up R f fun k hk e => by have := (hf k hk).1; rw [← e] at this; /-> k : Fin 7;  hk : up ≤ ↑k;  e : k = f k;  this : ↑k < up  ⊢ False -/ omega
  --> h : ∑ i, (R.updateRow i fun k => if up ≤ ↑k then R i (f k) else 0).det = 0
  have e (i : Fin 7) : (R.updateRow i fun k => if up ≤ k.val then R i (f k) else 0).det = (if i = j then (A x).det else 0) - if i.val < up then (A (x ∘ Equiv.swap i j)).det else 0 := by
    by_cases h1 : i = j
    --> h1 : i = j
    · subst h1; rw [if_pos rfl, if_neg (by omega), sub_zero]; congr 1; ext a k
      --> hj : up ≤ ↑i;  a k : Fin 7  ⊢ R.updateRow i (fun k => if up ≤ ↑k then R i (f k) else 0) a k = A x a k
      have := hf k
      --> this : up ≤ ↑k → ↑(f k) < up ∧ φ (f k) = φ k
      simp only [Matrix.updateRow_apply, R, A, Matrix.of_apply, sameSpin]; /-> ⊢ (if a = i then if up ≤ ↑k then if ↑i < up ∨ True ↔ ↑(f k) < up then φ (f k) (x i) else 0 else 0 else if ↑a < up ∨ a = i ↔ ↑k < up then φ k (x a) else 0) = (if ↑a < up ↔ ↑k < up then 1 else 0) * φ k (x a) -/ grind
    --> h1 : ¬i = j
    by_cases h2 : i.val < up
    --> h2 : ↑i < up
    · have := Matrix.det_permute (Equiv.swap i j) (A (x ∘ Equiv.swap i j))
      --> this : ((A (x ∘ ⇑(Equiv.swap i j))).submatrix (⇑(Equiv.swap i j)) id).det = ↑↑(Equiv.Perm.sign (Equiv.swap i j)) * (A (x ∘ ⇑(Equiv.swap i j))).det
      rw [Equiv.Perm.sign_swap h1] at this
      --> this : ((A (x ∘ ⇑(Equiv.swap i j))).submatrix (⇑(Equiv.swap i j)) id).det = ↑↑(-1) * (A (x ∘ ⇑(Equiv.swap i j))).det
      rw [if_neg h1, if_pos h2]; refine Eq.trans ?_ (this.trans (by simp)); congr 1; ext a k
      --> a k : Fin 7
      --> ⊢ R.updateRow i (fun k => if up ≤ ↑k then R i (f k) else 0) a k = (A (x ∘ ⇑(Equiv.swap i j))).submatrix (⇑(Equiv.swap i j)) id a k
      have := hf k
      --> this : up ≤ ↑k → ↑(f k) < up ∧ φ (f k) = φ k
      simp only [Matrix.updateRow_apply, R, A, Matrix.of_apply, sameSpin, Matrix.submatrix_apply, Function.comp, Equiv.swap_apply_self, id]
      --> ⊢ (if a = i then if up ≤ ↑k then if ↑i < up ∨ i = j ↔ ↑(f k) < up then φ (f k) (x i) else 0 else 0 else if ↑a < up ∨ a = j ↔ ↑k < up then φ k (x a) else 0) = (if ↑((Equiv.swap i j) a) < up ↔ ↑k < up then 1 else 0) * φ k (x a)
      simp only [Equiv.swap_apply_def]; /-> ⊢ … = (if ↑(if a = i then j else if a = j then i else a) < up ↔ ↑k < up then 1 else 0) * φ k (x a) -/ grind
    --> h2 : ¬↑i < up
    · rw [if_neg h1, if_neg h2, sub_zero]; refine Matrix.det_eq_zero_of_row_eq_zero i fun k => ?_
      --> k : Fin 7  ⊢ R.updateRow i (fun k => if up ≤ ↑k then R i (f k) else 0) i k = 0
      have := hf k
      --> this : up ≤ ↑k → ↑(f k) < up ∧ φ (f k) = φ k
      simp only [Matrix.updateRow_apply, R, Matrix.of_apply]; /-> ⊢ (if True then if up ≤ ↑k then if ↑i < up ∨ i = j ↔ ↑(f k) < up then φ (f k) (x i) else 0 else 0 else if ↑i < up ∨ i = j ↔ ↑k < up then φ k (x i) else 0) = 0 -/ grind
  simp only [e, sum_sub_distrib, sum_ite_eq', mem_univ, if_true] at h
  --> h : ((A x).det - ∑ x_1, if ↑x_1 < up then (A (x ∘ ⇑(Equiv.swap x_1 j))).det else 0) = 0
  rw [sum_filter]; /-> ⊢ … = ∑ a, if ↑a < up then (Matrix.of fun i k => sameSpin up i k * φ k ((x ∘ ⇑(Equiv.swap a j)) i)).det else 0 -/ exact sub_eq_zero.1 h

theorem sl_add {up : ℕ} (k : Fin 7) {φ α β : Fin 7 → Orbital} (h : ∀ i, i ≠ k → α i = φ i ∧ β i = φ i) (hk : φ k = α k + β k) : slater up φ = slater up α + slater up β := by
  ext x; simp only [slater, Pi.add_apply, ← add_div]; congr 1
  --> x : Config 7
  --> ⊢ (Matrix.of fun i k => sameSpin up i k * φ k (x i)).det = (Matrix.of fun i k => sameSpin up i k * α k (x i)).det + (Matrix.of fun i k => sameSpin up i k * β k (x i)).det
  have := Matrix.det_updateCol_add (Matrix.of fun i k => sameSpin up i k * φ k (x i)) k (fun i => sameSpin up i k * α k (x i)) (fun i => sameSpin up i k * β k (x i))
  --> this : ((Matrix.of fun i k => sameSpin up i k * φ k (x i)).updateCol k ((fun i => sameSpin up i k * α k (x i)) + fun i => sameSpin up i k * β k (x i))).det = ((Matrix.of fun i k => sameSpin up i k * φ k (x i)).updateCol k fun i => sameSpin up i k * α k (x i)).det + ((Matrix.of fun i k => sameSpin up i k * φ k (x i)).updateCol k fun i => sameSpin up i k * β k (x i)).det
  refine Eq.trans (congrArg _ ?_) (this.trans (congrArg₂ _ (congrArg _ ?_) (congrArg _ ?_))) <;> ext i l <;> by_cases e : l = k <;> simp [Matrix.updateCol_apply, e, hk, mul_add, h l]

theorem pol {up} (B : Orbital → Orbital → Config 7 → ℝ) (h : ∀ a, B a a ∈ PS up) (a b) (e : B (a + b) (a + b) = B a a + B b b + (B a b + B b a)) : B a b + B b a ∈ PS up :=
  (Submodule.add_mem_iff_right _ (add_mem (h a) (h b))).1 (e ▸ h _)

set_option maxHeartbeats 100000 in
theorem csf (up : ℕ) (hup : up = 4 ∨ up = 5) (φ : ℕ → Orbital) : ∑ s ∈ range 8, slater up (fun i : Fin 7 => φ (y_sw up s i)) ∈ PS up := by
  obtain ⟨S, hS⟩ : ∃ S : Orbital → Orbital → Orbital → Orbital → Orbital → Orbital → Orbital → Config 7 → ℝ, ∀ a b c d e f g, S a b c d e f g = slater up ![a, b, c, d, e, f, g] := ⟨_, fun _ _ _ _ _ _ _ => rfl⟩
  have e (φ : ℕ → Orbital) : slater up (fun i : Fin 7 => φ i) = S (φ 0) (φ 1) (φ 2) (φ 3) (φ 4) (φ 5) (φ 6) := by
    have e : (fun i : Fin 7 => φ i) = ![φ 0, φ 1, φ 2, φ 3, φ 4, φ 5, φ 6] := by funext i; /-> i : Fin 7  ⊢ φ ↑i = ![φ 0, φ 1, φ 2, φ 3, φ 4, φ 5, φ 6] i -/ fin_cases i <;> rfl
    rw [hS, e]
  have A (u v a b c d e f) : S (u + v) a b c d e f = S u a b c d e f + S v a b c d e f ∧ S a (u + v) b c d e f = S a u b c d e f + S a v b c d e f ∧ S a b (u + v) c d e f = S a b u c d e f + S a b v c d e f ∧
      S a b c d (u + v) e f = S a b c d u e f + S a b c d v e f ∧ S a b c d e (u + v) f = S a b c d e u f + S a b c d e v f ∧ S a b c d e f (u + v) = S a b c d e f u + S a b c d e f v := by
    simp only [hS]
    refine ⟨sl_add 0 ?_ rfl, sl_add 1 ?_ rfl, sl_add 2 ?_ rfl, sl_add 4 ?_ rfl, sl_add 5 ?_ rfl, sl_add 6 ?_ rfl⟩ <;> intro i hi <;> fin_cases i <;> simp at hi ⊢
  rw [sum_congr rfl fun s _ => e fun i => φ (y_sw up s i)]; clear e
  --> ⊢ ∑ s ∈ range 8, S (φ (y_sw up s 0)) (φ (y_sw up s 1)) (φ (y_sw up s 2)) (φ (y_sw up s 3)) (φ (y_sw up s 4)) (φ (y_sw up s 5)) (φ (y_sw up s 6)) ∈ PS up
  simp only [sum_range_succ, sum_range_zero, zero_add]
  rcases hup with rfl | rfl
  --> hS : ∀ (a b c d e f g : Orbital), S a b c d e f g = slater 4 ![a, b, c, d, e, f, g]  ⊢ (long)
  · have h0 (a b c) : S a b c (φ 3) a b c ∈ PS 4 := by rw [hS]; /-> ⊢ slater 4 ![a, b, c, φ 3, a, b, c] ∈ PS 4 -/ exact rohf 4 _ ![0, 0, 0, 0, 0, 1, 2] (by intro k; /-> k : Fin 7  ⊢ 4 ≤ ↑k → ↑(![0, 0, 0, 0, 0, 1, 2] k) < 4 ∧ ![a, b, c, φ 3, a, b, c] (![0, 0, 0, 0, 0, 1, 2] k) = ![a, b, c, φ 3, a, b, c] k -/ fin_cases k <;> simp)
    have h1 (b c) := pol (fun u v => S u b c (φ 3) v b c) (fun a => h0 a b c) (φ 0) (φ 4) (by simp only [A]; /-> b c : Orbital  ⊢ S (φ 0) b c (φ 3) (φ 0) b c + S (φ 0) b c (φ 3) (φ 4) b c + (S (φ 4) b c (φ 3) (φ 0) b c + S (φ 4) b c (φ 3) (φ 4) b c) = S (φ 0) b c (φ 3) (φ 0) b c + S (φ 4) b c (φ 3) (φ 4) b c + (S (φ 0) b c (φ 3) (φ 4) b c + S (φ 4) b c (φ 3) (φ 0) b c) -/ abel)
    --> h1 : ∀ (b c : Orbital), S (φ 0) b c (φ 3) (φ 4) b c + S (φ 4) b c (φ 3) (φ 0) b c ∈ PS 4  ⊢ (long)
    have h2 (c) := pol (fun u v => S (φ 0) u c (φ 3) (φ 4) v c + S (φ 4) u c (φ 3) (φ 0) v c) (fun b => h1 b c) (φ 1) (φ 5) (by simp only [A]; /-> c : Orbital  ⊢ (long) -/ abel)
    --> h2 : ∀ (c : Orbital), S (φ 0) (φ 1) c (φ 3) (φ 4) (φ 5) c + S (φ 4) (φ 1) c (φ 3) (φ 0) (φ 5) c + (S (φ 0) (φ 5) c (φ 3) (φ 4) (φ 1) c + S (φ 4) (φ 5) c (φ 3) (φ 0) (φ 1) c) ∈ PS 4
    --> ⊢ (long)
    have h3 := pol (fun u v => (S (φ 0) (φ 1) u (φ 3) (φ 4) (φ 5) v + S (φ 4) (φ 1) u (φ 3) (φ 0) (φ 5) v) + (S (φ 0) (φ 5) u (φ 3) (φ 4) (φ 1) v + S (φ 4) (φ 5) u (φ 3) (φ 0) (φ 1) v)) h2 (φ 2) (φ 6) (by simp only [A]; abel)
    --> h3 : S (φ 0) (φ 1) (φ 2) (φ 3) (φ 4) (φ 5) (φ 6) + S (φ 4) (φ 1) (φ 2) (φ 3) (φ 0) (φ 5) (φ 6) + (S (φ 0) (φ 5) (φ 2) (φ 3) (φ 4) (φ 1) (φ 6) + S (φ 4) (φ 5) (φ 2) (φ 3) (φ 0) (φ 1) (φ 6)) + (S (φ 0) (φ 1) (φ 6) (φ 3) (φ 4) (φ 5) (φ 2) + S (φ 4) (φ 1) (φ 6) (φ 3) (φ 0) (φ 5) (φ 2) + (S (φ 0) (φ 5) (φ 6) (φ 3) (φ 4) (φ 1) (φ 2) + S (φ 4) (φ 5) (φ 6) (φ 3) (φ 0) (φ 1) (φ 2))) ∈ PS 4
    --> ⊢ (long)
    simp only [← add_assoc] at h3; /-> h3 : … + … + … + … + … + … + … ∈ PS 4  ⊢ (long) -/ exact h3
  --> hS : ∀ (a b c d e f g : Orbital), S a b c d e f g = slater 5 ![a, b, c, d, e, f, g]  ⊢ (long)
  · have h0 (a b) : S a b (φ 2) (φ 3) (φ 4) a b ∈ PS 5 := by rw [hS]; /-> ⊢ slater 5 ![a, b, φ 2, φ 3, φ 4, a, b] ∈ PS 5 -/ exact rohf 5 _ ![0, 0, 0, 0, 0, 0, 1] (by intro k; /-> k : Fin 7  ⊢ 5 ≤ ↑k → ↑(![0, 0, 0, 0, 0, 0, 1] k) < 5 ∧ ![a, b, φ 2, φ 3, φ 4, a, b] (![0, 0, 0, 0, 0, 0, 1] k) = ![a, b, φ 2, φ 3, φ 4, a, b] k -/ fin_cases k <;> simp)
    have h1 (b) := pol (fun u v => S u b (φ 2) (φ 3) (φ 4) v b) (fun a => h0 a b) (φ 0) (φ 5) (by simp only [A]; /-> b : Orbital  ⊢ S (φ 0) b (φ 2) (φ 3) (φ 4) (φ 0) b + S (φ 0) b (φ 2) (φ 3) (φ 4) (φ 5) b + (S (φ 5) b (φ 2) (φ 3) (φ 4) (φ 0) b + S (φ 5) b (φ 2) (φ 3) (φ 4) (φ 5) b) = S (φ 0) b (φ 2) (φ 3) (φ 4) (φ 0) b + S (φ 5) b (φ 2) (φ 3) (φ 4) (φ 5) b + (S (φ 0) b (φ 2) (φ 3) (φ 4) (φ 5) b + S (φ 5) b (φ 2) (φ 3) (φ 4) (φ 0) b) -/ abel)
    --> h1 : ∀ (b : Orbital), S (φ 0) b (φ 2) (φ 3) (φ 4) (φ 5) b + S (φ 5) b (φ 2) (φ 3) (φ 4) (φ 0) b ∈ PS 5
    --> ⊢ (long)
    have h2 := pol (fun u v => S (φ 0) u (φ 2) (φ 3) (φ 4) (φ 5) v + S (φ 5) u (φ 2) (φ 3) (φ 4) (φ 0) v) h1 (φ 1) (φ 6) (by simp only [A]; abel)
    --> h2 : S (φ 0) (φ 1) (φ 2) (φ 3) (φ 4) (φ 5) (φ 6) + S (φ 5) (φ 1) (φ 2) (φ 3) (φ 4) (φ 0) (φ 6) + (S (φ 0) (φ 6) (φ 2) (φ 3) (φ 4) (φ 5) (φ 1) + S (φ 5) (φ 6) (φ 2) (φ 3) (φ 4) (φ 0) (φ 1)) ∈ PS 5
    --> ⊢ (long)
    have h3 := add_mem h2 h2
    --> h3 : S (φ 0) (φ 1) (φ 2) (φ 3) (φ 4) (φ 5) (φ 6) + S (φ 5) (φ 1) (φ 2) (φ 3) (φ 4) (φ 0) (φ 6) + (S (φ 0) (φ 6) (φ 2) (φ 3) (φ 4) (φ 5) (φ 1) + S (φ 5) (φ 6) (φ 2) (φ 3) (φ 4) (φ 0) (φ 1)) + (S (φ 0) (φ 1) (φ 2) (φ 3) (φ 4) (φ 5) (φ 6) + S (φ 5) (φ 1) (φ 2) (φ 3) (φ 4) (φ 0) (φ 6) + (S (φ 0) (φ 6) (φ 2) (φ 3) (φ 4) (φ 5) (φ 1) + S (φ 5) (φ 6) (φ 2) (φ 3) (φ 4) (φ 0) (φ 1))) ∈ PS 5
    --> ⊢ (long)
    simp only [← add_assoc] at h3; /-> h3 : … + … + … + … + … + … + … ∈ PS 5  ⊢ (long) -/ exact h3

def kt : ℕ → (ℕ → ℕ) → CI.Vec
  | 0, _ => CI.basis ∅
  | n + 1, a => CI.cre (a 0) (kt n fun i => a (i + 1))
theorem kt_eq (n) (a : ℕ → ℕ) : ket (fun i : Fin n => a i) = kt n a := by
  induction n generalizing a with
  --> ⊢ (ket fun i => a ↑i) = kt 0 a
  | zero => rfl
  --> ih : ∀ (a : ℕ → ℕ), (ket fun i => a ↑i) = kt n a  ⊢ (ket fun i => a ↑i) = kt (n + 1) a
  | succ n ih => rw [ket, kt, ← ih]; /-> ⊢ (cre (a ↑0)) (ket (Fin.tail fun i => a ↑i)) = (cre (a 0)) (ket fun i => a (↑i + 1)) -/ rfl
def sgn (n : ℕ) (a : ℕ → ℕ) : ℝ := ∏ i ∈ range n, ∏ j ∈ range i, y_cmp (a j) (a i)
theorem kt_basis (n a) : kt n a = sgn n a • CI.basis ((range n).image a) := by
  induction n generalizing a with
  --> ⊢ kt 0 a = sgn 0 a • basis (image a (range 0))
  | zero => simp [kt, sgn]
  | succ n ih =>
    --> ih : ∀ (a : ℕ → ℕ), kt n a = sgn n a • basis (image a (range n))
    --> ⊢ kt (n + 1) a = sgn (n + 1) a • basis (image a (range (n + 1)))
    have e : sgn (n + 1) a = sgn n (fun i => a (i + 1)) * ∏ i ∈ range n, y_cmp (a 0) (a (i + 1)) := by
      simp [sgn, prod_range_succ', prod_mul_distrib]
    rw [kt, ih, map_smul, e, mul_smul, cre_basis]
    --> ⊢ ((sgn n fun i => a (i + 1)) • if a 0 ∈ image (fun i => a (i + 1)) (range n) then 0 else phase (a 0) (image (fun i => a (i + 1)) (range n)) • basis (insert (a 0) (image (fun i => a (i + 1)) (range n)))) = (sgn n fun i => a (i + 1)) • (∏ i ∈ range n, y_cmp (a 0) (a (i + 1))) • basis (image a (range (n + 1)))
    by_cases h : sgn n (fun i => a (i + 1)) = 0
    --> h : (sgn n fun i => a (i + 1)) = 0
    · simp [h]
    --> h : ¬(sgn n fun i => a (i + 1)) = 0
    congr 1
    --> ⊢ (if … then 0 else …) = …
    split_ifs with m
    --> m : a 0 ∈ image (fun i => a (i + 1)) (range n)
    --> ⊢ 0 = (∏ i ∈ range n, y_cmp (a 0) (a (i + 1))) • basis (image a (range (n + 1)))
    · obtain ⟨i, hi, e⟩ := mem_image.1 m
      --> i : ℕ;  hi : i ∈ range n;  e : a (i + 1) = a 0
      rw [prod_eq_zero hi (by simp [y_cmp, e]), zero_smul]
    --> m : a 0 ∉ image (fun i => a (i + 1)) (range n)
    --> ⊢ phase (a 0) (image (fun i => a (i + 1)) (range n)) • basis (insert (a 0) (image (fun i => a (i + 1)) (range n))) = (∏ i ∈ range n, y_cmp (a 0) (a (i + 1))) • basis (image a (range (n + 1)))
    simp only [sgn, prod_eq_zero_iff, not_exists, not_and, mem_range] at h
    --> h : ∀ x < n, ∀ x_1 < x, ¬y_cmp (a (x_1 + 1)) (a (x + 1)) = 0
    congr 1
    --> ⊢ phase (a 0) (image (fun i => a (i + 1)) (range n)) = ∏ i ∈ range n, y_cmp (a 0) (a (i + 1))
    · rw [CI.phase, prod_image]
      --> ⊢ (∏ x ∈ range n, if a (x + 1) < a 0 then -1 else 1) = ∏ i ∈ range n, y_cmp (a 0) (a (i + 1))
      · refine prod_congr rfl fun i hi => ?_
        --> i : ℕ;  hi : i ∈ range n  ⊢ (if a (i + 1) < a 0 then -1 else 1) = y_cmp (a 0) (a (i + 1))
        have : a (i + 1) ≠ a 0 := fun e => m (mem_image.2 ⟨i, hi, e⟩)
        unfold y_cmp; /-> ⊢ (if a (i + 1) < a 0 then -1 else 1) = if a 0 < a (i + 1) then 1 else if a (i + 1) < a 0 then -1 else 0 -/ split_ifs <;> first | omega | simp
      --> ⊢ Set.InjOn (fun i => a (i + 1)) ↑(range n)
      · intro i hi j hj e
        --> i : ℕ;  hi : i ∈ ↑(range n);  j : ℕ;  hj : j ∈ ↑(range n)
        --> e : (fun i => a (i + 1)) i = (fun i => a (i + 1)) j  ⊢ i = j
        simp only [coe_range, Set.mem_Iio] at hi hj e
        --> e : a (i + 1) = a (j + 1);  hi : i < n;  hj : j < n
        by_contra c; rcases Nat.lt_or_gt_of_ne c with c | c
        --> c✝ : ¬i = j;  c : i < j  ⊢ False
        · exact h j hj i c (by simp [y_cmp, e])
        --> c✝ : ¬i = j;  c : i > j  ⊢ False
        · exact h i hi j c (by simp [y_cmp, e])
    --> ⊢ basis (insert (a 0) (image (fun i => a (i + 1)) (range n))) = basis (image a (range (n + 1)))
    · congr 1; ext x; /-> x : ℕ  ⊢ x ∈ insert (a 0) (image (fun i => a (i + 1)) (range n)) ↔ x ∈ image a (range (n + 1)) -/ simp only [mem_insert, mem_image, mem_range, Nat.exists_lt_succ_left, eq_comm]
def Srt (M n : ℕ) (a : ℕ → ℕ) : Prop := ∀ i < n, a i < M ∧ ∀ j < i, a j < a i
theorem Srt.kt {M n a} (h : Srt M n a) : kt n a = CI.basis ((range n).image a) := by
  rw [kt_basis, sgn, prod_eq_one fun i hi => prod_eq_one fun j hj => by simp [y_cmp, (h i (mem_range.1 hi)).2 j (mem_range.1 hj)], one_smul]
def key (a : ℕ → ℕ) : ℕ := a 0 + 256 * (a 1 + 256 * (a 2 + 256 * (a 3 + 256 * a 4)))
theorem Srt.dot {M a b} (hM : M ≤ 256) (ha : Srt M 5 a) (hb : Srt M 5 b) : CI.dot M (UB.kt 5 a) (UB.kt 5 b) = if key b = key a then 1 else 0 := by
  rw [ha.kt, hb.kt, dot_basis (image_subset_iff.2 fun i hi => mem_range.2 (ha i (mem_range.1 hi)).1), CI.basis, Pi.single_apply]
  --> ⊢ (if image a (range 5) = image b (range 5) then 1 else 0) = if key b = key a then 1 else 0
  refine if_congr ⟨fun h => ?_, fun h => image_congr fun i hi => ?_⟩ rfl rfl
  --> h : image a (range 5) = image b (range 5)  ⊢ key b = key a
  · have m {a} (ha : Srt M 5 a) : StrictMono fun i : Fin 5 => a i := fun i j h => (ha j j.2).2 i h
    have r (a : ℕ → ℕ) : Set.range (fun i : Fin 5 => a i) = ↑((range 5).image a) := by
      ext x; /-> x : ℕ  ⊢ (x ∈ Set.range fun i => a ↑i) ↔ x ∈ ↑(image a (range 5)) -/ simp only [Set.mem_range, Fin.exists_iff, mem_coe, mem_image, mem_range, exists_prop]
    have e (i) (hi : i < 5) : a i = b i := congrFun (((m ha).range_inj (m hb)).1 (by rw [r, r, h])) ⟨i, hi⟩
    simp [key, e]
  --> h : key b = key a;  i : ℕ;  hi : i ∈ ↑(range 5)  ⊢ a i = b i
  · have f (i) (h : i < 5) : a i < 256 ∧ b i < 256 := ⟨(ha i h).1.trans_le hM, (hb i h).1.trans_le hM⟩
    have := f 0; have := f 1; have := f 2; have := f 3
    --> this✝² : 0 < 5 → a 0 < 256 ∧ b 0 < 256;  this✝¹ : 1 < 5 → a 1 < 256 ∧ b 1 < 256
    --> this✝ : 2 < 5 → a 2 < 256 ∧ b 2 < 256;  this : 3 < 5 → a 3 < 256 ∧ b 3 < 256
    simp only [coe_range, Set.mem_Iio] at hi; unfold key at h; /-> h : b 0 + 256 * (b 1 + 256 * (b 2 + 256 * (b 3 + 256 * b 4))) = a 0 + 256 * (a 1 + 256 * (a 2 + 256 * (a 3 + 256 * a 4)));  hi : i < 5 -/ interval_cases i <;> omega
def dl (p q : ℕ) : ℝ := if p = q then 1 else 0
theorem ac (p q v) : CI.ann p (CI.cre q v) = dl p q • v - CI.cre q (CI.ann p v) := by
  have := CI.ann_cre p q v
  unfold dl; split_ifs at this ⊢ <;> simp_all [eq_sub_iff_add_eq]
theorem a0 (p) : CI.ann p (CI.basis ∅) = 0 := by simp [ann_basis]
theorem aa (p r a) : CI.ann r (CI.ann p (kt 7 a)) = ∑ m ∈ range 21, (dl p (a (y_i m)) * dl r (a (y_j m)) - dl p (a (y_j m)) * dl r (a (y_i m))) • ((-1 : ℝ) ^ (y_i m + y_j m)) • kt 5 fun k => a (y_sk m k) := by
  simp only [sum_range_succ, sum_range_zero, kt, y_sk, y_j, y_i, Nat.reduceAdd, Nat.reduceLT, Nat.reduceSub, Nat.reduceMul, Nat.reduceDiv, reduceIte, Nat.lt_irrefl]
  simp only [ac, a0, map_sub, map_smul, map_zero]
  module
def Nm (M : ℕ) : Module.End ℝ CI.Vec := ∑ r ∈ range M, CI.cre r * CI.ann r
theorem Nm_app (M v) : Nm M v = ∑ r ∈ range M, CI.cre r (CI.ann r v) := by simp [Nm]
theorem Nm_kt (M n) (a : ℕ → ℕ) (h : ∀ i < n, a i < M) : Nm M (kt n a) = (n : ℝ) • kt n a := by
  induction n generalizing a with
  --> h : ∀ i < 0, a i < M  ⊢ (Nm M) (kt 0 a) = ↑0 • kt 0 a
  | zero => simp [Nm_app, kt, a0]
  | succ n ih =>
    --> ih : ∀ (a : ℕ → ℕ), (∀ i < n, a i < M) → (Nm M) (kt n a) = ↑n • kt n a;  h : ∀ i < n + 1, a i < M
    --> ⊢ (Nm M) (kt (n + 1) a) = ↑(n + 1) • kt (n + 1) a
    have e (v) : Nm M (CI.cre (a 0) v) = CI.cre (a 0) v + CI.cre (a 0) (Nm M v) := by
      simp only [Nm_app, ac, map_sub, map_smul, map_sum, sum_sub_distrib]
      --> ⊢ ∑ x ∈ range M, dl x (a 0) • (cre x) v - ∑ x ∈ range M, (cre x) ((cre (a 0)) ((ann x) v)) = (cre (a 0)) v + ∑ x ∈ range M, (cre (a 0)) ((cre x) ((ann x) v))
      rw [sum_congr rfl fun r _ => cre_cre r (a 0) (CI.ann r v)]; /-> ⊢ … - ∑ r ∈ range M, -(cre (a 0)) ((cre r) ((ann r) v)) = … -/ simp [dl, h 0]
    rw [kt, e, ih _ fun i hi => h _ (by omega), map_smul]; push_cast; /-> ⊢ (cre (a 0)) (kt n fun i => a (i + 1)) + ↑n • (cre (a 0)) (kt n fun i => a (i + 1)) = (↑n + 1) • (cre (a 0)) (kt n fun i => a (i + 1)) -/ module
theorem Nm_ann {M q} (h : q < M) (v) : Nm M (CI.ann q v) = CI.ann q (Nm M v) - CI.ann q v := by
  simp only [Nm_app, ac, map_sum, sum_sub_distrib]
  --> ⊢ ∑ r ∈ range M, (cre r) ((ann r) ((ann q) v)) = ∑ x ∈ range M, dl q x • (ann x) v - ∑ x ∈ range M, (cre x) ((ann q) ((ann x) v)) - (ann q) v
  rw [sum_congr rfl fun r _ => congrArg (CI.cre r) (ann_ann r q v)]; /-> ⊢ ∑ r ∈ range M, (cre r) (-(ann q) ((ann r) v)) = … -/ simp [dl, h]
theorem Nm_dot {M v} {n : ℝ} (h : Nm M v = n • v) (u) : ∑ r ∈ range M, CI.dot M (CI.ann r u) (CI.ann r v) = n * CI.dot M u v := by
  rw [← smul_eq_mul, ← map_smul, ← h, Nm_app, map_sum]
  --> ⊢ ∑ r ∈ range M, ((dot M) ((ann r) u)) ((ann r) v) = ∑ x ∈ range M, ((dot M) u) ((cre x) ((ann x) v))
  exact sum_congr rfl fun r hr => by rw [CI.dot_comm u, dot_cre (mem_range.1 hr), CI.dot_comm]
def GG (c : ℝ) (h : ℕ → ℕ → ℝ) (g : ℕ → ℕ → ℕ → ℕ → ℝ) (p q r s : ℕ) : ℝ :=
  (if p % 2 = q % 2 ∧ r % 2 = s % 2 then g p q r s else 0) + dl r s * ((if p % 2 = q % 2 then h p q else 0) / 3 + dl p q * (c / 21))
def Q4 (M : ℕ) (G : ℕ → ℕ → ℕ → ℕ → ℝ) (X Y : ℕ → ℕ → CI.Vec) : ℝ := ∑ p ∈ range M, ∑ q ∈ range M, ∑ r ∈ range M, ∑ s ∈ range M, G p q r s * CI.dot M (X p r) (Y q s)
theorem fold {M v} (hv : Nm M v = (7 : ℝ) • v) (c h g) : Q4 M (GG c h g) (fun p r => CI.ann r (CI.ann p v)) (fun p r => CI.ann r (CI.ann p v)) = 2 * element M (· % 2) c h g v v := by
  have e (k : ℕ → ℕ → ℝ) : ∑ p ∈ range M, ∑ q ∈ range M, ∑ r ∈ range M, ∑ s ∈ range M, dl r s * k p q * CI.dot M (CI.ann r (CI.ann p v)) (CI.ann s (CI.ann q v)) = 6 * ∑ p ∈ range M, ∑ q ∈ range M, k p q * CI.dot M (CI.ann p v) (CI.ann q v) := by
    simp only [mul_sum]; refine sum_congr rfl fun p _ => sum_congr rfl fun q hq => ?_
    --> p : ℕ;  x✝ : p ∈ range M;  q : ℕ;  hq : q ∈ range M
    --> ⊢ … = 6 * (k p q * ((dot M) ((ann p) v)) ((ann q) v))
    rw [mul_left_comm, ← Nm_dot (n := 6) (by rw [Nm_ann (mem_range.1 hq), hv, map_smul]; module), mul_sum]
    --> ⊢ … = ∑ i ∈ range M, k p q * ((dot M) ((ann i) ((ann p) v))) ((ann i) ((ann q) v))
    exact sum_congr rfl fun r hr => by simp [dl, mem_range.1 hr]
  have f : ∑ p ∈ range M, ∑ q ∈ range M, dl p q * (c / 21) * CI.dot M (CI.ann p v) (CI.ann q v) = c / 21 * (7 * CI.dot M v v) := by
    rw [← Nm_dot hv, mul_sum]; /-> ⊢ … = ∑ i ∈ range M, c / 21 * ((dot M) ((ann i) v)) ((ann i) v) -/ exact sum_congr rfl fun r hr => by simp [dl, mem_range.1 hr]
  simp only [Q4, GG, add_mul, sum_add_distrib, element]
  rw [e fun p q => (if p % 2 = q % 2 then h p q else 0) / 3 + dl p q * (c / 21)]
  simp only [add_mul, sum_add_distrib]; rw [f]
  simp only [div_mul_eq_mul_div, ← sum_div]; ring
def G4 (G : ℕ → ℕ → ℕ → ℕ → ℝ) (p q r s : ℕ) : ℝ := G p q r s - G p s r q - G r q p s + G r s p q
theorem Q4_sum {ι} (T : Finset ι) (M G) (P R : ι → ℕ) (z : ι → CI.Vec) (h : ∀ e ∈ T, P e < M ∧ R e < M) (X) (hX : ∀ p r, X p r = ∑ e ∈ T, (dl p (P e) * dl r (R e) - dl p (R e) * dl r (P e)) • z e) :
    Q4 M G X X = ∑ e ∈ T, ∑ f ∈ T, G4 G (P e) (P f) (R e) (R f) * CI.dot M (z e) (z f) := by
  simp only [Q4, hX, map_sum, LinearMap.sum_apply, mul_sum]
  --> ⊢ ∑ x ∈ range M, ∑ x_1 ∈ range M, ∑ x_2 ∈ range M, ∑ x_3 ∈ range M, ∑ x_4 ∈ T, ∑ i ∈ T, G x x_1 x_2 x_3 * ((dot M) ((dl x (P i) * dl x_2 (R i) - dl x (R i) * dl x_2 (P i)) • z i)) ((dl x_1 (P x_4) * dl x_3 (R x_4) - dl x_1 (R x_4) * dl x_3 (P x_4)) • z x_4) = …
  simp only [sum_comm (s := range M) (t := T)]
  --> ⊢ ∑ x ∈ T, ∑ y ∈ T, ∑ x_1 ∈ range M, ∑ x_2 ∈ range M, ∑ x_3 ∈ range M, ∑ x_4 ∈ range M, G x_1 x_2 x_3 x_4 * ((dot M) ((dl x_1 (P y) * dl x_3 (R y) - dl x_1 (R y) * dl x_3 (P y)) • z y)) ((dl x_2 (P x) * dl x_4 (R x) - dl x_2 (R x) * dl x_4 (P x)) • z x) = …
  rw [sum_comm]; refine sum_congr rfl fun e he => sum_congr rfl fun f hf => ?_
  --> e : ι;  he : e ∈ T;  f : ι;  hf : f ∈ T
  --> ⊢ ∑ x ∈ range M, ∑ x_1 ∈ range M, ∑ x_2 ∈ range M, ∑ x_3 ∈ range M, G x x_1 x_2 x_3 * ((dot M) ((dl x (P e) * dl x_2 (R e) - dl x (R e) * dl x_2 (P e)) • z e)) ((dl x_1 (P f) * dl x_3 (R f) - dl x_1 (R f) * dl x_3 (P f)) • z f) = …
  simp only [map_smul, LinearMap.smul_apply, smul_eq_mul, ← mul_assoc, ← sum_mul]; congr 1
  --> ⊢ ∑ i ∈ range M, ∑ i_1 ∈ range M, ∑ i_2 ∈ range M, (∑ i_3 ∈ range M, G i i_1 i_2 i_3 * (dl i_1 (P f) * dl i_3 (R f) - dl i_1 (R f) * dl i_3 (P f))) * (dl i (P e) * dl i_2 (R e) - dl i (R e) * dl i_2 (P e)) = G4 G (P e) (P f) (R e) (R f)
  simp only [mul_sub, sub_mul, sum_sub_distrib]
  simp [dl, h e he, h f hf, G4]; /-> ⊢ G (P e) (P f) (R e) (R f) - G (P e) (R f) (R e) (P f) - (G (R e) (P f) (P e) (R f) - G (R e) (R f) (P e) (P f)) = G (P e) (P f) (R e) (R f) - G (P e) (R f) (R e) (P f) - G (R e) (P f) (P e) (R f) + G (R e) (R f) (P e) (P f) -/ ring
theorem win (N lo ln : ℕ) (P : ℕ → Prop) [DecidablePred P] (f : ℕ → ℝ) (h0 : lo + ln ≤ N) (h : ∀ y < N, P y → lo ≤ y ∧ y < lo + ln) :
    ∑ y ∈ range N, (if P y then f y else 0) = ∑ r ∈ range ln, if P (lo + r) then f (lo + r) else 0 := by
  rw [← sum_subset (s₁ := Ico lo (lo + ln)), sum_Ico_eq_sum_range, Nat.add_sub_cancel_left]
  --> ⊢ Ico lo (lo + ln) ⊆ range N
  · intro x; simp; /-> x : ℕ  ⊢ lo ≤ x → x < lo + ln → x < N -/ omega
  --> ⊢ ∀ x ∈ range N, x ∉ Ico lo (lo + ln) → (if P x then f x else 0) = 0
  · intro y hy n; /-> y : ℕ;  hy : y ∈ range N;  n : y ∉ Ico lo (lo + ln)  ⊢ (if P y then f y else 0) = 0 -/ exact if_neg fun p => n (mem_Ico.2 (h y (mem_range.1 hy) p))
theorem sorted (N : ℕ) (o k lo ln : ℕ → ℕ) (f : ℕ → ℕ → ℝ)
    (h : ∀ x < N, o x < N ∧ lo x + ln x ≤ N ∧ (lo x = 0 ∨ k (o (lo x - 1)) < k (o x)) ∧ (lo x + ln x = N ∨ k (o x) < k (o (lo x + ln x))) ∧ (x + 1 = N ∨ k (o x) < k (o (x + 1)) ∨ k (o x) = k (o (x + 1)) ∧ o x < o (x + 1))) :
    ∑ x ∈ range N, ∑ y ∈ range N, (if k y = k x then f x y else 0) = ∑ x ∈ range N, ∑ r ∈ range (ln x), if k (o (lo x + r)) = k (o x) then f (o x) (o (lo x + r)) else 0 := by
  have m (x y) : y < N → x < y → k (o x) < k (o y) ∨ k (o x) = k (o y) ∧ o x < o y := by
    induction y with
    --> ⊢ 0 < N → x < 0 → k (o x) < k (o 0) ∨ k (o x) = k (o 0) ∧ o x < o 0
    | zero => omega
    | succ y ih =>
      --> ih : y < N → x < y → k (o x) < k (o y) ∨ k (o x) = k (o y) ∧ o x < o y
      --> ⊢ y + 1 < N → x < y + 1 → k (o x) < k (o (y + 1)) ∨ k (o x) = k (o (y + 1)) ∧ o x < o (y + 1)
      intro a b; have := (h y (by omega)).2.2.2.2
      --> a : y + 1 < N;  b : x < y + 1
      --> this : y + 1 = N ∨ k (o y) < k (o (y + 1)) ∨ k (o y) = k (o (y + 1)) ∧ o y < o (y + 1)
      by_cases e : x = y
      --> e : x = y
      · subst e; /-> ih : x < N → x < x → k (o x) < k (o x) ∨ k (o x) = k (o x) ∧ o x < o x;  a : x + 1 < N;  b : x < x + 1;  this : x + 1 = N ∨ k (o x) < k (o (x + 1)) ∨ k (o x) = k (o (x + 1)) ∧ o x < o (x + 1)  ⊢ k (o x) < k (o (x + 1)) ∨ k (o x) = k (o (x + 1)) ∧ o x < o (x + 1) -/ omega
      --> e : ¬x = y
      · omega
  have m' (x y) (a : y < N) (b : x ≤ y) : k (o x) ≤ k (o y) := by
    rcases b.eq_or_lt with rfl | b
    --> a : x < N;  b : x ≤ x  ⊢ k (o x) ≤ k (o x)
    · rfl
    --> b : x < y
    · have := m x y a b; /-> this : k (o x) < k (o y) ∨ k (o x) = k (o y) ∧ o x < o y -/ omega
  have i : Set.InjOn o (range N) := fun x hx y hy e => by
    --> x : ℕ;  hx : x ∈ ↑(range N);  y : ℕ;  hy : y ∈ ↑(range N);  e : o x = o y  ⊢ x = y
    have a := m x y (mem_range.1 hy); have b := m y x (mem_range.1 hx); rw [e] at a b; /-> a : x < y → k (o y) < k (o y) ∨ k (o y) = k (o y) ∧ o y < o y;  b : y < x → k (o y) < k (o y) ∨ k (o y) = k (o y) ∧ o y < o y -/ omega
  have s (g : ℕ → ℝ) : ∑ x ∈ range N, g x = ∑ x ∈ range N, g (o x) := by
    rw [← sum_image i, eq_of_subset_of_card_le (image_subset_iff.2 fun x hx => mem_range.2 (h x (mem_range.1 hx)).1) (card_image_of_injOn i).ge]
  refine (s _).trans (sum_congr rfl fun x hx => (s _).trans ?_)
  --> x : ℕ;  hx : x ∈ range N  ⊢ (∑ x_1 ∈ range N, if k (o x_1) = k (o x) then f (o x) (o x_1) else 0) = …
  obtain ⟨-, a, b, c, -⟩ := h x (mem_range.1 hx)
  --> a : lo x + ln x ≤ N;  b : lo x = 0 ∨ k (o (lo x - 1)) < k (o x)
  --> c : lo x + ln x = N ∨ k (o x) < k (o (lo x + ln x))
  refine win N (lo x) (ln x) (fun y => k (o y) = k (o x)) (fun y => f (o x) (o y)) a fun y hy e => ?_
  --> y : ℕ;  hy : y < N;  e : k (o y) = k (o x)  ⊢ lo x ≤ y ∧ y < lo x + ln x
  have := m' y (lo x - 1); have := m' (lo x + ln x) y; /-> this✝ : lo x - 1 < N → y ≤ lo x - 1 → k (o y) ≤ k (o (lo x - 1));  this : y < N → lo x + ln x ≤ y → k (o (lo x + ln x)) ≤ k (o y) -/ omega
def eP (D : ℕ → ℕ → ℕ) (e : ℕ) := D (e / 21) (y_i (e % 21))
def eR (D : ℕ → ℕ → ℕ) (e : ℕ) := D (e / 21) (y_j (e % 21))
def eK (D : ℕ → ℕ → ℕ) (e : ℕ) := key fun k => D (e / 21) (y_sk (e % 21) k)
def eW (C : ℕ → ℝ) (e : ℕ) : ℝ := C (e / 21) * (-1) ^ (y_i (e % 21) + y_j (e % 21))
theorem idx : ∀ m < 21, y_i m < 7 ∧ y_j m < 7 ∧ ∀ i < 5, y_sk m i < 7 ∧ ∀ j < i, y_sk m j < y_sk m i := by decide
theorem entries (M nd) (hM : M ≤ 256) (D : ℕ → ℕ → ℕ) (C : ℕ → ℝ) (hD : ∀ d < nd, Srt M 7 (D d)) (G) (v) (hv : v = ∑ d ∈ range nd, C d • kt 7 (D d)) :
    Q4 M G (fun p r => CI.ann r (CI.ann p v)) (fun p r => CI.ann r (CI.ann p v)) = ∑ e ∈ range (nd * 21), ∑ f ∈ range (nd * 21), if eK D f = eK D e then eW C e * (eW C f * G4 G (eP D e) (eP D f) (eR D e) (eR D f)) else 0 := by
  have I (e) (he : e ∈ range (nd * 21)) : (eP D e < M ∧ eR D e < M) ∧ Srt M 5 fun k => D (e / 21) (y_sk (e % 21) k) := by
    have s := hD (e / 21) (by rw [mem_range] at he; /-> he : e < nd * 21  ⊢ e / 21 < nd -/ omega)
    --> s : Srt M 7 (D (e / 21))
    obtain ⟨a, b, c⟩ := idx (e % 21) (by omega)
    --> a : y_i (e % 21) < 7;  b : y_j (e % 21) < 7
    --> c : ∀ i < 5, y_sk (e % 21) i < 7 ∧ ∀ j < i, y_sk (e % 21) j < y_sk (e % 21) i
    exact ⟨⟨(s _ a).1, (s _ b).1⟩, fun i hi => ⟨(s _ (c i hi).1).1, fun j hj => (s _ (c i hi).1).2 _ ((c i hi).2 j hj)⟩⟩
  rw [Q4_sum (range (nd * 21)) M G (eP D) (eR D) (fun e => eW C e • kt 5 fun k => D (e / 21) (y_sk (e % 21) k)) fun e he => (I e he).1]
  --> ⊢ ∑ e ∈ range (nd * 21), ∑ f ∈ range (nd * 21), … * ((dot M) (eW C e • kt 5 fun k => D (e / 21) (y_sk (e % 21) k))) (eW C f • kt 5 fun k => D (f / 21) (y_sk (f % 21) k)) = ∑ e ∈ range (nd * 21), ∑ f ∈ range (nd * 21), if eK D f = eK D e then eW C e * (eW C f * G4 G (eP D e) (eP D f) (eR D e) (eR D f)) else 0
  · refine sum_congr rfl fun e he => sum_congr rfl fun f hf => ?_
    --> e : ℕ;  he : e ∈ range (nd * 21);  f : ℕ;  hf : f ∈ range (nd * 21)
    --> ⊢ G4 G (eP D e) (eP D f) (eR D e) (eR D f) * ((dot M) (eW C e • kt 5 fun k => D (e / 21) (y_sk (e % 21) k))) (eW C f • kt 5 fun k => D (f / 21) (y_sk (f % 21) k)) = if eK D f = eK D e then eW C e * (eW C f * G4 G (eP D e) (eP D f) (eR D e) (eR D f)) else 0
    simp only [map_smul, LinearMap.smul_apply, smul_eq_mul, (I e he).2.dot hM (I f hf).2]
    --> ⊢ … * (eW C f * (eW C e * if (key …) = key fun k => D (e / 21) (y_sk (e % 21) k) then 1 else 0)) = …
    by_cases h : eK D f = eK D e
    --> h : eK D f = eK D e
    · rw [if_pos h, if_pos (by exact h)]; /-> ⊢ … * (eW C f * (eW C e * 1)) = … -/ ring
    --> h : ¬eK D f = eK D e
    · rw [if_neg h, if_neg (by exact h)]; /-> ⊢ G4 G (eP D e) (eP D f) (eR D e) (eR D f) * (eW C f * (eW C e * 0)) = 0 -/ ring
  --> ⊢ ∀ (p r : ℕ), (ann r) ((ann p) v) = ∑ e ∈ range (nd * 21), (dl p (eP D e) * dl r (eR D e) - dl p (eR D e) * dl r (eP D e)) • eW C e • kt 5 fun k => D (e / 21) (y_sk (e % 21) k)
  · intro p r; ext A
    --> p r : ℕ;  A : Finset ℕ  ⊢ (ann r) ((ann p) v) A = (∑ e ∈ range (nd * 21), …) A
    simp only [hv, map_sum, map_smul, aa, Finset.sum_apply, Pi.smul_apply, smul_eq_mul, mul_sum]
    --> ⊢ ∑ x ∈ range nd, ∑ i ∈ range 21, C x * ((dl p (D x (y_i i)) * dl r (D x (y_j i)) - dl p (D x (y_j i)) * dl r (D x (y_i i))) * ((-1) ^ (y_i i + y_j i) * kt 5 (fun k => D x (y_sk i k)) A)) = ∑ x ∈ range (nd * 21), (dl p (eP D x) * dl r (eR D x) - dl p (eR D x) * dl r (eP D x)) * (eW C x * kt 5 (fun k => D (x / 21) (y_sk (x % 21) k)) A)
    rw [← sum_range_div_mod]; /-> ⊢ ∑ p_1 ∈ range (nd * 21), C (p_1 / 21) * ((dl p (D (p_1 / 21) (y_i (p_1 % 21))) * dl r (D (p_1 / 21) (y_j (p_1 % 21))) - dl p (D (p_1 / 21) (y_j (p_1 % 21))) * dl r (D (p_1 / 21) (y_i (p_1 % 21)))) * ((-1) ^ (y_i (p_1 % 21) + y_j (p_1 % 21)) * kt 5 (fun k => D (p_1 / 21) (y_sk (p_1 % 21) k)) A)) = … -/ exact sum_congr rfl fun e _ => by simp only [eP, eR, eW]; /-> e : ℕ;  x✝ : e ∈ range (nd * 21)  ⊢ (long) -/ ring
theorem dedupe (M T nd : ℕ) (A D : ℕ → ℕ → ℕ) (c : ℕ → ℝ) (ix lo ln : ℕ → ℕ) (hD : ∀ d < nd, lo d + ln d ≤ T ∧ Srt M 7 (D d))
    (h : ∀ t < T, ix t < nd ∧ lo (ix t) ≤ t ∧ t < lo (ix t) + ln (ix t) ∧ ∀ i < 7, A t i < M ∧ (¬ ∀ j < 7, D (ix t) j ≠ A t i) ∧ ¬ ∀ j < 7, A t j ≠ D (ix t) i) :
    ∑ t ∈ range T, c t • kt 7 (A t) = ∑ d ∈ range nd, (∑ r ∈ range (ln d), if ix (lo d + r) = d then c (lo d + r) * sgn 7 (A (lo d + r)) else 0) • kt 7 (D d) := by
  trans ∑ d ∈ range nd, (∑ t ∈ range T, if ix t = d then c t * sgn 7 (A t) else 0) • kt 7 (D d)
  --> ⊢ ∑ t ∈ range T, c t • kt 7 (A t) = ∑ d ∈ range nd, (∑ t ∈ range T, if ix t = d then c t * sgn 7 (A t) else 0) • kt 7 (D d)
  · simp only [sum_smul]; rw [sum_comm]; refine sum_congr rfl fun t ht => ?_
    --> t : ℕ;  ht : t ∈ range T
    --> ⊢ c t • kt 7 (A t) = ∑ x ∈ range nd, (if ix t = x then c t * sgn 7 (A t) else 0) • kt 7 (D x)
    obtain ⟨a, -, -, b⟩ := h t (mem_range.1 ht)
    --> a : ix t < nd;  b : ∀ i < 7, A t i < M ∧ (¬∀ j < 7, D (ix t) j ≠ A t i) ∧ ¬∀ j < 7, A t j ≠ D (ix t) i
    simp only [ite_smul, zero_smul, sum_ite_eq, mem_range, a, if_true]
    --> ⊢ c t • kt 7 (A t) = (c t * sgn 7 (A t)) • kt 7 (D (ix t))
    rw [(hD _ a).2.kt, kt_basis, mul_smul]; congr 3
    --> ⊢ image (A t) (range 7) = image (D (ix t)) (range 7)
    apply subset_antisymm <;> refine image_subset_iff.2 fun i hi => ?_
    --> i : ℕ;  hi : i ∈ range 7  ⊢ A t i ∈ image (D (ix t)) (range 7)
    · simpa using (b i (mem_range.1 hi)).2.1
    --> i : ℕ;  hi : i ∈ range 7  ⊢ D (ix t) i ∈ image (A t) (range 7)
    · simpa using (b i (mem_range.1 hi)).2.2
  --> ⊢ ∑ d ∈ range nd, (∑ t ∈ range T, if ix t = d then c t * sgn 7 (A t) else 0) • kt 7 (D d) = …
  · refine sum_congr rfl fun d hd => ?_
    --> d : ℕ;  hd : d ∈ range nd
    --> ⊢ (∑ t ∈ range T, if ix t = d then c t * sgn 7 (A t) else 0) • kt 7 (D d) = (∑ r ∈ range (ln d), if ix (lo d + r) = d then c (lo d + r) * sgn 7 (A (lo d + r)) else 0) • kt 7 (D d)
    rw [win T (lo d) (ln d) (fun t => ix t = d) _ (hD d (mem_range.1 hd)).1 fun t ht e => e ▸ ⟨(h t ht).2.1, (h t ht).2.2.1⟩]
def H1 : Orbital → Orbital → ℝ := form₁ fun y => -(nuclei.map fun n => n.1 / ‖y - n.2‖).sum
def H2 (ρ σ : Orbital) : ℝ := ∫ y, ∫ z, ρ y * σ z / ‖y - z‖
theorem els (up) : Elements (form (molecule 7 up nuclei)) (nuclearRepulsion nuclei) H1 H2 := elements_molecule 7 up nuclei
def tA (up : ℕ) (a : ℕ → ℕ → ℕ) (t i : ℕ) : ℕ := 2 * a (t / 8) (y_sw up (t % 8) i) + if i < up then 0 else 1
def Sys (up : ℕ) : Particles 7 := (molecule 7 up nuclei).restrict fun ψ => PureSpin up ψ
theorem upper (up) (hup : up = 4 ∨ up = 5) (n K φ) (hφ : Orbitals n φ) (a) (c : ℕ → ℝ) (E : ℝ) (hA : ∀ t < K * 8, ∀ i < 7, tA up a t i < 2 * n) (v) (hv : v = ∑ t ∈ range (K * 8), c (t / 8) • kt 7 (tA up a t))
    (h : Q4 (2 * n) (GG (nuclearRepulsion nuclei - E) (fun p q => H1 (φ (p / 2)) (φ (q / 2))) fun p q r s => H2 (φ (p / 2) * φ (q / 2)) (φ (r / 2) * φ (s / 2))) (fun p r => CI.ann r (CI.ann p v)) (fun p r => CI.ann r (CI.ann p v)) < 0) :
    Regular (Sys up) ∧ (Sys up).groundEnergy < E := by
  rw [fold (by
    --> ⊢ (Nm (2 * n)) v = 7 • v
    rw [hv, map_sum, smul_sum]; refine sum_congr rfl fun t ht => ?_
    --> t : ℕ;  ht : t ∈ range (K * 8)
    --> ⊢ (Nm (2 * n)) (c (t / 8) • kt 7 (tA up a t)) = 7 • c (t / 8) • kt 7 (tA up a t)
    rw [map_smul, Nm_kt _ _ _ (hA t (mem_range.1 ht)), smul_comm]; rfl)] at h
  --> h : 2 * element (2 * n) (fun x => x % 2) (nuclearRepulsion nuclei - E) … (fun p q r s => …) v v < 0
  have hb := SpinOrbitals.interleave (φ := fun _ => φ) fun _ _ => hφ
  --> hb : CI.SpinOrbitals (2 * n) (fun x => x % 2) fun p => φ (p / 2)
  have L (t) (ht : t ∈ range (K * 8)) : Lists (2 * n) up (· % 2) fun i : Fin 7 => tA up a t i :=
    ⟨fun i => hA t (mem_range.1 ht) i i.2, fun i => by simp only [tA]; /-> t : ℕ;  ht : t ∈ range (K * 8);  i : Fin 7  ⊢ (2 * a (t / 8) (y_sw up (t % 8) ↑i) + if ↑i < up then 0 else 1) % 2 = if ↑i < up then 0 else 1 -/ split_ifs <;> omega⟩
  let S (t : ℕ) : Config 7 → ℝ := slater up fun i : Fin 7 => φ (tA up a t i / 2)
  have TS (t) (ht : t ∈ range (K * 8)) : Trial (S t) := trial_slater fun i => hb.trial _ ((L t ht).1 i)
  let ψ (x : Config 7) : ℝ := ∑ t ∈ range (K * 8), c (t / 8) * S t x
  have T : Trial ψ := .sum _ fun t ht => (TS t ht).const_mul _
  have el {B : (Config 7 → ℝ) → (Config 7 → ℝ) → ℝ} {c0 h g} (e : Elements B c0 h g) : B ψ ψ = element (2 * n) (· % 2) c0 (fun p q => h (φ (p / 2)) (φ (q / 2))) (fun p q r s => g (φ (p / 2) * φ (q / 2)) (φ (r / 2) * φ (s / 2))) v v := by
    rw [hv, element_sum]; refine (e.sums _ _ _ S S TS TS).trans (sum_congr rfl fun t ht => sum_congr rfl fun u hu => ?_)
    --> t : ℕ;  ht : t ∈ range (K * 8);  u : ℕ;  hu : u ∈ range (K * 8)
    --> ⊢ c (t / 8) * B (S t) (S u) * c (u / 8) = c (t / 8) * element (2 * n) (fun x => x % 2) c0 … … (kt 7 (tA up a t)) (kt 7 (tA up a u)) * c (u / 8)
    rw [← kt_eq, ← kt_eq, ← element_ket e hb (L t ht) (L u hu)]
  have lt : (Sys up).energy ψ < E * ∫ x, ψ x ^ 2 := by
    have e1 := el (els up); have e2 := el elements_overlap
    --> e1 : form (molecule 7 up nuclei) ψ ψ = element (2 * n) (fun x => x % 2) (nuclearRepulsion nuclei) (fun p q => H1 (φ (p / 2)) (φ (q / 2))) (fun p q r s => H2 (φ (p / 2) * φ (q / 2)) (φ (r / 2) * φ (s / 2))) v v
    --> e2 : ∫ (x : Config 7), ψ x * ψ x = element (2 * n) (fun x => x % 2) 1 (fun p q => 0 (φ (p / 2)) (φ (q / 2))) (fun p q r s => 0 (φ (p / 2) * φ (q / 2)) (φ (r / 2) * φ (s / 2))) v v
    rw [form_self] at e1
    --> e1 : (molecule 7 up nuclei).energy ψ = …
    simp only [sq]; rw [e2]; refine e1.trans_lt ?_
    --> ⊢ element (2 * n) (fun x => x % 2) (nuclearRepulsion nuclei) (fun p q => H1 (φ (p / 2)) (φ (q / 2))) (fun p q r s => H2 (φ (p / 2) * φ (q / 2)) (φ (r / 2) * φ (s / 2))) v v < E * element (2 * n) (fun x => x % 2) 1 (fun p q => 0 (φ (p / 2)) (φ (q / 2))) (fun p q r s => 0 (φ (p / 2) * φ (q / 2)) (φ (r / 2) * φ (s / 2))) v v
    simp only [element, Pi.zero_apply, ite_self, zero_mul, sum_const_zero] at h ⊢; linarith
  have P : PureSpin up ψ := by
    have : ψ = ∑ k ∈ range K, c k • ∑ s ∈ range 8, slater up fun i : Fin 7 => φ (a k (y_sw up s i)) := by
      ext x; simp only [Finset.sum_apply, Pi.smul_apply, smul_eq_mul, mul_sum]
      --> x : Config 7
      --> ⊢ ψ x = ∑ x_1 ∈ range K, ∑ i ∈ range 8, c x_1 * slater up (fun i_1 => φ (a x_1 (y_sw up i ↑i_1))) x
      rw [← sum_range_div_mod]; refine sum_congr rfl fun t _ => ?_
      --> t : ℕ;  x✝ : t ∈ range (K * 8)
      --> ⊢ c (t / 8) * S t x = c (t / 8) * slater up (fun i => φ (a (t / 8) (y_sw up (t % 8) ↑i))) x
      simp only [S]; congr 2; funext i; congr 1; unfold tA; /-> i : Fin 7  ⊢ (2 * a (t / 8) (y_sw up (t % 8) ↑i) + if ↑i < up then 0 else 1) / 2 = a (t / 8) (y_sw up (t % 8) ↑i) -/ split_ifs <;> omega
    rw [this]; /-> ⊢ PureSpin up (∑ k ∈ range K, c k • ∑ s ∈ range 8, slater up fun i => φ (a k (y_sw up s ↑i))) -/ exact (PS up).sum_mem fun k _ => (PS up).smul_mem _ (csf up hup fun i => φ (a k i))
  have A : Admits (Sys up).Allowed ψ := ((smoothable_pauli up).and (smoothable_spin up)).admits T ⟨fun i j a b x => by
    --> hA : ∀ t < K * 8, ∀ i < 7, tA up a✝ t i < 2 * n
    --> hv : v = ∑ t ∈ range (K * 8), c (t / 8) • kt 7 (tA up a✝ t)
    --> L : ∀ t ∈ range (K * 8), CI.Lists (2 * n) up (fun x => x % 2) fun i => tA up a✝ t ↑i;  i j : Fin 7
    --> a : i ≠ j;  b : ↑i < up ↔ ↑j < up;  x : Fin 7 → Space  ⊢ ψ (x ∘ ⇑(Equiv.swap i j)) = -ψ x
    simp only [ψ, S, pauli_slater _ i j a b x, mul_neg, sum_neg_distrib], P⟩
  have R : Regular (Sys up) := by
    refine (regular_molecule 7 up nuclei).restrict A ?_ fun t f g _ _ hf hg => (PS up).add_mem ((PS up).smul_mem t hf) hg
    --> ⊢ 0 < ∫ (x : Config 7), ψ x ^ 2
    refine lt_of_le_of_ne (by positivity) fun z => ?_
    --> z : 0 = ∫ (x : Config 7), ψ x ^ 2  ⊢ False
    have e2 := el elements_overlap
    --> e2 : ∫ (x : Config 7), ψ x * ψ x = element (2 * n) (fun x => x % 2) 1 (fun p q => 0 (φ (p / 2)) (φ (q / 2))) (fun p q r s => 0 (φ (p / 2) * φ (q / 2)) (φ (r / 2) * φ (s / 2))) v v
    have : ψ = 0 := by
      have r : Rapid fun x => ψ x ^ 2 := (show ∀ f : Config 7 → ℝ, Trial f → Rapid fun x => f x ^ 2 from fun f hf => by simp only [sq]; fun_prop) ψ T
      have := (Continuous.ae_eq_iff_eq volume (T.continuous.pow 2) continuous_zero).1 ((integral_eq_zero_iff_of_nonneg (fun x => sq_nonneg (ψ x)) r.integrable).1 z.symm)
      --> this : ψ ^ 2 = 0
      ext x; /-> x : Config 7  ⊢ ψ x = 0 x -/ simpa using congrFun this x
    rw [this] at lt; /-> lt : (Sys up).energy 0 < E * ∫ (x : Config 7), 0 x ^ 2 -/ simp [Particles.energy, kinetic] at lt
  exact ⟨R, R.groundEnergy_lt A lt⟩
theorem H2_g (B : GB) (p q r s) : H2 (B.g p * B.g q) (B.g r * B.g s) = B.S p q * B.S r s * gs_im (B.Ps p q + B.Ps r s) (dd3 (B.PX p q) (B.PX r s)) := by
  rw [← B.two p q avg_im r s]; /-> ⊢ H2 (B.g p * B.g q) (B.g r * B.g s) = ∫ (x : Space) (y : Space), B.g p x * B.g q x * (B.g r y * B.g s y) * (1 / ‖x - y‖) -/ simp only [H2, Pi.mul_apply, mul_one_div]
theorem H2_s (B : GB) (p q r s) : H2 (B.g p * B.g q) (B.g r * B.g s) = H2 (B.g r * B.g s) (B.g p * B.g q) := by
  rw [H2_g, H2_g, mul_comm (B.S p q), add_comm]; congr 2; unfold dd3; /-> ⊢ (B.PX p q 0 - B.PX r s 0) ^ 2 + (B.PX p q 1 - B.PX r s 1) ^ 2 + (B.PX p q 2 - B.PX r s 2) ^ 2 = (B.PX r s 0 - B.PX p q 0) ^ 2 + (B.PX r s 1 - B.PX p q 1) ^ 2 + (B.PX r s 2 - B.PX p q 2) ^ 2 -/ ring
theorem H1_g (B : GB) (p q) : H1 (B.g p) (B.g q) = B.T p q / 2 - ∑ a ∈ range 4, nZ a * (B.S p q * gs_im (B.Ps p q) (dd3 (B.PX p q) (nX a))) := by
  have e (a) : !₂[nX a 0, nX a 1, nX a 2] = pt3 (nX a) := by ext k; /-> k : Fin 3  ⊢ !₂[nX a 0, nX a 1, nX a 2].ofLp k = (pt3 (nX a)).ofLp k -/ fin_cases k <;> rfl
  have := B.trial p; have := B.trial q
  --> this✝ : Trial fun x => B.g p x;  this : Trial fun x => B.g q x
  simp only [← B.one p q avg_im, ← B.kin, ← integral_const_mul]
  --> ⊢ H1 (B.g p) (B.g q) = (∑ k, ∫ (x : Space), pd (unit k) (B.g p) x * pd (unit k) (B.g q) x) / 2 - ∑ x ∈ range 4, ∫ (a : Space), nZ x * (1 / ‖a - pt3 (nX x)‖ * (B.g p a * B.g q a))
  rw [← integral_finset_sum _ fun _ _ => Rapid.integrable (by fun_prop), ← integral_finset_sum _ fun _ _ => by fun_prop, ← integral_div, ← integral_sub (Rapid.integrable (by fun_prop)) (by fun_prop)]
  --> ⊢ H1 (B.g p) (B.g q) = ∫ (a : Space), (∑ i, pd (unit i) (B.g p) a * pd (unit i) (B.g q) a) / 2 - ∑ i ∈ range 4, nZ i * (1 / ‖a - pt3 (nX i)‖ * (B.g p a * B.g q a))
  unfold H1 form₁; congr 1; ext x
  --> x : Space
  --> ⊢ ∑ k, pd (unit k) (B.g p) x * pd (unit k) (B.g q) x / 2 + (fun y => -(List.map (fun n => n.1 / ‖y - n.2‖) nuclei).sum) x * (B.g p x * B.g q x) = (∑ i, pd (unit i) (B.g p) x * pd (unit i) (B.g q) x) / 2 - ∑ i ∈ range 4, nZ i * (1 / ‖x - pt3 (nX i)‖ * (B.g p x * B.g q x))
  simp only [show nuclei = nucleiOf 4 nZ nX from rfl, sum_nucleiOf, e, sum_div, neg_mul, sum_mul, sub_eq_add_neg _ (∑ _ ∈ _, _)]
  --> ⊢ … + -∑ i ∈ range 4, nZ i / ‖x - pt3 (nX i)‖ * (B.g p x * B.g q x) = ∑ i, … / 2 + -…
  congr 2; /-> ⊢ ∑ i ∈ range 4, nZ i / ‖x - pt3 (nX i)‖ * (B.g p x * B.g q x) = ∑ i ∈ range 4, nZ i * (1 / ‖x - pt3 (nX i)‖ * (B.g p x * B.g q x)) -/ exact sum_congr rfl fun _ _ => by ring
end QM.UB
end
end

-- Module DU
def DU.Facts : Prop :=
  (((Numerics.«d_yn») ≤ (Numerics.«d_yP»)) ∧ (((Numerics.«d_yP») ≤ (128 : ℕ)) ∧ ((∀ «i» : ℕ, «i» < (Numerics.«d_yn») → ((0 : ℝ) < (Numerics.«d_yW» «i» «i»))) ∧ (∀ «p» : ℕ, «p» < (Numerics.«d_yP») → (∀ «q» : ℕ, «q» < (Numerics.«d_yP») → ((((Numerics.«d_yp» (Numerics.«y_ti» «p» … (the rest restates the numerics in Lean)
section
noncomputable section
namespace QM.UB
open Finset MeasureTheory Numerics
def d_yB : GB := ⟨d_yw, d_ys, d_yX, fun p => lt_max_of_lt_right (by norm_num)⟩
theorem d_yg_eq (m l) : d_yg m l = H2 (d_yB.g (d_yp m) * d_yB.g (d_yq m)) (d_yB.g (d_yp l) * d_yB.g (d_yq l)) := by
  unfold d_yg; split_ifs with h
  --> h : l ≤ m  ⊢ d_yg0 m l = H2 (d_yB.g (d_yp m) * d_yB.g (d_yq m)) (d_yB.g (d_yp l) * d_yB.g (d_yq l))
  · rw [d_yg0, if_pos h, H2_g]; rfl
  --> h : ¬l ≤ m  ⊢ d_yg0 l m = H2 (d_yB.g (d_yp m) * d_yB.g (d_yq m)) (d_yB.g (d_yp l) * d_yB.g (d_yq l))
  · rw [d_yg0, if_pos (by omega), H2_s, H2_g]; rfl
set_option maxHeartbeats 200000 in
theorem d_upper (H : DU.Facts) (hup : d_yup = 4 ∨ d_yup = 5) : Regular (Sys d_yup) ∧ (Sys d_yup).groundEnergy < d_yE := by
  obtain ⟨⟨hn, hP, pos, ht⟩, hD, hA, hs, neg, -⟩ := H
  --> hn : d_yn ≤ d_yP;  hP : d_yP ≤ 128;  pos : ∀ i < d_yn, 0 < d_yW i i
  --> ht : ∀ p < d_yP, ∀ q < d_yP, d_yp (y_ti p q) = p ∧ d_yq (y_ti p q) = q ∨ d_yp (y_ti p q) = q ∧ d_yq (y_ti p q) = p
  --> hD : ∀ d < d_yD, d_ylo d + d_yln d ≤ d_yK * 8 ∧ ∀ i < 7, d_yd d i < 2 * d_yn ∧ ∀ j < i, d_yd d j < d_yd d i
  --> hA : ∀ t < d_yK * 8, d_yix t < d_yD ∧ d_ylo (d_yix t) ≤ t ∧ t < d_ylo (d_yix t) + d_yln (d_yix t) ∧ ∀ i < 7, d_yA t i < 2 * d_yn ∧ (∏ j ∈ range 7, if d_yd (d_yix t) j = d_yA t i then 0 else 1) = 0 ∧ (∏ j ∈ range 7, if d_yA t j = d_yd (d_yix t) i then 0 else 1) = 0
  --> hs : ∀ x < d_yD * 21, d_yo x < d_yD * 21 ∧ d_yl x + d_yle x ≤ d_yD * 21 ∧ (d_yl x = 0 ∨ d_yk (d_yl x - 1) < d_yk x) ∧ (d_yl x + d_yle x = d_yD * 21 ∨ d_yk x < d_yk (d_yl x + d_yle x)) ∧ (x + 1 = d_yD * 21 ∨ d_yk x < d_yk (x + 1) ∨ d_yk x = d_yk (x + 1) ∧ d_yo x < d_yo (x + 1))
  --> neg : ∑ x ∈ range (d_yD * 21), d_yv x * ∑ r ∈ range (d_yle x), d_yf x (d_yl x + r) < 0
  have pz (f g : ℕ → ℕ) (h : (∏ j ∈ range 7, if f j = g j then (0:ℕ) else 1) = 0) : ¬ ∀ j < 7, f j ≠ g j := fun k => by
    --> f g : ℕ → ℕ;  h : (∏ j ∈ range 7, if f j = g j then 0 else 1) = 0;  k : ∀ j < 7, f j ≠ g j  ⊢ False
    obtain ⟨j, a, b⟩ := prod_eq_zero_iff.1 h; rw [if_neg (k j (mem_range.1 a))] at b; /-> j : ℕ;  a : j ∈ range 7;  b : 1 = 0 -/ exact one_ne_zero b
  have hb : ∀ p < d_yP, Trial (d_yB.g p) := fun p _ => d_yB.trial p
  have O : Orbitals d_yn (combine d_yP d_yB.g d_yU) := orbitals_of_gramSchmidt hb d_yS d_yC d_yW (fun p _ q _ => d_yB.ov p q) (fun j _ i _ => by rw [d_yW]; rfl) (fun i p => by rw [d_yU]) pos
  have ti (b : ℕ → Orbital) {p q} (hp : p < d_yP) (hq : q < d_yP) : b (d_yp (y_ti p q)) * b (d_yq (y_ti p q)) = b p * b q := by
    rcases ht p hp q hq with ⟨a, c⟩ | ⟨a, c⟩ <;> rw [a, c]; /-> a : d_yp (y_ti p q) = q;  c : d_yq (y_ti p q) = p  ⊢ b q * b p = b p * b q -/ exact mul_comm _ _
  set φ := combine d_yP d_yB.g d_yU with hφ
  have g4 (K I) : d_yg4 K I = H2 (φ (d_yp I) * φ (d_yq I)) (φ (d_yp K) * φ (d_yq K)) := by
    rw [hφ, (els 0).two_combine hb]; simp only [d_yg4, d_yg3, d_yg2, d_yg1, mul_sum]
    --> ⊢ ∑ x ∈ range d_yP, ∑ x_1 ∈ range d_yP, ∑ x_2 ∈ range d_yP, ∑ i ∈ range d_yP, d_yU (d_yp I) x * (d_yU (d_yq I) x_1 * (d_yU (d_yp K) x_2 * (d_yU (d_yq K) i * d_yg (y_ti x x_1) (y_ti x_2 i)))) = ∑ p ∈ range d_yP, ∑ q ∈ range d_yP, ∑ r ∈ range d_yP, ∑ s ∈ range d_yP, d_yU (d_yp I) p * d_yU (d_yq I) q * H2 (d_yB.g p * d_yB.g q) (d_yB.g r * d_yB.g s) * (d_yU (d_yp K) r * d_yU (d_yq K) s)
    refine sum_congr rfl fun p hp => sum_congr rfl fun q hq => sum_congr rfl fun r hr => sum_congr rfl fun s hs => ?_
    --> p : ℕ;  hp : p ∈ range d_yP;  q : ℕ;  hq : q ∈ range d_yP;  r : ℕ;  hr : r ∈ range d_yP;  s : ℕ
    --> hs : s ∈ range d_yP
    --> ⊢ d_yU (d_yp I) p * (d_yU (d_yq I) q * (d_yU (d_yp K) r * (d_yU (d_yq K) s * d_yg (y_ti p q) (y_ti r s)))) = …
    rw [mem_range] at hp hq hr hs
    --> hp : p < d_yP;  hq : q < d_yP;  hr : r < d_yP;  hs : s < d_yP
    rw [d_yg_eq, ti _ hp hq, ti _ hr hs]; /-> ⊢ d_yU (d_yp I) p * (d_yU (d_yq I) q * (d_yU (d_yp K) r * (d_yU (d_yq K) s * …))) = d_yU (d_yp I) p * d_yU (d_yq I) q * H2 (d_yB.g p * d_yB.g q) (d_yB.g r * d_yB.g s) * (d_yU (d_yp K) r * d_yU (d_yq K) s) -/ ring
  have h1 (i j) : d_yh i j = H1 (φ i) (φ j) / 3 := by
    have e (p q) : H1 (d_yB.g p) (d_yB.g q) = d_yH p q := H1_g _ p q
    rw [hφ, (els 0).one_combine hb]; /-> ⊢ d_yh i j = (∑ p ∈ range d_yP, ∑ q ∈ range d_yP, d_yU i p * H1 (d_yB.g p) (d_yB.g q) * d_yU j q) / 3 -/ simp only [d_yh, d_yh1, mul_sum, e, mul_assoc]
  have cn : d_ycn 0 = (nuclearRepulsion nuclei - d_yE) / 21 := by
    rw [show nuclei = nucleiOf 4 nZ nX from rfl, nuclearRepulsion_nucleiOf]; /-> ⊢ d_ycn 0 = (∑ a ∈ range 4, ∑ b ∈ range a, nZ a * nZ b / √(∑ k ∈ range 3, (nX a k - nX b k) ^ 2) - d_yE) / 21 -/ rfl
  have dd : ∑ t ∈ range (d_yK * 8), d_yc (t / 8) • kt 7 (tA d_yup d_ya t) = ∑ d ∈ range d_yD, d_ycd d • kt 7 (d_yd d) := by
    simp only [d_ycd, Nat.cast_zero]; /-> ⊢ … = ∑ d ∈ range d_yD, (∑ r ∈ range (d_yln d), if d_yix (d_ylo d + r) = d then d_yt (d_ylo d + r) else 0) • kt 7 (d_yd d) -/ exact dedupe (2 * d_yn) _ _ d_yA d_yd (fun t => d_yc (t / 8)) d_yix d_ylo d_yln hD fun t ht => ⟨(hA t ht).1, (hA t ht).2.1, (hA t ht).2.2.1, fun i hi => ⟨((hA t ht).2.2.2 i hi).1, pz _ _ ((hA t ht).2.2.2 i hi).2.1, pz _ _ ((hA t ht).2.2.2 i hi).2.2⟩⟩
  refine upper _ hup d_yn d_yK φ O d_ya d_yc d_yE (fun t ht i hi => ((hA t ht).2.2.2 i hi).1) _ dd.symm (lt_of_eq_of_lt ?_ neg)
  --> ⊢ (Q4 (2 * d_yn) (GG (nuclearRepulsion nuclei - d_yE) (fun p q => H1 (φ (p / 2)) (φ (q / 2))) fun p q r s => H2 (φ (p / 2) * φ (q / 2)) (φ (r / 2) * φ (s / 2))) (fun p r => (CI.ann r) ((CI.ann p) (∑ d ∈ range d_yD, d_ycd d • kt 7 (d_yd d)))) fun p r => (CI.ann r) ((CI.ann p) (∑ d ∈ range d_yD, d_ycd d • kt 7 (d_yd d)))) = ∑ x ∈ range (d_yD * 21), d_yv x * ∑ r ∈ range (d_yle x), d_yf x (d_yl x + r)
  refine Eq.trans ?_ ((entries (2 * d_yn) d_yD (by omega) d_yd d_ycd (fun d hd => (hD d hd).2) d_yG _ rfl).trans ?_)
  --> ⊢ … = Q4 (2 * d_yn) d_yG (fun p r => (CI.ann r) ((CI.ann p) (∑ d ∈ range d_yD, d_ycd d • kt 7 (d_yd d)))) fun p r => (CI.ann r) ((CI.ann p) (∑ d ∈ range d_yD, d_ycd d • kt 7 (d_yd d)))
  · refine sum_congr rfl fun p hp => sum_congr rfl fun q hq => sum_congr rfl fun r hr => sum_congr rfl fun s hs => ?_
    --> p : ℕ;  hp : p ∈ range (2 * d_yn);  q : ℕ;  hq : q ∈ range (2 * d_yn);  r : ℕ
    --> hr : r ∈ range (2 * d_yn);  s : ℕ;  hs : s ∈ range (2 * d_yn)
    --> ⊢ GG (nuclearRepulsion nuclei - d_yE) … (fun p q r s => …) p q r s * ((CI.dot (2 * d_yn)) (… p r)) (… q s) = d_yG p q r s * ((CI.dot (2 * d_yn)) ((fun p r => …) p r)) ((fun p r => (CI.ann r) ((CI.ann p) (∑ d ∈ range d_yD, d_ycd d • kt 7 (d_yd d)))) q s)
    rw [mem_range] at hp hq hr hs
    --> hp : p < 2 * d_yn;  hq : q < 2 * d_yn;  hr : r < 2 * d_yn;  hs : s < 2 * d_yn
    refine congrArg₂ _ ?_ rfl
    --> ⊢ … = d_yG p q r s
    rw [d_yG, d_yg5, g4, ti φ (by omega) (by omega), ti φ (by omega) (by omega), h1, cn]
    --> ⊢ … = if p % 2 = q % 2 ∧ r % 2 = s % 2 then if r = s then if p = q then H2 (φ (p / 2) * φ (q / 2)) (φ (r / 2) * φ (s / 2)) + H1 (φ (p / 2)) (φ (q / 2)) / 3 + (nuclearRepulsion nuclei - d_yE) / 21 else H2 (φ (p / 2) * φ (q / 2)) (φ (r / 2) * φ (s / 2)) + H1 (φ (p / 2)) (φ (q / 2)) / 3 else H2 (φ (p / 2) * φ (q / 2)) (φ (r / 2) * φ (s / 2)) else 0
    simp only [GG, dl, Nat.cast_zero]; /-> ⊢ (if p % 2 = q % 2 ∧ r % 2 = s % 2 then … else 0) + (if r = s then 1 else 0) * ((if p % 2 = q % 2 then H1 (φ (p / 2)) (φ (q / 2)) else 0) / 3 + (if p = q then 1 else 0) * ((nuclearRepulsion nuclei - d_yE) / 21)) = … -/ split_ifs <;> first | (exfalso; omega) | ring
  --> ⊢ (∑ e ∈ range (d_yD * 21), ∑ f ∈ range (d_yD * 21), if eK d_yd f = eK d_yd e then eW d_ycd e * (eW d_ycd f * G4 d_yG (eP d_yd e) (eP d_yd f) (eR d_yd e) (eR d_yd f)) else 0) = …
  · rw [sorted _ d_yo (eK d_yd) d_yl d_yle _ hs]
    --> ⊢ (∑ x ∈ range (d_yD * 21), ∑ r ∈ range (d_yle x), if eK d_yd (d_yo (d_yl x + r)) = eK d_yd (d_yo x) then eW d_ycd (d_yo x) * (eW d_ycd (d_yo (d_yl x + r)) * G4 d_yG (eP d_yd (d_yo x)) (eP d_yd (d_yo (d_yl x + r))) (eR d_yd (d_yo x)) (eR d_yd (d_yo (d_yl x + r)))) else 0) = …
    simp only [mul_sum, d_yf, d_yv, Nat.cast_zero, Nat.cast_one, mul_ite, mul_zero]; /-> ⊢ … = ∑ x ∈ range (d_yD * 21), ∑ x_1 ∈ range (d_yle x), if d_yk (d_yl x + x_1) = d_yk x then d_ycd (d_yo x / 21) * (-1) ^ (y_i (d_yo x % 21) + y_j (d_yo x % 21)) * (d_ycd (d_yo (d_yl x + x_1) / 21) * (-1) ^ (y_i (d_yo (d_yl x + x_1) % 21) + y_j (d_yo (d_yl x + x_1) % 21)) * d_yG4 (d_yI x) (d_yI (d_yl x + x_1)) (d_yJ x) (d_yJ (d_yl x + x_1))) else 0 -/ rfl
end QM.UB
end
end

-- Module QU
def QU.Facts : Prop :=
  (((Numerics.«q_yn») ≤ (Numerics.«q_yP»)) ∧ (((Numerics.«q_yP») ≤ (128 : ℕ)) ∧ ((∀ «i» : ℕ, «i» < (Numerics.«q_yn») → ((0 : ℝ) < (Numerics.«q_yW» «i» «i»))) ∧ (∀ «p» : ℕ, «p» < (Numerics.«q_yP») → (∀ «q» : ℕ, «q» < (Numerics.«q_yP») → ((((Numerics.«q_yp» (Numerics.«y_ti» «p» … (the rest restates the numerics in Lean)
section
noncomputable section
namespace QM.UB
open Finset MeasureTheory Numerics
def q_yB : GB := ⟨q_yw, q_ys, q_yX, fun p => lt_max_of_lt_right (by norm_num)⟩
theorem q_yg_eq (m l) : q_yg m l = H2 (q_yB.g (q_yp m) * q_yB.g (q_yq m)) (q_yB.g (q_yp l) * q_yB.g (q_yq l)) := by
  unfold q_yg; split_ifs with h
  --> h : l ≤ m  ⊢ q_yg0 m l = H2 (q_yB.g (q_yp m) * q_yB.g (q_yq m)) (q_yB.g (q_yp l) * q_yB.g (q_yq l))
  · rw [q_yg0, if_pos h, H2_g]; rfl
  --> h : ¬l ≤ m  ⊢ q_yg0 l m = H2 (q_yB.g (q_yp m) * q_yB.g (q_yq m)) (q_yB.g (q_yp l) * q_yB.g (q_yq l))
  · rw [q_yg0, if_pos (by omega), H2_s, H2_g]; rfl
set_option maxHeartbeats 200000 in
theorem q_upper (H : QU.Facts) (hup : q_yup = 4 ∨ q_yup = 5) : Regular (Sys q_yup) ∧ (Sys q_yup).groundEnergy < q_yE := by
  obtain ⟨⟨hn, hP, pos, ht⟩, hD, hA, hs, neg, -⟩ := H
  --> hn : q_yn ≤ q_yP;  hP : q_yP ≤ 128;  pos : ∀ i < q_yn, 0 < q_yW i i
  --> ht : ∀ p < q_yP, ∀ q < q_yP, q_yp (y_ti p q) = p ∧ q_yq (y_ti p q) = q ∨ q_yp (y_ti p q) = q ∧ q_yq (y_ti p q) = p
  --> hD : ∀ d < q_yD, q_ylo d + q_yln d ≤ q_yK * 8 ∧ ∀ i < 7, q_yd d i < 2 * q_yn ∧ ∀ j < i, q_yd d j < q_yd d i
  --> hA : ∀ t < q_yK * 8, q_yix t < q_yD ∧ q_ylo (q_yix t) ≤ t ∧ t < q_ylo (q_yix t) + q_yln (q_yix t) ∧ ∀ i < 7, q_yA t i < 2 * q_yn ∧ (∏ j ∈ range 7, if q_yd (q_yix t) j = q_yA t i then 0 else 1) = 0 ∧ (∏ j ∈ range 7, if q_yA t j = q_yd (q_yix t) i then 0 else 1) = 0
  --> hs : ∀ x < q_yD * 21, q_yo x < q_yD * 21 ∧ q_yl x + q_yle x ≤ q_yD * 21 ∧ (q_yl x = 0 ∨ q_yk (q_yl x - 1) < q_yk x) ∧ (q_yl x + q_yle x = q_yD * 21 ∨ q_yk x < q_yk (q_yl x + q_yle x)) ∧ (x + 1 = q_yD * 21 ∨ q_yk x < q_yk (x + 1) ∨ q_yk x = q_yk (x + 1) ∧ q_yo x < q_yo (x + 1))
  --> neg : ∑ x ∈ range (q_yD * 21), q_yv x * ∑ r ∈ range (q_yle x), q_yf x (q_yl x + r) < 0
  have pz (f g : ℕ → ℕ) (h : (∏ j ∈ range 7, if f j = g j then (0:ℕ) else 1) = 0) : ¬ ∀ j < 7, f j ≠ g j := fun k => by
    --> f g : ℕ → ℕ;  h : (∏ j ∈ range 7, if f j = g j then 0 else 1) = 0;  k : ∀ j < 7, f j ≠ g j  ⊢ False
    obtain ⟨j, a, b⟩ := prod_eq_zero_iff.1 h; rw [if_neg (k j (mem_range.1 a))] at b; exact one_ne_zero b
  have hb : ∀ p < q_yP, Trial (q_yB.g p) := fun p _ => q_yB.trial p
  have O : Orbitals q_yn (combine q_yP q_yB.g q_yU) := orbitals_of_gramSchmidt hb q_yS q_yC q_yW (fun p _ q _ => q_yB.ov p q) (fun j _ i _ => by rw [q_yW]; rfl) (fun i p => by rw [q_yU]) pos
  have ti (b : ℕ → Orbital) {p q} (hp : p < q_yP) (hq : q < q_yP) : b (q_yp (y_ti p q)) * b (q_yq (y_ti p q)) = b p * b q := by
    rcases ht p hp q hq with ⟨a, c⟩ | ⟨a, c⟩ <;> rw [a, c]; /-> a : q_yp (y_ti p q) = q;  c : q_yq (y_ti p q) = p  ⊢ b q * b p = b p * b q -/ exact mul_comm _ _
  set φ := combine q_yP q_yB.g q_yU with hφ
  have g4 (K I) : q_yg4 K I = H2 (φ (q_yp I) * φ (q_yq I)) (φ (q_yp K) * φ (q_yq K)) := by
    rw [hφ, (els 0).two_combine hb]; simp only [q_yg4, q_yg3, q_yg2, q_yg1, mul_sum]
    --> ⊢ ∑ x ∈ range q_yP, ∑ x_1 ∈ range q_yP, ∑ x_2 ∈ range q_yP, ∑ i ∈ range q_yP, q_yU (q_yp I) x * (q_yU (q_yq I) x_1 * (q_yU (q_yp K) x_2 * (q_yU (q_yq K) i * q_yg (y_ti x x_1) (y_ti x_2 i)))) = ∑ p ∈ range q_yP, ∑ q ∈ range q_yP, ∑ r ∈ range q_yP, ∑ s ∈ range q_yP, q_yU (q_yp I) p * q_yU (q_yq I) q * H2 (q_yB.g p * q_yB.g q) (q_yB.g r * q_yB.g s) * (q_yU (q_yp K) r * q_yU (q_yq K) s)
    refine sum_congr rfl fun p hp => sum_congr rfl fun q hq => sum_congr rfl fun r hr => sum_congr rfl fun s hs => ?_
    --> p : ℕ;  hp : p ∈ range q_yP;  q : ℕ;  hq : q ∈ range q_yP;  r : ℕ;  hr : r ∈ range q_yP;  s : ℕ
    --> hs : s ∈ range q_yP
    --> ⊢ q_yU (q_yp I) p * (q_yU (q_yq I) q * (q_yU (q_yp K) r * (q_yU (q_yq K) s * q_yg (y_ti p q) (y_ti r s)))) = …
    rw [mem_range] at hp hq hr hs
    --> hp : p < q_yP;  hq : q < q_yP;  hr : r < q_yP;  hs : s < q_yP
    rw [q_yg_eq, ti _ hp hq, ti _ hr hs]; /-> ⊢ q_yU (q_yp I) p * (q_yU (q_yq I) q * (q_yU (q_yp K) r * (q_yU (q_yq K) s * …))) = q_yU (q_yp I) p * q_yU (q_yq I) q * H2 (q_yB.g p * q_yB.g q) (q_yB.g r * q_yB.g s) * (q_yU (q_yp K) r * q_yU (q_yq K) s) -/ ring
  have h1 (i j) : q_yh i j = H1 (φ i) (φ j) / 3 := by
    have e (p q) : H1 (q_yB.g p) (q_yB.g q) = q_yH p q := H1_g _ p q
    rw [hφ, (els 0).one_combine hb]; /-> ⊢ q_yh i j = (∑ p ∈ range q_yP, ∑ q ∈ range q_yP, q_yU i p * H1 (q_yB.g p) (q_yB.g q) * q_yU j q) / 3 -/ simp only [q_yh, q_yh1, mul_sum, e, mul_assoc]
  have cn : q_ycn 0 = (nuclearRepulsion nuclei - q_yE) / 21 := by
    rw [show nuclei = nucleiOf 4 nZ nX from rfl, nuclearRepulsion_nucleiOf]; /-> ⊢ q_ycn 0 = (∑ a ∈ range 4, ∑ b ∈ range a, nZ a * nZ b / √(∑ k ∈ range 3, (nX a k - nX b k) ^ 2) - q_yE) / 21 -/ rfl
  have dd : ∑ t ∈ range (q_yK * 8), q_yc (t / 8) • kt 7 (tA q_yup q_ya t) = ∑ d ∈ range q_yD, q_ycd d • kt 7 (q_yd d) := by
    simp only [q_ycd, Nat.cast_zero]; /-> ⊢ … = ∑ d ∈ range q_yD, (∑ r ∈ range (q_yln d), if q_yix (q_ylo d + r) = d then q_yt (q_ylo d + r) else 0) • kt 7 (q_yd d) -/ exact dedupe (2 * q_yn) _ _ q_yA q_yd (fun t => q_yc (t / 8)) q_yix q_ylo q_yln hD fun t ht => ⟨(hA t ht).1, (hA t ht).2.1, (hA t ht).2.2.1, fun i hi => ⟨((hA t ht).2.2.2 i hi).1, pz _ _ ((hA t ht).2.2.2 i hi).2.1, pz _ _ ((hA t ht).2.2.2 i hi).2.2⟩⟩
  refine upper _ hup q_yn q_yK φ O q_ya q_yc q_yE (fun t ht i hi => ((hA t ht).2.2.2 i hi).1) _ dd.symm (lt_of_eq_of_lt ?_ neg)
  --> ⊢ (Q4 (2 * q_yn) (GG (nuclearRepulsion nuclei - q_yE) (fun p q => H1 (φ (p / 2)) (φ (q / 2))) fun p q r s => H2 (φ (p / 2) * φ (q / 2)) (φ (r / 2) * φ (s / 2))) (fun p r => (CI.ann r) ((CI.ann p) (∑ d ∈ range q_yD, q_ycd d • kt 7 (q_yd d)))) fun p r => (CI.ann r) ((CI.ann p) (∑ d ∈ range q_yD, q_ycd d • kt 7 (q_yd d)))) = ∑ x ∈ range (q_yD * 21), q_yv x * ∑ r ∈ range (q_yle x), q_yf x (q_yl x + r)
  refine Eq.trans ?_ ((entries (2 * q_yn) q_yD (by omega) q_yd q_ycd (fun d hd => (hD d hd).2) q_yG _ rfl).trans ?_)
  --> ⊢ … = Q4 (2 * q_yn) q_yG (fun p r => (CI.ann r) ((CI.ann p) (∑ d ∈ range q_yD, q_ycd d • kt 7 (q_yd d)))) fun p r => (CI.ann r) ((CI.ann p) (∑ d ∈ range q_yD, q_ycd d • kt 7 (q_yd d)))
  · refine sum_congr rfl fun p hp => sum_congr rfl fun q hq => sum_congr rfl fun r hr => sum_congr rfl fun s hs => ?_
    --> p : ℕ;  hp : p ∈ range (2 * q_yn);  q : ℕ;  hq : q ∈ range (2 * q_yn);  r : ℕ
    --> hr : r ∈ range (2 * q_yn);  s : ℕ;  hs : s ∈ range (2 * q_yn)
    --> ⊢ GG (nuclearRepulsion nuclei - q_yE) … (fun p q r s => …) p q r s * ((CI.dot (2 * q_yn)) (… p r)) (… q s) = q_yG p q r s * ((CI.dot (2 * q_yn)) ((fun p r => …) p r)) ((fun p r => (CI.ann r) ((CI.ann p) (∑ d ∈ range q_yD, q_ycd d • kt 7 (q_yd d)))) q s)
    rw [mem_range] at hp hq hr hs
    --> hp : p < 2 * q_yn;  hq : q < 2 * q_yn;  hr : r < 2 * q_yn;  hs : s < 2 * q_yn
    refine congrArg₂ _ ?_ rfl
    --> ⊢ … = q_yG p q r s
    rw [q_yG, q_yg5, g4, ti φ (by omega) (by omega), ti φ (by omega) (by omega), h1, cn]
    --> ⊢ … = if p % 2 = q % 2 ∧ r % 2 = s % 2 then if r = s then if p = q then H2 (φ (p / 2) * φ (q / 2)) (φ (r / 2) * φ (s / 2)) + H1 (φ (p / 2)) (φ (q / 2)) / 3 + (nuclearRepulsion nuclei - q_yE) / 21 else H2 (φ (p / 2) * φ (q / 2)) (φ (r / 2) * φ (s / 2)) + H1 (φ (p / 2)) (φ (q / 2)) / 3 else H2 (φ (p / 2) * φ (q / 2)) (φ (r / 2) * φ (s / 2)) else 0
    simp only [GG, dl, Nat.cast_zero]; /-> ⊢ (if p % 2 = q % 2 ∧ r % 2 = s % 2 then … else 0) + (if r = s then 1 else 0) * ((if p % 2 = q % 2 then H1 (φ (p / 2)) (φ (q / 2)) else 0) / 3 + (if p = q then 1 else 0) * ((nuclearRepulsion nuclei - q_yE) / 21)) = … -/ split_ifs <;> first | (exfalso; omega) | ring
  --> ⊢ (∑ e ∈ range (q_yD * 21), ∑ f ∈ range (q_yD * 21), if eK q_yd f = eK q_yd e then eW q_ycd e * (eW q_ycd f * G4 q_yG (eP q_yd e) (eP q_yd f) (eR q_yd e) (eR q_yd f)) else 0) = …
  · rw [sorted _ q_yo (eK q_yd) q_yl q_yle _ hs]
    --> ⊢ (∑ x ∈ range (q_yD * 21), ∑ r ∈ range (q_yle x), if eK q_yd (q_yo (q_yl x + r)) = eK q_yd (q_yo x) then eW q_ycd (q_yo x) * (eW q_ycd (q_yo (q_yl x + r)) * G4 q_yG (eP q_yd (q_yo x)) (eP q_yd (q_yo (q_yl x + r))) (eR q_yd (q_yo x)) (eR q_yd (q_yo (q_yl x + r)))) else 0) = …
    simp only [mul_sum, q_yf, q_yv, Nat.cast_zero, Nat.cast_one, mul_ite, mul_zero]; /-> ⊢ … = ∑ x ∈ range (q_yD * 21), ∑ x_1 ∈ range (q_yle x), if q_yk (q_yl x + x_1) = q_yk x then q_ycd (q_yo x / 21) * (-1) ^ (y_i (q_yo x % 21) + y_j (q_yo x % 21)) * (q_ycd (q_yo (q_yl x + x_1) / 21) * (-1) ^ (y_i (q_yo (q_yl x + x_1) % 21) + y_j (q_yo (q_yl x + x_1) % 21)) * q_yG4 (q_yI x) (q_yI (q_yl x + x_1)) (q_yJ x) (q_yJ (q_yl x + x_1))) else 0 -/ rfl
end QM.UB
end
end

-- Module Main
def Main.Facts : Prop :=
  (((Numerics.«d_up») = (4 : ℕ)) ∧ (((Numerics.«q_up») = (5 : ℕ)) ∧ (((Numerics.«d_yup») = (4 : ℕ)) ∧ (((Numerics.«q_yup») = (5 : ℕ)) ∧ (((0.4556568 : ℝ) ≤ ((Numerics.«q_EL») - (Numerics.«d_yE»))) ∧ (((Numerics.«q_yE») - (Numerics.«d_EL»)) ≤ (0.9362608 : ℝ))))))) ∧
  True
theorem Facts.Cm (h : _root_.Facts) : Cm.Facts :=
  ⟨h.1, trivial⟩
theorem Facts.DS (h : _root_.Facts) : DS.Facts :=
  ⟨h.2.1, h.2.2.1, trivial⟩
theorem Facts.DA (h : _root_.Facts) : DA.Facts := …  -- left out, as it's much like another proof
theorem Facts.DF (h : _root_.Facts) : DF.Facts := …  -- left out, as it's much like another proof
theorem Facts.Bk (h : _root_.Facts) : Bk.Facts := …  -- left out, as it's much like another proof
theorem Facts.DB (h : _root_.Facts) : DB.Facts := …  -- left out, as it's much like another proof
theorem Facts.QS (h : _root_.Facts) : QS.Facts :=
  ⟨h.2.2.2.2.2.2.2.2.2.2.2.2.2.2.2.2.2.2.2.2.2.2.2.2.2.2.2.2.2.2.1, h.2.2.2.2.2.2.2.2.2.2.2.2.2.2.2.2.2.2.2.2.2.2.2.2.2.2.2.2.2.2.2.1, trivial⟩
theorem Facts.QA (h : _root_.Facts) : QA.Facts := …  -- left out, as it's much like another proof
theorem Facts.QF (h : _root_.Facts) : QF.Facts :=
  ⟨h.2.2.2.2.2.2.2.2.2.2.2.2.2.2.2.2.2.2.2.2.2.2.2.2.2.2.2.2.2.2.2.2.2.2.2.2.2.2.2.2.2.1, h.2.2.2.2.2.2.2.2.2.2.2.2.2.2.2.2.2.2.2.2.2.2.2.2.2.2.2.2.2.2.2.2.2.2.2.2.2.2.2.2.2.2.1, h.2.2.2.2.2.2.2.2.2.2.2.2.2.2.2.2.2.2.2.2.2.2.2.2.2.2.2.2.2.2.2.2.2.2.2.2.2.2.2.2.2.2.2.1, h.2.2.2.2.2.2.2.2.2.2.2.2.2.2.2.2.2.2.2.2.2.2.2.2.2.2.2.2.2.2.2.2.2.2.2.2.2.2.2.2.2.2.2.2.1, h.2.2.2.2.2.2.2.2.2.2.2.2.2.2.2.2.2.2.2.2.2.2.2.2.2.2.2.2.2.2.2.2.2.2.2.2.2.2.2.2.2.2.2.2.2.1, trivial⟩
theorem Facts.QB (h : _root_.Facts) : QB.Facts := …  -- left out, as it's much like another proof
theorem Facts.DU (h : _root_.Facts) : DU.Facts :=
  ⟨h.2.2.2.2.2.2.2.2.2.2.2.2.2.2.2.2.2.2.2.2.2.2.2.2.2.2.2.2.2.2.2.2.2.2.2.2.2.2.2.2.2.2.2.2.2.2.2.2.2.2.2.2.2.2.2.2.1, h.2.2.2.2.2.2.2.2.2.2.2.2.2.2.2.2.2.2.2.2.2.2.2.2.2.2.2.2.2.2.2.2.2.2.2.2.2.2.2.2.2.2.2.2.2.2.2.2.2.2.2.2.2.2.2.2.2.1, h.2.2.2.2.2.2.2.2.2.2.2.2.2.2.2.2.2.2.2.2.2.2.2.2.2.2.2.2.2.2.2.2.2.2.2.2.2.2.2.2.2.2.2.2.2.2.2.2.2.2.2.2.2.2.2.2.2.2.1, h.2.2.2.2.2.2.2.2.2.2.2.2.2.2.2.2.2.2.2.2.2.2.2.2.2.2.2.2.2.2.2.2.2.2.2.2.2.2.2.2.2.2.2.2.2.2.2.2.2.2.2.2.2.2.2.2.2.2.2.1, h.2.2.2.2.2.2.2.2.2.2.2.2.2.2.2.2.2.2.2.2.2.2.2.2.2.2.2.2.2.2.2.2.2.2.2.2.2.2.2.2.2.2.2.2.2.2.2.2.2.2.2.2.2.2.2.2.2.2.2.2.1, trivial⟩
theorem Facts.QU (h : _root_.Facts) : QU.Facts :=
  ⟨h.2.2.2.2.2.2.2.2.2.2.2.2.2.2.2.2.2.2.2.2.2.2.2.2.2.2.2.2.2.2.2.2.2.2.2.2.2.2.2.2.2.2.2.2.2.2.2.2.2.2.2.2.2.2.2.2.2.2.2.2.2.1, h.2.2.2.2.2.2.2.2.2.2.2.2.2.2.2.2.2.2.2.2.2.2.2.2.2.2.2.2.2.2.2.2.2.2.2.2.2.2.2.2.2.2.2.2.2.2.2.2.2.2.2.2.2.2.2.2.2.2.2.2.2.2.1, h.2.2.2.2.2.2.2.2.2.2.2.2.2.2.2.2.2.2.2.2.2.2.2.2.2.2.2.2.2.2.2.2.2.2.2.2.2.2.2.2.2.2.2.2.2.2.2.2.2.2.2.2.2.2.2.2.2.2.2.2.2.2.2.1, h.2.2.2.2.2.2.2.2.2.2.2.2.2.2.2.2.2.2.2.2.2.2.2.2.2.2.2.2.2.2.2.2.2.2.2.2.2.2.2.2.2.2.2.2.2.2.2.2.2.2.2.2.2.2.2.2.2.2.2.2.2.2.2.2.1, h.2.2.2.2.2.2.2.2.2.2.2.2.2.2.2.2.2.2.2.2.2.2.2.2.2.2.2.2.2.2.2.2.2.2.2.2.2.2.2.2.2.2.2.2.2.2.2.2.2.2.2.2.2.2.2.2.2.2.2.2.2.2.2.2.2.1, trivial⟩
theorem Facts.Main (h : _root_.Facts) : Main.Facts := …  -- left out, as it's much like another proof
section
section
open QM Numerics
theorem d_lower (h : Facts) (R : Regular (UB.Sys d_up)) : d_EL ≤ (UB.Sys d_up).groundEnergy := by
  obtain ⟨a, b, c, d, -⟩ := h.DB.1
  --> a : 4 ≤ d_ni;  b : d_ni ≤ 8;  c : 16 ≤ d_M;  d : d_up ≤ 7
  exact R.le_groundEnergy_iff_states.2 fun ψ hψ => lift_all d_F (d_Fok h.DS h.DF) (d_dual h.DS) d_h d_nu d_uq d_uX d_mt (d_I1 h.Cm h.DA) d_ni a (show d_ni ≤ d_M by omega) d_up d d_EL (fun m => DN.low m h.DB h.Bk h.DS h.DF) ψ ⟨hψ.1, hψ.2.1, hψ.2.2.1.1, hψ.2.2.2⟩
theorem q_lower (h : Facts) (R : Regular (UB.Sys q_up)) : q_EL ≤ (UB.Sys q_up).groundEnergy := by
  obtain ⟨a, b, c, d, -⟩ := h.QB.1
  --> a : 4 ≤ q_ni;  b : q_ni ≤ 8;  c : 16 ≤ q_M;  d : q_up ≤ 7
  exact R.le_groundEnergy_iff_states.2 fun ψ hψ => lift_all q_F (q_Fok h.QS h.QF) (q_dual h.QS) q_h q_nu q_uq q_uX q_mt (q_I1 h.Cm h.QA) q_ni a (show q_ni ≤ q_M by omega) q_up d q_EL (fun m => QN.low m h.QB h.Bk h.QS h.QF) ψ ⟨hψ.1, hψ.2.1, hψ.2.2.1.1, hψ.2.2.2⟩
end
theorem main : Facts → Claim (0.4556568) ∧ ¬Claim (0.9362608) := by
  intro h
  --> h : Facts
  obtain ⟨a, b, c, d, e, f⟩ := h.Main.1
  --> a : Numerics.d_up = 4;  b : Numerics.q_up = 5;  c : Numerics.d_yup = 4;  d : Numerics.q_yup = 5
  --> e : 0.4556568 ≤ Numerics.q_EL - Numerics.d_yE;  f : Numerics.q_yE - Numerics.d_EL ≤ 0.9362608
  have u := QM.UB.d_upper h.DU (.inl c)
  --> u : QM.Regular (QM.UB.Sys Numerics.d_yup) ∧ (QM.UB.Sys Numerics.d_yup).groundEnergy < Numerics.d_yE
  have v := QM.UB.q_upper h.QU (.inr d)
  --> v : QM.Regular (QM.UB.Sys Numerics.q_yup) ∧ (QM.UB.Sys Numerics.q_yup).groundEnergy < Numerics.q_yE
  have x := d_lower h
  --> x : QM.Regular (QM.UB.Sys Numerics.d_up) → Numerics.d_EL ≤ (QM.UB.Sys Numerics.d_up).groundEnergy
  have y := q_lower h
  --> y : QM.Regular (QM.UB.Sys Numerics.q_up) → Numerics.q_EL ≤ (QM.UB.Sys Numerics.q_up).groundEnergy
  rw [c] at u; rw [d] at v; rw [a] at x; rw [b] at y
  --> u : QM.Regular (QM.UB.Sys 4) ∧ (QM.UB.Sys 4).groundEnergy < Numerics.d_yE
  --> v : QM.Regular (QM.UB.Sys 5) ∧ (QM.UB.Sys 5).groundEnergy < Numerics.q_yE
  --> x : QM.Regular (QM.UB.Sys 4) → Numerics.d_EL ≤ (QM.UB.Sys 4).groundEnergy
  --> y : QM.Regular (QM.UB.Sys 5) → Numerics.q_EL ≤ (QM.UB.Sys 5).groundEnergy
  have x := x u.1
  --> x : Numerics.d_EL ≤ (QM.UB.Sys 4).groundEnergy
  have y := y v.1
  --> y : Numerics.q_EL ≤ (QM.UB.Sys 5).groundEnergy
  have u := u.2
  --> u : (QM.UB.Sys 4).groundEnergy < Numerics.d_yE
  have v := v.2
  --> v : (QM.UB.Sys 5).groundEnergy < Numerics.q_yE
  have q : quantity = (QM.UB.Sys 5).groundEnergy - (QM.UB.Sys 4).groundEnergy := rfl
  simp only [Claim, q, not_le]
  --> ⊢ 0.4556568 ≤ (QM.UB.Sys 5).groundEnergy - (QM.UB.Sys 4).groundEnergy ∧ (QM.UB.Sys 5).groundEnergy - (QM.UB.Sys 4).groundEnergy < 0.9362608
  constructor <;> linarith only [x, y, u, v, e, f]
end
```
